# Critical charge of BeLiH₂⁻: bounds proved in Lean

## Problem

I want rigorous lower and upper bounds on the least nuclear charge that binds ten electrons. Start from the cluster BeLiH₂⁻, and scale all its nuclear charges by one factor, so that their sum is a real number Z > 0. The nuclei stay fixed, and the Lean file below gives their positions in bohr. The quantity is the infimum of the Z at which the lowest energy with ten electrons is strictly below that with one fewer. The Hamiltonian is the nonrelativistic Coulomb one for point charges, with no other interaction.

## Result

The exact value is between 6.751000000 and 9.0000000000000000000000000000000000000001. The bounds differ by 25% of the upper one.

## The claim in Lean 4

```lean
import Mathlib

open MeasureTheory

abbrev Space := EuclideanSpace ℝ (Fin 3)

/-- `N` quantum particles: their masses, their potential energy, and a condition on their wave function. -/
structure Particles (N : ℕ) where
  mass : Fin N → ℝ
  potential : (Fin N → Space) → ℝ
  Allowed : ((Fin N → Space) → ℝ) → Prop

def Particles.IsState {N : ℕ} (S : Particles N) (ψ : (Fin N → Space) → ℝ) : Prop :=
  ContDiff ℝ (⊤ : ℕ∞) ψ ∧ HasCompactSupport ψ ∧ S.Allowed ψ ∧ ∫ x, ψ x ^ 2 = 1

noncomputable def kinetic {N : ℕ} (mass : Fin N → ℝ) (ψ : (Fin N → Space) → ℝ)
    (x : Fin N → Space) : ℝ :=
  ∑ i, ∑ k, fderiv ℝ ψ x (Pi.single i (EuclideanSpace.single k 1)) ^ 2 / (2 * mass i)

noncomputable def Particles.energy {N : ℕ} (S : Particles N) (ψ : (Fin N → Space) → ℝ) : ℝ :=
  ∫ x, (kinetic S.mass ψ x + S.potential x * ψ x ^ 2)

noncomputable def Particles.groundEnergy {N : ℕ} (S : Particles N) : ℝ :=
  sInf (S.energy '' {ψ | S.IsState ψ})

/-- The Pauli principle for electrons, of which the first `up` have spin up and the rest spin down. -/
def Pauli {N : ℕ} (up : ℕ) (ψ : (Fin N → Space) → ℝ) : Prop :=
  ∀ i j : Fin N, i ≠ j → (i.val < up ↔ j.val < up) → ∀ x, ψ (x ∘ Equiv.swap i j) = -ψ x

/-- The Coulomb energy of electrons at `x`, among nuclei given as (charge, position). -/
noncomputable def coulomb {N : ℕ} (nuclei : List (ℝ × Space)) (x : Fin N → Space) : ℝ :=
  ∑ i, ((∑ j ∈ Finset.Iio i, 1 / ‖x i - x j‖) - (nuclei.map fun n => n.1 / ‖x i - n.2‖).sum)

/-- The Coulomb repulsion of the nuclei, with each pair counted once. -/
noncomputable def nuclearRepulsion : List (ℝ × Space) → ℝ
  | [] => 0
  | n :: rest => (rest.map fun m => n.1 * m.1 / ‖n.2 - m.2‖).sum + nuclearRepulsion rest

/-- `N` electrons, `up` of them with spin up, among fixed nuclei. -/
noncomputable def molecule (N up : ℕ) (nuclei : List (ℝ × Space)) : Particles N where
  mass _ := 1
  potential x := coulomb nuclei x + nuclearRepulsion nuclei
  Allowed := Pauli up

/-- The same particles, with a further condition on their wave function. -/
def Particles.restrict {N : ℕ} (S : Particles N) (P : ((Fin N → Space) → ℝ) → Prop) : Particles N :=
  { S with Allowed := fun ψ => S.Allowed ψ ∧ P ψ }

/-- The same particles, with `V` added to their potential energy. -/
def Particles.perturb {N : ℕ} (S : Particles N) (V : (Fin N → Space) → ℝ) : Particles N :=
  { S with potential := fun x => S.potential x + V x }

/-- The energy levels, by the min-max principle. They are counted from 0, with multiplicity. -/
noncomputable def Particles.level {N : ℕ} (S : Particles N) (k : ℕ) : ℝ :=
  sInf {E | ∃ ψ : Fin (k + 1) → (Fin N → Space) → ℝ, ∀ c : Fin (k + 1) → ℝ, ∑ a, c a ^ 2 = 1 →
    S.IsState (∑ a, c a • ψ a) ∧ S.energy (∑ a, c a • ψ a) ≤ E}

noncomputable def mean {N : ℕ} (f ψ : (Fin N → Space) → ℝ) : ℝ :=
  ∫ x, f x * ψ x ^ 2

/-- The value of `A` in the ground state, or its least value if there are several: the lower limit of
`A ψ` as the energy of `ψ` tends to the lowest. -/
noncomputable def Particles.groundValue {N : ℕ} (S : Particles N) (A : ((Fin N → Space) → ℝ) → ℝ) : ℝ :=
  sSup {a | ∃ ε > 0, ∀ ψ, S.IsState ψ → S.energy ψ ≤ S.groundEnergy + ε → a ≤ A ψ}

noncomputable def nuclei : List (ℝ × Space) :=
  [(4, !₂[0, 0, 2.266]), (3, !₂[0, 0, -2.683]), (1, !₂[0, 0, -5.932]),
   (1, !₂[0, 0, 4.916])]

noncomputable def scaled (Z : ℝ) : List (ℝ × Space) :=
  nuclei.map fun n => (Z * n.1 / 9, n.2)

noncomputable def quantity : ℝ :=
  sInf {Z : ℝ | 0 < Z ∧
    (molecule 10 5 (scaled Z)).groundEnergy < (molecule 9 5 (scaled Z)).groundEnergy}

def Claim (bound : ℝ) : Prop :=
  bound ≤ quantity
```

## Numerical facts

These assertions were checked in ball arithmetic. The proof assumes them, as the proposition `Facts` about exact real numbers, with their definitions in the namespace `Numerics`. A body of `...` stands for an array in the certificate.

```python
bits = 128
def n1(c: Nat) -> Nat: ...
def n2(c: Nat) -> Nat: ...
def nr(c: Nat) -> Nat: ...
def nC(c: Nat) -> Nat: ...
def ms(c: Nat, d: Nat, i: Nat) -> Nat: ...
def rk(c: Nat, p: Nat, m: Nat) -> Nat: ...
def rc(c: Nat, m: Nat) -> Nat: ...
def so(j: Nat) -> Nat: ...
def nG() -> Nat: ...
def ct(c: Nat, d: Nat, i: Nat) -> Real: ...
def Mm(c: Nat, p: Nat) -> Real: ...
def N0(c: Nat, d: Nat, p: Nat) -> Real: ...
def C3(c: Nat, p: Nat) -> Real: ...
def Vv(c: Nat, p: Nat) -> Real: ...
def VT(c: Nat, p: Nat) -> Real: ...
def Ww(c: Nat, p: Nat) -> Real: ...
def oo(c: Nat, p: Nat) -> Real: ...
def ro(c: Nat, p: Nat) -> Real: ...
def zz(c: Nat, p: Nat) -> Real: ...
def sg(c: Nat, p: Nat) -> Real: ...
def lo(c: Nat, p: Nat) -> Real: ...
def ih(c: Nat, p: Nat) -> Real: ...
def ep(c: Nat, p: Nat) -> Real: ...
def cl(c: Nat, I: Nat, J: Nat) -> Real: ...
def ci(c: Nat, I: Nat, J: Nat) -> Real: ...
def cB(c: Nat, I: Nat, J: Nat) -> Real: ...
def cH(c: Nat, I: Nat, J: Nat) -> Real: ...
def CC(c: Nat, d: Nat, p: Nat) -> Real: ...
def CB(c: Nat, d: Nat, p: Nat) -> Real: ...
def km(c: Nat, d: Nat, p: Nat) -> Real: ...
def kp(c: Nat, d: Nat, p: Nat) -> Real: ...
def k3(c: Nat, p: Nat) -> Real: ...
def ra(c: Nat, k: Nat, p: Nat) -> Real: ...
def rb(j: Nat, k: Nat, p: Nat) -> Real: ...
def Nn(j: Nat, p: Nat) -> Real: ...
def ff(c: Nat, p: Nat) -> Real: ...
def gg(c: Nat, p: Nat, m: Nat, r: Nat) -> Real: ...
def ch(c: Nat, p: Nat, m: Nat, r: Nat) -> Real: ...
def SS(c: Nat, m: Nat, r: Nat, s: Nat) -> Real: ...
def th1(a: Nat, p: Nat) -> Real: ...
def bb(j: Nat, r: Nat) -> Real: ...
def mu(j: Nat) -> Real: ...
def Fp(a: Nat, p: Nat) -> Real: ...
def Fu(a: Nat, k: Nat) -> Real: ...
def ca1(f: Nat, k: Nat) -> Real: ...
def cs(f: Nat, k: Nat) -> Real: ...
def wp(k: Nat) -> Real: ...
def RR(c: Nat) -> Real: ...
def lc(c: Nat) -> Real: ...
def bv(j: Nat, p: Nat) -> Real: ...
def Sf(i: Nat) -> Real: ...
def na(a: Nat) -> Real: ...
def sl(a: Nat) -> Real: ...
def ZL() -> Real: ...
def Z2(a: Nat) -> Real: ...
def n4(a: Nat) -> Real: ...
def w1() -> Real: ...
def F2v() -> Real: ...
def F3v() -> Real: ...
def tc() -> Real: ...
def tk() -> Real: ...
def tD() -> Real: ...
def tA() -> Real: ...
def ga(a: Nat) -> Real: ...
def gz(a: Nat) -> Real: ...
def co0(s: Nat, i: Nat, a: Nat) -> Real: ...
def nn(c: Nat) -> Nat:
    return n1(c)*n2(c)
def nd(c: Nat, d: Nat) -> Nat:
    return n1(c) if d == 0 else n2(c)
def off(c: Nat, d: Nat) -> Nat:
    return n2(c) if d == 0 else 1
def ix(c: Nat, d: Nat, p: Nat) -> Nat:
    return p//n2(c) if d == 0 else p%n2(c)
def nw(c: Nat) -> Nat:
    return c*19
def w0(c: Nat) -> Real:
    return c*w1()
def th(c: Nat, a: Nat, p: Nat) -> Real:
    return 0 if c == 0 else th1(a,p)
def La(c: Nat) -> Real:
    return real(8+c)
@table(2)
def kc(c: Nat) -> Real:
    return (1+real(c))/2
def ca(f: Nat, k: Nat) -> Real:
    return (-5.932 if k == 0 else 4.916) if f == 0 else ca1(f,k)
def ZZ(j: Nat) -> Real:
    return Z2(j-4) if j//4 == 1 else ZL()
@table(13, 20)
def Fc(a: Nat, k: Nat) -> Real:
    return Fu(a,k) if a < 4 else -Fu(a-9,k) if 8 < a else 0
def F2(a: Nat) -> Real:
    return F2v() if a == 8 else 0
def F3(a: Nat) -> Real:
    return F3v() if a == 8 else 0
@table(3, 20)
def ua(f: Nat, k: Nat) -> Real:
    return -2*ca(f,k)
@table(3, 20)
def ub(f: Nat, k: Nat) -> Real:
    return ca(f,k)**2+cs(f,k)**2
@table(3, 20)
def un(f: Nat, k: Nat) -> Real:
    return -ca(f,k)
def rr(j: Nat, k: Nat, p: Nat) -> Real:
    return ra(j//8,k,p)*rb(j,k,p)
def N1(c: Nat, d: Nat, p: Nat) -> Real:
    return N0(c,d,p)-3/16*sum(ra(c,k,p)**2 for k in range(nr(c)))
def nb(c: Nat, p: Nat, e: Nat) -> Nat:
    return p-off(c,e//2) if e%2 == 0 else p+off(c,e//2)
def ke(c: Nat, p: Nat, e: Nat) -> Real:
    return k3(c,p) if e == 4 else km(c,e//2,p) if e%2 == 0 else kp(c,e//2,p+off(c,e//2))
nm = max(nn(0), nn(1))
@table(2, nm, 5)
def kk(c: Nat, p: Nat, e: Nat) -> Real:
    return ke(c,p,e)/Mm(c,p)
@table(2, nm)
def ac(c: Nat, p: Nat) -> Nat:
    return 0 if ke(c,p,0) == 0 and ke(c,p,1) == 0 and ke(c,p,2) == 0 and ke(c,p,3) == 0 and ke(c,p,4) == 0 else 1
assert all(0 < n1(c) and 0 < n2(c) and 100000 <= RR(c) and 0 <= lc(c) for c in range(2))
assert all(0 < Mm(c,p) and 0 <= Vv(c,p) and 0 <= VT(c,p) and 0 < Ww(c,p) and 0 <= oo(c,p) and oo(c,p) < 1 and 0 < sg(c,p) and 0 <= k3(c,p) and k3(c,p) <= C3(c,p) and (ac(c,p) == 0 or (0 <= ep(c,p) and 1-ep(c,p) <= lo(c,p) and 1 <= ih(c,p)*(1+ep(c,p)))) for c in range(2) for p in range(nn(c)))
assert all(0 <= CB(c,d,p) and CB(c,d,p) <= CC(c,d,p) and 0 <= km(c,d,p) and 0 <= kp(c,d,p) and CB(c,d,p)**2 <= km(c,d,p)*kp(c,d,p) and ((p < nn(c) and 0 < ix(c,d,p)) or (CC(c,d,p) == 0 and kp(c,d,p) == 0)) for c in range(2) for d in range(2) for p in range(nn(c)+off(c,d)))
assert all(CC(c,d,p)+CC(c,d,p+off(c,d)) <= 2*N1(c,d,p) and 2*CC(c,d,p) <= N1(c,d,p)+N1(c,d,p-off(c,d)) for c in range(2) for d in range(2) for p in range(nn(c)))
assert all(rk(c,p,m) <= 26 and all(r < rk(c,p,m) or gg(c,p,m,r) == 0 for r in range(26)) for c in range(2) for p in range(nn(c)) for m in range(5))
def P1(j: Nat, p: Nat) -> Real:
    return La(j//8)*ff(j//8,p)+sum(bb(j,r)*gg(j//8,p,0,r) for r in range(26))-sum(gg(j//8,p,m,r)**2 for m in range(5) for r in range(26))/2+Fp(8*(j//8)+j%4,p)-mu(j)
def P2(j: Nat, p: Nat) -> Real:
    return ih(j//8,p)*P1(j,p) if 0 <= P1(j,p) else P1(j,p)/lo(j//8,p)
def V0(j: Nat, p: Nat) -> Real:
    return Mm(j//8,p)*P2(j,p)-(ZZ(j)*Vv(j//8,p)+VT(j//8,p))
def CF(c: Nat, d: Nat, p: Nat) -> Real:
    return CC(c,d,p)-CB(c,d,p)
def Dd(c: Nat, d: Nat, p: Nat) -> Real:
    return CC(c,d,p)-km(c,d,p)+(CC(c,d,p+off(c,d))-kp(c,d,p+off(c,d)))
def Dg(j: Nat, p: Nat) -> Real:
    return V0(j,p)+sum(Dd(j//8,d,p) for d in range(2))
def cst(j: Nat) -> Real:
    return (La(j//8)+1)*mu(j)-sum(bb(j,r)**2 for r in range(26))/2-2*sum(Nn(j,p) for p in range(nn(j//8)))
assert all(0 <= ZZ(j) and ZZ(j) <= 8 and all(sum(rb(j,k,p)**2 for p in range(nn(j//8))) <= 1 for k in range(nr(j//8))) for j in range(9))
assert all(0 <= Nn(j,p) and (0 < lo(j//8,p) or 0 <= P1(j,p)) and 0 < bv(j,p) and sum(CF(j//8,d,p)*bv(j,p-off(j//8,d))+CF(j//8,d,p+off(j//8,d))*bv(j,p+off(j//8,d)) for d in range(2)) <= (Dg(j,p)+(C3(j//8,p)-k3(j//8,p)))*bv(j,p) for j in range(9) for p in range(nn(j//8)))
def mm(j: Nat) -> Nat:
    return n2(j//8)+nr(j//8)
def Sd(j: Nat, i: Nat, u: Nat, v: Nat) -> Real:
    return Sf(so(j)+i*(mm(j)*(mm(j)+1)//2)+u*(u+1)//2+v) if v <= u else 0
def lk(j: Nat, i: Nat, k: Nat, u: Nat) -> Real:
    return (rr(j,k,i*n2(j//8)+u) if u < n2(j//8) else 0.0)+(1.0 if u == mm(j)+(n2(j//8)+k) else 0.0)-(1.0 if u == n2(j//8)+k else 0.0)
def rt(j: Nat, p: Nat, u: Nat, v: Nat) -> Real:
    return (Dg(j,p) if v == u else 0)-(2*CF(j//8,0,p) if v == mm(j)+u else 0)-(2*CF(j//8,1,p) if v == u-1 else 0)
def S2(j: Nat, i: Nat, u: Nat, v: Nat) -> Real:
    return (-Sd(j,i+1,u,v) if v < mm(j) else 0) if u < mm(j) else (0 if v < mm(j) else Sd(j,i,u-mm(j),v-mm(j)))
assert all(psd(mm(j), lambda u, v: Sd(j,n1(j//8),u,v)+((0.0 if u < n2(j//8) else 1.0) if v == u else 0.0)) for j in range(9))
assert all(psd(mm(j)+mm(j), lambda u, v: S2(j,i,u,v)+(rt(j,i*n2(j//8)+u,u,v) if u < n2(j//8) else 0)+10000000*sum(lk(j,i,k,u)*lk(j,i,k,v) for k in range(nr(j//8)))) for j in range(9) for i in range(n1(j//8)))
def sp(c: Nat, d: Nat, I: Nat, k: Nat) -> Real:
    return (ct(c,d,I)+ct(c,d,I+1))/2 if k == 0 else ct(c,d,I+1)-ct(c,d,I) if k == 1 else (ct(c,d,I+2)-2*ct(c,d,I+1)+ct(c,d,I))/2
def lw(c: Nat, d: Nat, I: Nat, k: Nat) -> Real:
    return (0 if k == 2 else sp(c,d,I,k+1)) if I == 0 else sp(c,d,I,0)+d if k == 0 else sp(c,d,I,k)
def hg(c: Nat, d: Nat, I: Nat, k: Nat) -> Real:
    return (sp(c,d,I,1)+sp(c,d,I,2) if k == 0 else sp(c,d,I,2) if k == 1 else 0) if I == n2(c) else 1-sp(c,d,I,0) if k == 0 else -sp(c,d,I,k)
assert all(ct(c,d,i) < ct(c,d,i+1) for c in range(2) for d in range(2) for i in range(nd(c,d)+2))
assert all(sp(c,0,0,0) == 0 and sp(c,1,0,0) == -1 and sp(c,1,n2(c)+1,0) == 1 and RR(c)+1 <= 1.2*sp(c,0,n1(c),0) and oo(c,nn(c)-1) == 0 for c in range(2))
def sw(c: Nat) -> Real:
    return 4*sum(wp(k) for k in range(nw(c)))-1-2*real(c)
assert all(0 < cs(f,k) and (0 < f or cs(f,k) <= 1) and abs(ca(f,k)) <= 100 for f in range(3) for k in range(20))
assert all(sw(c) <= 0 and 100*exp(2*w0(c)+sw(c)*log(RR(c))) <= lc(c) and sum(abs(wp(k)) for k in range(nw(c))) <= 50 and all(1000*(abs(ca(1,k))+cs(1,k)) <= RR(c) for k in range(nw(c))) for c in range(2))
assert all(0 <= F2(8*c+a) and 0 <= F2(8*c+a)*RR(c)+F3(8*c+a) and Fp(8*c+a,nn(c)-1)+sum(2/RR(c)*abs(Fc(8*c+a,k)) for k in range(20)) <= RR(c)*(F2(8*c+a)*RR(c)+F3(8*c+a)) for c in range(2) for a in range(4+c))
def gv(p: Real) -> Real:
    return sqrt(pi/p)**3
@table(nG(), nG())
def gp(a: Nat, b: Nat) -> Real:
    return ga(a)+ga(b)
@table(nG(), nG())
def gc(a: Nat, b: Nat) -> Real:
    return (ga(a)*gz(a)+ga(b)*gz(b))/gp(a,b)
@table(nG(), nG())
def gK(a: Nat, b: Nat) -> Real:
    return exp(-(ga(a)*ga(b)/gp(a,b))*(gz(a)-gz(b))**2)
@table(nG(), nG())
def gS(a: Nat, b: Nat) -> Real:
    return gK(a,b)*gv(gp(a,b))
def gT(a: Nat, b: Nat) -> Real:
    return 4*ga(a)*ga(b)*(3/(2*gp(a,b))+(gc(a,b)-gz(a))*(gc(a,b)-gz(b)))*gS(a,b)
def gN(a: Nat, b: Nat, z: Real) -> Real:
    return gK(a,b)*(2*pi/gp(a,b)*boys(0,gp(a,b)*(gc(a,b)-z)**2))
@table(nG(), nG())
def gV(a: Nat, b: Nat) -> Real:
    return 4/9*gN(a,b,2.266)+3/9*gN(a,b,-2.683)+1/9*gN(a,b,-5.932)+1/9*gN(a,b,4.916)
def er(p: Real, q: Real, d: Real) -> Real:
    return 2*pi/p*(gv(q)*sqrt(q/(q+p))*boys(0,q*p/(q+p)*d))
@table(nG(), nG(), nG(), nG())
def gE(a: Nat, b: Nat, u: Nat, v: Nat) -> Real:
    return gK(a,b)*gK(u,v)*er(gp(u,v),gp(a,b),(gc(a,b)-gc(u,v))**2)
@table(2, 4, 4)
def ip0(s: Nat, i: Nat, j: Nat) -> Real:
    return sum(co0(s,i,a)*co0(s,j,b)*gS(a,b) for a in range(nG()) for b in range(nG()))
@table(2, 4, nG())
def co1(s: Nat, i: Nat, a: Nat) -> Real:
    return co0(s,0,a)/sqrt(ip0(s,0,0)) if i == 0 else co0(s,i,a)-ip0(s,i,0)/ip0(s,0,0)*co0(s,0,a)
@table(2, 4, 4)
def ip1(s: Nat, i: Nat, j: Nat) -> Real:
    return sum(co1(s,i,a)*co1(s,j,b)*gS(a,b) for a in range(nG()) for b in range(nG()))
@table(2, 4, nG())
def co2(s: Nat, i: Nat, a: Nat) -> Real:
    return co1(s,1,a)/sqrt(ip1(s,1,1)) if i == 1 else co1(s,i,a)-ip1(s,i,1)/ip1(s,1,1)*co1(s,1,a)
@table(2, 4, 4)
def ip2(s: Nat, i: Nat, j: Nat) -> Real:
    return sum(co2(s,i,a)*co2(s,j,b)*gS(a,b) for a in range(nG()) for b in range(nG()))
@table(2, 4, nG())
def co3(s: Nat, i: Nat, a: Nat) -> Real:
    return co2(s,2,a)/sqrt(ip2(s,2,2)) if i == 2 else co2(s,i,a)-ip2(s,i,2)/ip2(s,2,2)*co2(s,2,a)
@table(2, 4, 4)
def ip3(s: Nat, i: Nat, j: Nat) -> Real:
    return sum(co3(s,i,a)*co3(s,j,b)*gS(a,b) for a in range(nG()) for b in range(nG()))
@table(2, 4, nG())
def co4(s: Nat, i: Nat, a: Nat) -> Real:
    return co3(s,3,a)/sqrt(ip3(s,3,3)) if i == 3 else co3(s,i,a)-ip3(s,i,3)/ip3(s,3,3)*co3(s,3,a)
def co(i: Nat, a: Nat) -> Real:
    return co4(i//4,i%4,a)
def e4(i: Nat, j: Nat, k: Nat, l: Nat) -> Real:
    return sum(co(i,a)*co(j,b)*sum(co(k,u)*co(l,v)*gE(a,b,u,v) for u in range(nG()) for v in range(nG())) for a in range(nG()) for b in range(nG()))
TT = sum(co(i,a)*co(i,b)*gT(a,b) for i in range(8) for a in range(nG()) for b in range(nG()))/2+sum(0 if i == j else e4(i,i,j,j)-(e4(i,j,j,i) if i//4 == j//4 else 0) for i in range(8) for j in range(8))/2
TV = sum(co(i,a)*co(i,b)*gV(a,b) for i in range(8) for a in range(nG()) for b in range(nG()))
assert all(0 < ga(a) for a in range(nG()))
assert all(0 < ip0(s,0,0) and 0 < ip1(s,1,1) and 0 < ip2(s,2,2) and 0 < ip3(s,3,3) for s in range(2))
assert all(0 <= sl(a) and na(a)+(TT-ZL()*TV)+9*lc(0) <= cst(a) and na(a)-sl(a)*(ZL()-Z2(a)) <= n4(a) and Z2(a) < ZL() and n4(a)+(TT-Z2(a)*TV)+9*lc(0) <= cst(a+4) and all(n4(a) <= 9*Fp(a,p) for p in range(nn(0))) for a in range(4))
def vz(p: Nat, z: Real) -> Real:
    return Ww(1,p)*(oo(1,p)/sqrt(ro(1,p)**2+(zz(1,p)-z)**2+sg(1,p)))
assert all(all(0 <= th1(a,p) for a in range(4)) and sum(th1(a,p) for a in range(4)) <= Ww(1,p)*oo(1,p) and sum(sl(a)*th1(a,p) for a in range(4)) <= 4/9*vz(p,2.266)+3/9*vz(p,-2.683)+1/9*vz(p,-5.932)+1/9*vz(p,4.916) and -tD() <= Fp(9,p) for p in range(nn(1)))
assert 0 < tc() and 0 <= tk() and tk() <= 1 and tk()*tD() <= 0.311 and sl(0)*tk() <= 0.86 and tk()*sum(abs(Fu(0,k))*(1+(abs(ca(2,k))+1)/cs(2,k)) for k in range(20)) <= 0.311*tA() and F2v()+lc(1) <= tc()*(5.9697+tk()*na(0)-ZL()) and F3v()+tc()*(13.14*tA()+60) <= 0 and 1000000*tc() <= cst(8)
assert 6.751000000 <= ZL()
def cn(c: Nat, I: Nat, J: Nat, e: Nat) -> Nat:
    return min(I+e//2-1,n1(c)-1)*n2(c)+min(J+e%2-1,n2(c)-1)
assert all(lo(c,cn(c,I,J,e)) <= cl(c,I,J) and ih(c,cn(c,I,J,e)) <= ci(c,I,J) and (I < n1(c) or cl(c,I,J) == 0) and 0 < cH(c,I,J) and cB(c,I,J) <= (1-oo(c,cn(c,I,J,e))**2)*(sg(c,cn(c,I,J,e))-cH(c,I,J)/2) and all((ro(c,cn(c,I,J,e))-ro(c,cn(c,I,J,f)))**2+(zz(c,cn(c,I,J,e))-zz(c,cn(c,I,J,f)))**2 <= cH(c,I,J) for f in range(4)) for c in range(2) for I in range(n1(c)+1) for J in range(n2(c)+1) for e in range(4))
def rad(a: Real, b: Real, e: Real) -> Real:
    return abs(a)+abs(b)+e
def mr(c: Real, r: Real) -> Real:
    return r*r/(c*(c-r))
def bla(x: Real, y: Real, z: Real, w: Real, u: Real) -> Real:
    return z-x+(w-z-y+x)*u
def blc(x: Real, y: Real, z: Real, w: Real, t: Real, u: Real) -> Real:
    return x+bla(x,y,z,w,u)*t+(y-x)*u
def cell(c: Nat, I: Nat, J: Nat, t0: Real, ht: Real, u0: Real, hu: Real) -> Nat:
    p0 = cn(c,I,J,0)
    p1 = cn(c,I,J,1)
    p2 = cn(c,I,J,2)
    p3 = cn(c,I,J,3)
    x0 = t0*t0
    x1 = t0*ht+t0*ht
    x2 = t0*0.0+t0*0.0
    x3 = abs(t0)*0.0+abs(t0)*0.0+rad(ht,0.0,0.0)*rad(ht,0.0,0.0)
    x4 = u0*u0
    x5 = u0*0.0+u0*0.0
    x6 = u0*hu+u0*hu
    x7 = abs(u0)*0.0+abs(u0)*0.0+rad(0.0,hu,0.0)*rad(0.0,hu,0.0)
    x8 = t0*sp(c,0,I,1)
    x9 = ht*sp(c,0,I,1)
    x10 = 0.0*sp(c,0,I,1)
    x11 = 0.0*abs(sp(c,0,I,1))
    x12 = x0*sp(c,0,I,2)
    x13 = x1*sp(c,0,I,2)
    x14 = x2*sp(c,0,I,2)
    x15 = x3*abs(sp(c,0,I,2))
    x16 = x8+x12
    x17 = x9+x13
    x18 = x10+x14
    x19 = x11+x15
    x20 = x16+sp(c,0,I,0)
    x21 = u0*sp(c,1,J,1)
    x22 = 0.0*sp(c,1,J,1)
    x23 = hu*sp(c,1,J,1)
    x24 = 0.0*abs(sp(c,1,J,1))
    x25 = x4*sp(c,1,J,2)
    x26 = x5*sp(c,1,J,2)
    x27 = x6*sp(c,1,J,2)… (the rest is unrolled code or a table)
assert all(0 < ms(c,d,i) for c in range(2) for d in range(2) for i in range(nd(c,d)+1))
assert all(cell(c,I,J,(2*real(a)+1)/(2*real(ms(c,0,I))),1/(2*real(ms(c,0,I))),(2*real(b)+1)/(2*real(ms(c,1,J))),1/(2*real(ms(c,1,J)))) == 1 for c in range(2) for I in range(n1(c)+1) for J in range(n2(c)+1) for a in range(ms(c,0,I)) for b in range(ms(c,1,J)))
def tst(a0: Real, a1: Real, a2: Real, a3: Real, a4: Real, a5: Real, a6: Real, a7: Real, a8: Real, w: Real, D: Real, E: Real) -> Real:
    k = E/D
    b0 = w/sqrt(D)
    b1 = b0*k
    b2 = b1*k
    b3 = b2*k
    b4 = b3*k
    b5 = b4*k
    b6 = b5*k
    b7 = b6*k
    d1 = 0.5*b1-a1
    d2 = 0.375*b2-a2
    d3 = 0.3125*b3-a3
    d4 = 0.2734375*b4-a4
    d5 = 0.24609375*b5-a5
    d6 = 0.2255859375*b6-a6
    d7 = 0.20947265625*b7-a7
    e = d2-abs(d3)+min(0.0,d4-abs(d5)+min(0.0,d6-abs(d7)-abs(a8)))
    m = max(e,abs(d1)/2+0.00000000000000000001)
    return b0-a0-d1*d1/(4*m)-(m-e)
def bis(n: Nat, a0: Real, a1: Real, a2: Real, a3: Real, a4: Real, a5: Real, a6: Real, a7: Real, a8: Real, w: Real, D: Real, E: Real) -> Nat:
    return 0 if n == 0 else 1 if 0 <= tst(a0,a1,a2,a3,a4,a5,a6,a7,a8,w,D,E) else 1 if bis(n-1,a0+(0.5)*a1+(0.25)*a2+(0.125)*a3+(0.0625)*a4+(0.03125)*a5+(0.015625)*a6+(0.0078125)*a7+(0.00390625)*a8,(0.5)*a1+(0.5)*a2+(0.375)*a3+(0.25)*a4+(0.15625)*a5+(0.09375)*a6+(0.0546875)*a7+(0.03125)*a8,(0.25)*a2+(0.375)*a3+(0.375)*a4+(0.3125)*a5+(0.234375)*a6+(0.1640625)*a7+(0.109375)*a8,(0.125)*a3+(0.25)*a4+(0.3125)*a5+(0.3125)*a6+(0.2734375)*a7+(0.21875)*a8,(0.0625)*a4+(0.15625)*a5+(0.234375)*a6+(0.2734375)*a7+(0.2734375)*a8,(0.03125)*a5+(0.09375)*a6+(0.1640625)*a7+(0.21875)*a8,(0.015625)*a6+(0.0546875)*a7+(0.109375)*a8,(0.0078125)*a7+(0.03125)*a8,(0.00390625)*a8,w,D-E/2,E/2) == 1 and bis(n-1,a0+(-0.5)*a1+(0.25)*a2+(-0.125)*a3+(0.0625)*a4+(-0.03125)*a5+(0.015625)*a6+(-0.0078125)*a7+(0.00390625)*a8,(0.5)*a1+(-0.5)*a2+(0.375)*a3+(-0.25)*a4+(0.15625)*a5+(-0.09375)*a6+(0.0546875)*a7+(-0.03125)*a8,(0.25)*a2+(-0.375)*a3+(0.375)*a4+(-0.3125)*a5+(0.234375)*a6+(-0.1640625)*a7+(0.109375)*a8,(0.125)*a3+(-0.25)*a4+(0.3125)*a5+(-0.3125)*a6+(0.2734375)*a7+(-0.21875)*a8,(0.0625)*a4+(-0.15625)*a5+(0.234375)*a6+(-0.2734375)*a7+(0.2734375)*a8,(0.03125)*a5+(-0.09375)*a6+(0.1640625)*a7+(-0.21875)*a8,(0.015625)*a6+(-0.0546875)*a7+(0.109375)*a8,(0.0078125)*a7+(-0.03125)*a8,(0.00390625)*a8,w,D+E/2,E/2) == 1 else 0
@table(2, nm, 5, 20)
def hh(c: Nat, q: Nat, m: Nat, r: Nat) -> Real:
    return sum(ch(c,q,m,s)*SS(c,m,s,r) for s in range(rc(c,m)))
def Am(c: Nat, q: Nat, p: Nat, m: Nat) -> Real:
    return sum(ch(c,p,m,r)*hh(c,q,m,r) for r in range(rc(c,m))) if q < nC(c) else 0
def gm(c: Nat, p: Nat, q: Nat, m: Nat) -> Real:
    return sum(gg(c,p,m,r)*gg(c,q,m,r) for r in range(rk(c,q,m)))
@table(4, nm)
def uu(a: Nat, p: Nat) -> Real:
    return na(a)/9+Fp(9+a,p)
def f4(c: Nat, p: Nat, q: Nat, a0: Real, a1: Real, a2: Real, a3: Real, a4: Real, a5: Real, a6: Real, a7: Real, a8: Real) -> Nat:
    g0 = gm(c,p,q,0)
    g1 = gm(c,p,q,1)
    g2 = gm(c,p,q,2)
    g3 = gm(c,p,q,3)
    g4 = gm(c,p,q,4)
    f = ff(c,p)+ff(c,q)-(0 if c == 0 else sum(th1(a,p)*uu(a,q)+th1(a,q)*uu(a,p) for a in range(4)))
    return bis(40,f+a0+g0-g2+g4,a1+g1+(-3)*g3,a2+(2)*g2+(-8)*g4,a3+(4)*g3,a4+(8)*g4,a5,a6,a7,a8,kc(c)*(Ww(c,p)+Ww(c,q))*(oo(c,p)*oo(c,q)),ro(c,p)**2+ro(c,q)**2+(zz(c,p)-zz(c,q))**2+sg(c,p)+sg(c,q),2*ro(c,p)*ro(c,q))
def lm(c: Nat, p: Nat, m: Nat, x: Real, x0: Real, x1: Real, x2: Real, x3: Real) -> Real:
    return kk(c,p,0)*x0+kk(c,p,1)*x1+kk(c,p,2)*x2+kk(c,p,3)*x3-kk(c,p,4)*real(m*m)*x
@table(2, nm, 5)
def kq(c: Nat, p: Nat, e: Nat) -> Real:
    return (1+ep(c,p))*La(c)*kk(c,p,e)/2
def f3(c: Nat, p: Nat, q: Nat, a0: Real, a1: Real, a2: Real, a3: Real, a4: Real, a5: Real, a6: Real, a7: Real, a8: Real, x00: Real, x01: Real, x02: Real, x03: Real, x04: Real, x10: Real, x11: Real, x12: Real, x13: Real, x14: Real, x20: Real, x21: Real, x22: Real, x23: Real, x24: Real, x30: Real, x31: Real, x32: Real, x33: Real, x34: Real, x40: Real, x41: Real, x42: Real, x43: Real, x44: Real) -> Nat:
    d00 = x00-x40
    d01 = x01-x41
    d02 = x02-x42
    d03 = x03-x43
    d04 = x04-x44
    d10 = x10-x40
    … (13 more lines like those above)
    d34 = x34-x44
    l0 = lm(c,q,0,x40,d00,d10,d20,d30)
    l1 = lm(c,q,1,x41,d01,d11,d21,d31)
    l2 = lm(c,q,2,x42,d02,d12,d22,d32)
    l3 = lm(c,q,3,x43,d03,d13,d23,d33)
    l4 = lm(c,q,4,x44,d04,d14,d24,d34)
    u00 = d00-d02+d04
    u01 = d01+(-3)*d03
    u02 = (2)*d02+(-8)*d04
    u03 = (4)*d03
    u04 = (8)*d04
    u10 = d10-d12+d14
    u11 = d11+(-3)*d13
    u12 = (2)*d12+(-8)*d14
    u13 = (4)*d13
    u14 = (8)*d14
    u20 = d20-d22+d24
    u21 = d21+(-3)*d23
    u22 = (2)*d22+(-8)*d24
    u23 = (4)*d23
    u24 = (8)*d24
    u30 = d30-d32+d34
    u31 = d31+(-3)*d33
    u32 = (2)*d32+(-8)*d34
    u33 = (4)*d33
    u34 = (8)*d34
    u40 = x41-3*x43
    u41 = 4*x42-16*x44
    u42 = 12*x43
    u43 = 32*x44
    v00 = kq(c,q,0)*u00
    v01 = kq(c,q,0)*u01
    v02 = kq(c,q,0)*u02
    v03 = kq(c,q,0)*u03
    v04 = kq(c,q,0)*u04
    v10 = kq(c,q,1)*u10
    … (17 more lines like those above)
    v43 = kq(c,q,4)*u43
    s0 = 2*(v40*u40)
    s1 = 2*(2*(v40*u41))
    s2 = 2*(2*(v40*u42)+v41*u41)
    s3 = 2*(2*(v40*u43+v41*u42))
    s4 = 2*(2*(v41*u43)+v42*u42)
    s5 = 2*(2*(v42*u43))
    s6 = 2*(v43*u43)
    return f4(c,p,q,a0+(v00*u00+v10*u10+v20*u20+v30*u30+s0+l0-l2+l4+ep(c,q)*(abs(l0)+abs(l1)+abs(l2)+abs(l3)+abs(l4))),a1+(2*(v00*u01+v10*u11+v20*u21+v30*u31)+s1+l1+(-3)*l3),a2+(2*(v00*u02+v10*u12+v20*u22+v30*u32)+v01*u01+v11*u11+v21*u21+v31*u31+s2-s0+(2)*l2+(-8)*l4),a3+(2*(v00*u03+v01*u02+v10*u13+v11*u12+v20*u23+v21*u22+v30*u33+v31*u32)+s3-s1+(4)*l3),a4+(2*(v00*u04+v01*u03+v10*u14+v11*u13+v20*u24+v21*u23+v30*u34+v31*u33)+v02*u02+v12*u12+v22*u22+v32*u32+s4-s2+(8)*l4),a5+(2*(v01*u04+v02*u03+v11*u14+v12*u13+v21*u24+v22*u23+v31*u34+v32*u33)+s5-s3),a6+(2*(v02*u04+v12*u14+v22*u24+v32*u34)+v03*u03+v13*u13+v23*u23+v33*u33+s6-s4),a7+(2*(v03*u04+v13*u14+v23*u24+v33*u34)-s5),a8+(v04*u04+v14*u14+v24*u24+v34*u34-s6))
def f2(c: Nat, p: Nat, q: Nat, a0: Real, a1: Real, a2: Real, a3: Real, a4: Real, a5: Real, a6: Real, a7: Real, a8: Real) -> Nat:
    return f4(c,p,q,a0,a1,a2,a3,a4,a5,a6,a7,a8) if ac(c,q) == 0 or nC(c) <= p else f3(c,p,q,a0,a1,a2,a3,a4,a5,a6,a7,a8,Am(c,p,nb(c,q,0),0),Am(c,p,nb(c,q,0),1),Am(c,p,nb(c,q,0),2),Am(c,p,nb(c,q,0),3),Am(c,p,nb(c,q,0),4),Am(c,p,nb(c,q,1),0),Am(c,p,nb(c,q,1),1),Am(c,p,nb(c,q,1),2),Am(c,p,nb(c,q,1),3),Am(c,p,nb(c,q,1),4),Am(c,p,nb(c,q,2),0),Am(c,p,nb(c,q,2),1),Am(c,p,nb(c,q,2),2),Am(c,p,nb(c,q,2),3),Am(c,p,nb(c,q,2),4),Am(c,p,nb(c,q,3),0),Am(c,p,nb(c,q,3),1),Am(c,p,nb(c,q,3),2),Am(c,p,nb(c,q,3),3),Am(c,p,nb(c,q,3),4),Am(c,p,q,0),Am(c,p,q,1),Am(c,p,q,2),Am(c,p,q,3),Am(c,p,q,4))
def f1(c: Nat, p: Nat, q: Nat, x00: Real, x01: Real, x02: Real, x03: Real, x04: Real, x10: Real, x11: Real, x12: Real, x13: Real, x14: Real, x20: Real, x21: Real, x22: Real, x23: Real, x24: Real, x30: Real, x31: Real, x32: Real, x33: Real, x34: Real, x40: Real, x41: Real, x42: Real, x43: Real, x44: Real) -> Nat:
    d00 = x00-x40
    d01 = x01-x41
    d02 = x02-x42
    d03 = x03-x43
    d04 = x04-x44
    d10 = x10-x40
    … (13 more lines like those above)
    d34 = x34-x44
    l0 = lm(c,p,0,x40,d00,d10,d20,d30)
    l1 = lm(c,p,1,x41,d01,d11,d21,d31)
    l2 = lm(c,p,2,x42,d02,d12,d22,d32)
    l3 = lm(c,p,3,x43,d03,d13,d23,d33)
    l4 = lm(c,p,4,x44,d04,d14,d24,d34)
    u00 = d00-d02+d04
    u01 = d01+(-3)*d03
    u02 = (2)*d02+(-8)*d04
    u03 = (4)*d03
    u04 = (8)*d04
    u10 = d10-d12+d14
    u11 = d11+(-3)*d13
    u12 = (2)*d12+(-8)*d14
    u13 = (4)*d13
    u14 = (8)*d14
    u20 = d20-d22+d24
    u21 = d21+(-3)*d23
    u22 = (2)*d22+(-8)*d24
    u23 = (4)*d23
    u24 = (8)*d24
    u30 = d30-d32+d34
    u31 = d31+(-3)*d33
    u32 = (2)*d32+(-8)*d34
    u33 = (4)*d33
    u34 = (8)*d34
    u40 = x41-3*x43
    u41 = 4*x42-16*x44
    u42 = 12*x43
    u43 = 32*x44
    v00 = kq(c,p,0)*u00
    v01 = kq(c,p,0)*u01
    v02 = kq(c,p,0)*u02
    v03 = kq(c,p,0)*u03
    v04 = kq(c,p,0)*u04
    v10 = kq(c,p,1)*u10
    … (17 more lines like those above)
    v43 = kq(c,p,4)*u43
    s0 = 2*(v40*u40)
    s1 = 2*(2*(v40*u41))
    s2 = 2*(2*(v40*u42)+v41*u41)
    s3 = 2*(2*(v40*u43+v41*u42))
    s4 = 2*(2*(v41*u43)+v42*u42)
    s5 = 2*(2*(v42*u43))
    s6 = 2*(v43*u43)
    return f2(c,p,q,v00*u00+v10*u10+v20*u20+v30*u30+s0+l0-l2+l4+ep(c,p)*(abs(l0)+abs(l1)+abs(l2)+abs(l3)+abs(l4)),2*(v00*u01+v10*u11+v20*u21+v30*u31)+s1+l1+(-3)*l3,2*(v00*u02+v10*u12+v20*u22+v30*u32)+v01*u01+v11*u11+v21*u21+v31*u31+s2-s0+(2)*l2+(-8)*l4,2*(v00*u03+v01*u02+v10*u13+v11*u12+v20*u23+v21*u22+v30*u33+v31*u32)+s3-s1+(4)*l3,2*(v00*u04+v01*u03+v10*u14+v11*u13+v20*u24+v21*u23+v30*u34+v31*u33)+v02*u02+v12*u12+v22*u22+v32*u32+s4-s2+(8)*l4,2*(v01*u04+v02*u03+v11*u14+v12*u13+v21*u24+v22*u23+v31*u34+v32*u33)+s5-s3,2*(v02*u04+v12*u14+v22*u24+v32*u34)+v03*u03+v13*u13+v23*u23+v33*u33+s6-s4,2*(v03*u04+v13*u14+v23*u24+v33*u34)-s5,v04*u04+v14*u14+v24*u24+v34*u34-s6)
def nA(c: Nat) -> Nat: ...
def farT(c: Nat, p: Nat, q: Nat) -> Real:
    D = ro(c,p)*ro(c,p)+ro(c,q)*ro(c,q)+(zz(c,p)-zz(c,q))**2+sg(c,p)+sg(c,q)
    b = kc(c)*(Ww(c,p)+Ww(c,q))*(oo(c,p)*oo(c,q))/sqrt(D)
    return b-(ff(c,p)+ff(c,q)-(0 if c == 0 else sum(th1(a,p)*uu(a,q)+th1(a,q)*uu(a,p) for a in range(4))))-gm(c,p,q,0)-abs(b*ro(c,p)*ro(c,q)/D-gm(c,p,q,1))
def farQ(c: Nat, q: Nat) -> Nat:
    return 1 if ac(c,q) == 0 and nC(c) <= q and rk(c,q,2) == 0 and rk(c,q,3) == 0 and rk(c,q,4) == 0 else 0
def row(c: Nat, q: Nat) -> Nat:
    @table(min(q,nA(c))+n2(c)+1 if q < nC(c) else 1, 5)
    def A(p: Nat, m: Nat) -> Real:
        return Am(c,q,p,m)
    return 1 if all((farQ(c,q) == 1 and 0 <= farT(c,p,q)) or (f2(c,p,q,0.0,0.0,0.0,0.0,0.0,0.0,0.0,0.0,0.0) if ac(c,p) == 0 or nC(c) <= q else f1(c,p,q,A(nb(c,p,0),0),A(nb(c,p,0),1),A(nb(c,p,0),2),A(nb(c,p,0),3),A(nb(c,p,0),4),A(nb(c,p,1),0),A(nb(c,p,1),1),A(nb(c,p,1),2),A(nb(c,p,1),3),A(nb(c,p,1),4),A(nb(c,p,2),0),A(nb(c,p,2),1),A(nb(c,p,2),2),A(nb(c,p,2),3),A(nb(c,p,2),4),A(nb(c,p,3),0),A(nb(c,p,3),1),A(nb(c,p,3),2),A(nb(c,p,3),3),A(nb(c,p,3),4),A(p,0),A(p,1),A(p,2),A(p,3),A(p,4))) == 1 for p in range(q+1)) else 0
assert all(row(c,q) == 1 for c in range(2) for q in range(nn(c)))
```

The certificate's arrays, by value or by size: n1 = [91, 234]; n2 = [81, 58]; nr = [2, 4]; nC = [6723, 5278]; nA = [3084, 5277]; ms: 2 × 2 × 235; rk: 2 × 13572 × 5; rc = [[20, 14, 10, 6, 2], [12, 9, 6, 3, 2]]; ct: 2 × 2 × 237; Mm: 2 × 13572; N0: 2 × 2 × 13572; C3: 2 × 13572; Vv: 2 × 13572; VT: 2 × 13572; Ww: 2 × 13572; oo: 2 × 13572; ro: 2 × 13572; zz: 2 × 13572; sg: 2 × 13572; lo: 2 × 13572; ih: 2 × 13572; ep: 2 × 13572; cl: 2 × 235 × 82; ci: 2 × 235 × 82; cB: 2 × 235 × 82; cH: 2 × 235 × 82; CC: 2 × 2 × 13772; CB: 2 × 2 × 13772; km: 2 × 2 × 13772; kp: 2 × 2 × 13772; k3: 2 × 13572; ra: 2 × 4 × 13572; ff: 2 × 13572; gg: 2 × 13572 × 5 × 26; ch: 2 × 13632 × 5 × 20; SS: 2 × 5 × 20 × 20; RR = [855507.1875, 1644729728.0]; lc = [0.00011689089403471552, 1.3868590691351566e-08]; rb: 9 × 4 × 13572; Nn: 9 × 13572; bb: 9 × 26; mu: 9; bv: 9 × 13772; Sf: 3024651; so = [0, 320712, 641424, 962136, 1282848, 1603560, 1924272, 2244984, 2565696, 3024651]; th1: 4 × 13572; Fp: 13 × 13572; Fu: 4 × 20; ca1: 3 × 20; cs: 3 × 20; wp: 19; na = [2.865148687008995, 2.5970689368586424, 3.4274533943186665, 6.223783652620483]; sl = [1.4611403056414367, 1.7774919710356518, 2.2769117879896412, 2.8154481078998335]; ZL = 6.751; Z2 = [4.789711042755273, 4.623942766712524, 4.120174704868898, 4.042409137295609]; n4 = [-0.0005696574694517292, -1.1837582151160966, -2.5627037296758424, -1.402113364146782]; w1 = 2.27087664604187; F2v = 6e-09; F3v = -0.00017999999999999998; tc = 4.3597655880705376e-08; tk = 0.4317509544909967; tD = 0.7203226685523987; tA = 47.01729049737389; nG = 37; ga: 37; gz: 37; co0: 2 × 4 × 37.

## Proof

Comments that start with `-->` or `/->` are Lean's own output: what is new in the first goal and its hypotheses before the next tactic, apart from very long entries. In them, … is a subterm that hasn't changed since that goal or hypothesis was last shown.

```lean
set_option maxHeartbeats 2000000
set_option maxRecDepth 10000
open MeasureTheory Finset Function Filter Topology
noncomputable section
namespace Q

section PartA

abbrev Cfg (N : ℕ) := Fin N → Space
def ek (k : Fin 3) : Space := EuclideanSpace.single k 1

section HI
variable {α : Type*} [MeasurableSpace α] {μ : Measure α} {f g : α → ℝ} {a b : ℝ}
structure HI (μ : Measure α) (f : α → ℝ) (a : ℝ) : Prop where
  i : Integrable f μ
  e : ∫ x, f x ∂μ = a
lemma hi (h : Integrable f μ) : HI μ f (∫ x, f x ∂μ) := ⟨h, rfl⟩
lemma HI.add (h : HI μ f a) (k : HI μ g b) : HI μ (fun x => f x + g x) (a + b) :=
  ⟨h.i.add k.i, by rw [integral_add h.i k.i, h.e, k.e]⟩
lemma HI.sub (h : HI μ f a) (k : HI μ g b) : HI μ (fun x => f x - g x) (a - b) :=
  ⟨h.i.sub k.i, by rw [integral_sub h.i k.i, h.e, k.e]⟩
lemma HI.mul (h : HI μ f a) (c : ℝ) : HI μ (fun x => c * f x) (c * a) :=
  ⟨h.i.const_mul c, by rw [integral_const_mul, h.e]⟩
lemma HI.sum {ι : Type*} (s : Finset ι) {f : ι → α → ℝ} {a : ι → ℝ} (h : ∀ i, HI μ (f i) (a i)) :
    HI μ (fun x => ∑ i ∈ s, f i x) (∑ i ∈ s, a i) := …  -- left out, as it's much like another proof
lemma HI.le (h : HI μ f a) (k : HI μ g b) (l : ∀ x, f x ≤ g x) : a ≤ b := by
  rw [← h.e, ← k.e]; exact integral_mono h.i k.i l
lemma HI.nn (k : HI μ g b) (l : ∀ x, 0 ≤ g x) : 0 ≤ b := by
  rw [← k.e]; exact integral_nonneg l
lemma HI.cg (h : HI μ f a) (l : ∀ x, f x = g x) : HI μ g a := funext l ▸ h
lemma HI.cv (h : HI μ f a) (l : a = b) : HI μ f b := l ▸ h
lemma HI.eq (h : HI μ f a) (k : HI μ g b) (l : ∀ x, f x = g x) : a = b := by
  rw [← (h.cg l).e, k.e]
end HI

section Tst
variable {E : Type*} [NormedAddCommGroup E] [NormedSpace ℝ E] {f g : E → ℝ}
abbrev Sm (f : E → ℝ) := ContDiff ℝ (⊤ : ℕ∞) f
structure Tst (f : E → ℝ) : Prop where
  sm : ContDiff ℝ (⊤ : ℕ∞) f
  cs : HasCompactSupport f
def Dv (v : E) (f : E → ℝ) (x : E) : ℝ := fderiv ℝ f x v
lemma smd (h : Sm f) (x : E) : DifferentiableAt ℝ f x := h.differentiable (by simp) x
lemma Dv_cont (h : Sm f) (v : E) : Continuous (Dv v f) :=
  (h.continuous_fderiv (by simp)).clm_apply continuous_const
lemma Dv_mul {x : E} (h : DifferentiableAt ℝ f x) (k : DifferentiableAt ℝ g x) (v : E) :
    Dv v (fun x => f x * g x) x = f x * Dv v g x + g x * Dv v f x := by
  simp [Dv, fderiv_fun_mul h k]
lemma Dv_add {x : E} (h : DifferentiableAt ℝ f x) (k : DifferentiableAt ℝ g x) (v : E) :
    Dv v (fun x => f x + g x) x = Dv v f x + Dv v g x := by
  simp [Dv, fderiv_fun_add h k]
lemma Dv_sum {ι : Type*} (s : Finset ι) {f : ι → E → ℝ} {x : E} (h : ∀ i, DifferentiableAt ℝ (f i) x) (v : E) :
    Dv v (fun x => ∑ i ∈ s, f i x) x = ∑ i ∈ s, Dv v (f i) x := by
  simp [Dv, fderiv_fun_sum fun i _ => h i]
@[simp] lemma Dv_const (c : ℝ) (v x : E) : Dv v (fun _ => c) x = 0 := by simp [Dv]
lemma Dv_comp {x : E} {u : ℝ → ℝ} {d : ℝ} (h : DifferentiableAt ℝ f x) (k : HasDerivAt u d (f x)) (v : E) :
    Dv v (fun x => u (f x)) x = d * Dv v f x := by
  have := (k.comp_hasFDerivAt x h.hasFDerivAt).fderiv
  simp only [comp_def] at this
  simp [Dv, this]
lemma Dv_line {x : E} (h : DifferentiableAt ℝ f x) (v : E) :
    HasDerivAt (fun t : ℝ => f (x + t • v)) (Dv v f x) 0 := h.hasFDerivAt.hasLineDerivAt v
lemma Dv_eq {F : Type*} [NormedAddCommGroup F] [NormedSpace ℝ F] {g : F → ℝ} (h : Sm f) (k : Sm g)
    {x v : E} {y w : F} (e : ∀ t : ℝ, f (x + t • v) = g (y + t • w)) : Dv v f x = Dv w g y := by
  have := Dv_line (smd h x) v
  --> this : HasDerivAt (fun t => f (x + t • v)) (Dv v f x) 0
  simp only [e] at this
  --> this : HasDerivAt (fun t => g (y + t • w)) (Dv v f x) 0
  exact this.unique (Dv_line (smd k y) w)
lemma Dv_zero {x : E} (h : x ∉ tsupport f) (v : E) : Dv v f x = 0 := by
  simp [Dv, fderiv_of_notMem_tsupport ℝ h]
lemma Tst.mul (h : Tst f) (k : Sm g) : Tst fun x => g x * f x := ⟨k.mul h.sm, h.cs.mul_left⟩
variable [MeasurableSpace E] [BorelSpace E] [FiniteDimensional ℝ E] {μ : Measure E}
lemma Tst.intl (h : Tst f) (k : LocallyIntegrable g μ)
    (z : ∀ x, f x = 0 → (∀ v, Dv v f x = 0) → g x = 0) : Integrable g μ :=
  (k.integrableOn_isCompact h.cs).integrable_of_forall_notMem_eq_zero fun x hx =>
    z x (image_eq_zero_of_notMem_tsupport hx) (Dv_zero hx)
lemma Tst.intc [IsLocallyFiniteMeasure μ] (h : Tst f) (k : Continuous g)
    (z : ∀ x, f x = 0 → (∀ v, Dv v f x = 0) → g x = 0) : Integrable g μ := h.intl k.locallyIntegrable z
lemma li_mul (k : LocallyIntegrable g μ) (h : Continuous f) : LocallyIntegrable (fun x => f x * g x) μ := by
  rw [locallyIntegrable_iff]
  --> ⊢ ∀ (k : Set E), IsCompact k → IntegrableOn (fun x => f x * g x) k μ
  exact fun K hK => (k.integrableOn_isCompact hK).continuousOn_mul h.continuousOn hK
lemma Tst.sq (h : Tst f) (k : LocallyIntegrable g μ) : Integrable (fun x => g x * f x ^ 2) μ := by
  refine h.intl ?_ (by intro x a _; /-> x : E;  a : f x = 0;  a✝ : ∀ (v : E), Dv v f x = 0  ⊢ g x * f x ^ 2 = 0 -/ simp [a])
  --> ⊢ LocallyIntegrable (fun x => g x * f x ^ 2) μ
  simpa [mul_comm] using li_mul k (h.sm.continuous.pow 2)
end Tst

def d3 (k : Fin 3) (f : Space → ℝ) (y : Space) := Dv (ek k) f y
def g3 (f : Space → ℝ) (y : Space) := ∑ k, d3 k f y ^ 2
lemma g3_nn (f y) : 0 ≤ g3 f y := by unfold g3; /-> ⊢ 0 ≤ ∑ k, d3 k f y ^ 2 -/ positivity
@[fun_prop] lemma d3_cont {f} (h : ContDiff ℝ (⊤ : ℕ∞) f) (k) : Continuous (d3 k f) := Dv_cont h _
@[fun_prop] lemma g3_cont {f} (h : ContDiff ℝ (⊤ : ℕ∞) f) : Continuous (g3 f) := by unfold g3; /-> ⊢ Continuous fun y => ∑ k, d3 k f y ^ 2 -/ fun_prop
lemma nsq (y : Space) : ‖y‖ ^ 2 = ∑ k, y k ^ 2 := by simp [EuclideanSpace.norm_sq_eq]
def q2 (a y : Space) : ℝ := ‖y - a‖ ^ 2
lemma q2_eq (a y) : q2 a y = ∑ k, (y k - a k) ^ 2 := by simp [q2, nsq]
lemma q2_nn (a y) : 0 ≤ q2 a y := sq_nonneg _
@[fun_prop] lemma q2_sm (a) : ContDiff ℝ (⊤ : ℕ∞) (q2 a) := (contDiff_id.sub contDiff_const).norm_sq ℝ
@[fun_prop] lemma q2_cont (a) : Continuous (q2 a) := (q2_sm a).continuous
lemma q2_d (a y k) : Dv (ek k) (q2 a) y = 2 * (y k - a k) := by
  have := ((hasFDerivAt_id (𝕜 := ℝ) y).sub_const a).norm_sq.fderiv
  --> this : fderiv ℝ (fun x => ‖id x - a‖ ^ 2) y = 2 • (innerSL ℝ) (id y - a) ∘SL ContinuousLinearMap.id ℝ Space
  unfold Dv q2
  --> ⊢ (fderiv ℝ (fun y => ‖y - a‖ ^ 2) y) (ek k) = 2 * (y.ofLp k - a.ofLp k)
  simp only [id] at this
  --> this : fderiv ℝ (fun x => ‖x - a‖ ^ 2) y = 2 • (innerSL ℝ) (y - a) ∘SL ContinuousLinearMap.id ℝ Space
  rw [this]; /-> ⊢ (2 • (innerSL ℝ) (y - a) ∘SL ContinuousLinearMap.id ℝ Space) (ek k) = 2 * (y.ofLp k - a.ofLp k) -/ simp [ek, EuclideanSpace.inner_single_right]

lemma ibp {n : Space → ℝ} (h : Tst n) (a : Space) :
    HI volume (fun y => 3 * n y + ∑ k, (y k - a k) * d3 k n y) 0 := by
  have hs := h.sm
  --> hs : ContDiff ℝ (↑⊤) n
  have hc := hs.continuous
  --> hc : Continuous n
  have : ∀ k, HI volume (fun y => n y + (y k - a k) * d3 k n y) 0 := by
    intro k
    --> k : Fin 3
    have d : ∀ y : Space, HasFDerivAt (fun y : Space => y k - a k) (EuclideanSpace.proj k : Space →L[ℝ] ℝ) y :=
      fun y => (EuclideanSpace.proj k : Space →L[ℝ] ℝ).hasFDerivAt.sub_const _
    have e : ∀ y, fderiv ℝ (fun y : Space => y k - a k) y (ek k) = 1 := fun y => by simp [(d y).fderiv, ek]
    have i1 : Integrable n := h.intc hc (by simp +contextual)
    have i2 : Integrable fun y : Space => (y k - a k) * d3 k n y := h.intc (by fun_prop) (by simp +contextual [d3])
    have := integral_mul_fderiv_eq_neg_fderiv_mul_of_integrable (μ := volume) (f := fun y : Space => y k - a k) (g := n) (v := ek k)
      (by simpa only [e, one_mul] using i1) i2 (h.intc (by fun_prop) (by simp +contextual))
      (fun y _ => (d y).differentiableAt) (fun y _ => smd hs y)
    --> this : ∫ (x : Space), (x.ofLp k - a.ofLp k) * (fderiv ℝ n x) (ek k) = -∫ (x : Space), (fderiv ℝ (fun y => y.ofLp k - a.ofLp k) x) (ek k) * n x
    refine ((hi i1).add (hi i2)).cv ?_
    --> ⊢ (∫ (x : Space), n x) + ∫ (x : Space), (x.ofLp k - a.ofLp k) * d3 k n x = 0
    simp only [e, one_mul] at this
    --> this : ∫ (x : Space), (x.ofLp k - a.ofLp k) * (fderiv ℝ n x) (ek k) = -∫ (x : Space), n x
    simp [d3, Dv, this]
  exact ((HI.sum univ this).cv (by simp)).cg fun y => by simp [sum_add_distrib]

lemma li_inv (a : Space) : LocallyIntegrable (fun y : Space => 1 / ‖y - a‖) := …  -- left out, as it's proved elsewhere

def ur (s : ℝ) (a y : Space) : ℝ := (√(q2 a y + s ^ 2))⁻¹
lemma ur_pos {s : ℝ} (h : 0 < s) (a y) : 0 < ur s a y := by have := q2_nn a y; unfold ur; /-> this : 0 ≤ q2 a y  ⊢ 0 < (√(q2 a y + s ^ 2))⁻¹ -/ positivity
lemma ur_sq {s : ℝ} (h : 0 < s) (a y) : ur s a y ^ 2 * (q2 a y + s ^ 2) = 1 := by
  have := q2_nn a y
  --> this : 0 ≤ q2 a y
  rw [ur, inv_pow, Real.sq_sqrt (by positivity)]; /-> ⊢ (q2 a y + s ^ 2)⁻¹ * (q2 a y + s ^ 2) = 1 -/ field_simp
lemma ur_sm {s : ℝ} (h : 0 < s) (a) : ContDiff ℝ (⊤ : ℕ∞) (ur s a) :=
  (((q2_sm a).add contDiff_const).sqrt fun y => by have := q2_nn a y; positivity).inv
    fun y => by have := q2_nn a y; /-> this : 0 ≤ q2 a y  ⊢ √(q2 a y + s ^ 2) ≠ 0 -/ positivity
lemma ur_d {s : ℝ} (h : 0 < s) (a y k) : Dv (ek k) (ur s a) y = -ur s a y ^ 3 * (y k - a k) := by
  have := q2_nn a y
  --> this : 0 ≤ q2 a y
  have := Dv_comp (smd (q2_sm a) y) ((((hasDerivAt_id' (q2 a y)).add_const (s ^ 2)).sqrt (by positivity)).fun_inv (by positivity)) (ek k)
  --> this : Dv (ek k) (fun x => (√(q2 a x + s ^ 2))⁻¹) y = -(1 / (2 * √(q2 a y + s ^ 2))) / √(q2 a y + s ^ 2) ^ 2 * Dv (ek k) (q2 a) y
  unfold ur
  --> ⊢ Dv (ek k) (fun y => (√(q2 a y + s ^ 2))⁻¹) y = -(√(q2 a y + s ^ 2))⁻¹ ^ 3 * (y.ofLp k - a.ofLp k)
  rw [this, q2_d]; /-> ⊢ -(1 / (2 * √(q2 a y + s ^ 2))) / √(q2 a y + s ^ 2) ^ 2 * (2 * (y.ofLp k - a.ofLp k)) = … -/ field_simp
lemma ur_le {s : ℝ} (h : 0 < s) (a y) : ur s a y * ‖y - a‖ ≤ 1 := by
  have := ur_sq h a y
  --> this : ur s a y ^ 2 * (q2 a y + s ^ 2) = 1
  apply le_of_sq_le_sq _ zero_le_one
  --> ⊢ (ur s a y * ‖y - a‖) ^ 2 ≤ 1 ^ 2
  unfold q2 at this; /-> this : ur s a y ^ 2 * (‖y - a‖ ^ 2 + s ^ 2) = 1 -/ nlinarith [sq_nonneg (ur s a y * s)]

lemma ibp_ur {n : Space → ℝ} (h : Tst n) (a : Space) {s : ℝ} (hs : 0 < s) :
    HI volume (fun y => (2 * ur s a y + s ^ 2 * ur s a y ^ 3) * n y + ur s a y * ∑ k, (y k - a k) * d3 k n y) 0 := by
  refine (ibp (h.mul (ur_sm hs a)) a).cg fun y => ?_
  --> y : Space  ⊢ 3 * (ur s a y * n y) + ∑ k, (y.ofLp k - a.ofLp k) * d3 k (fun x => ur s a x * n x) y = …
  have := ur_sq hs a y
  --> this : ur s a y ^ 2 * (q2 a y + s ^ 2) = 1
  simp only [d3, Dv_mul (smd (ur_sm hs a) y) (smd h.sm y), ur_d hs, q2_eq, Fin.sum_univ_three] at this ⊢
  --> this : ur s a y ^ 2 * ((y.ofLp 0 - a.ofLp 0) ^ 2 + (y.ofLp 1 - a.ofLp 1) ^ 2 + (y.ofLp 2 - a.ofLp 2) ^ 2 + s ^ 2) = 1
  --> ⊢ (long)
  linear_combination (-n y * ur s a y) * this

lemma hardy {n B : Space → ℝ} (h : Tst n) (n0 : ∀ y, 0 ≤ n y) (a : Space) {s : ℝ} (hs : 0 < s)
    (B0 : ∀ y, 0 ≤ B y) (hB : ∀ y, -∑ k, (y k - a k) * d3 k n y ≤ ‖y - a‖ * B y) {I : ℝ}
    (hI : HI volume (fun y => (ur s a y + s ^ 2 * ur s a y ^ 3 / 2) * n y + s ^ 2 * ur s a y ^ 2 / 2 * B y) I) :
    ∫ y, 1 / ‖y - a‖ * n y ≤ I := by
  have it : ∀ t, 0 < t → Integrable fun y => ur t a y * n y := fun t ht =>
    h.intc ((ur_sm ht a).continuous.mul h.sm.continuous) (by simp +contextual)
  have lim : Tendsto (fun t => ∫ y, ur t a y * n y) (𝓝[>] 0) (𝓝 (∫ y, 1 / ‖y - a‖ * n y)) := by
    have ne : ∀ᵐ y : Space, 0 < ‖y - a‖ := by
      filter_upwards [Measure.ae_ne volume a] with y hy using norm_pos_iff.2 (sub_ne_zero.2 hy)
    apply tendsto_integral_filter_of_dominated_convergence (fun y => n y * (1 / ‖y - a‖))
    --> ⊢ ∀ᶠ (n_1 : ℝ) in 𝓝[>] 0, AEStronglyMeasurable (fun a_1 => ur n_1 a a_1 * n a_1) volume
    · filter_upwards [self_mem_nhdsWithin] with t ht using (it t ht).1
    --> ⊢ ∀ᶠ (n_1 : ℝ) in 𝓝[>] 0, ∀ᵐ (a_1 : Space), ‖ur n_1 a a_1 * n a_1‖ ≤ n a_1 * (1 / ‖a_1 - a‖)
    · filter_upwards [self_mem_nhdsWithin] with t ht
      --> t : ℝ;  ht : t ∈ Set.Ioi 0  ⊢ ∀ᵐ (a_1 : Space), ‖ur t a a_1 * n a_1‖ ≤ n a_1 * (1 / ‖a_1 - a‖)
      filter_upwards [ne] with y hy
      --> y : Space;  hy : 0 < ‖y - a‖  ⊢ ‖ur t a y * n y‖ ≤ n y * (1 / ‖y - a‖)
      rw [Real.norm_of_nonneg (mul_nonneg (ur_pos ht a y).le (n0 y)), mul_comm]
      --> ⊢ n y * ur t a y ≤ n y * (1 / ‖y - a‖)
      exact mul_le_mul_of_nonneg_left ((le_div_iff₀ hy).2 (ur_le ht a y)) (n0 y)
    --> ⊢ Integrable (fun y => n y * (1 / ‖y - a‖)) volume
    · exact h.intl (li_mul (li_inv a) h.sm.continuous) (by simp +contextual)
    --> ⊢ ∀ᵐ (a_1 : Space), Tendsto (fun n_1 => ur n_1 a a_1 * n a_1) (𝓝[>] 0) (𝓝 (1 / ‖a_1 - a‖ * n a_1))
    · filter_upwards [ne] with y hy
      --> y : Space;  hy : 0 < ‖y - a‖
      --> ⊢ Tendsto (fun n_1 => ur n_1 a y * n y) (𝓝[>] 0) (𝓝 (1 / ‖y - a‖ * n y))
      have : ContinuousAt (fun t => ur t a y) 0 := ContinuousAt.inv₀ (by fun_prop) (by unfold q2; /-> ⊢ √(‖y - a‖ ^ 2 + 0 ^ 2) ≠ 0 -/ positivity)
      simpa [ur, q2] using (this.tendsto.mono_left (nhdsWithin_le_nhds (s := Set.Ioi 0))).mul_const (n y)
  apply le_of_tendsto lim
  --> ⊢ ∀ᶠ (c : ℝ) in 𝓝[>] 0, ∫ (y : Space), ur c a y * n y ≤ I
  filter_upwards [Ioo_mem_nhdsGT hs] with t ⟨ht, ts⟩
  --> t : ℝ;  ht : 0 < t;  ts : t < s  ⊢ ∫ (y : Space), ur t a y * n y ≤ I
  have := (hi (it t ht)).le (hI.add (((ibp_ur h a ht).sub (ibp_ur h a hs)).mul (1 / 2))) fun y => by
    --> y : Space
    --> ⊢ ur t a y * n y ≤ (ur s a y + s ^ 2 * ur s a y ^ 3 / 2) * n y + s ^ 2 * ur s a y ^ 2 / 2 * B y + 1 / 2 * ((2 * ur t a y + t ^ 2 * ur t a y ^ 3) * n y + ur t a y * ∑ k, (y.ofLp k - a.ofLp k) * d3 k n y - ((2 * ur s a y + s ^ 2 * ur s a y ^ 3) * n y + ur s a y * ∑ k, (y.ofLp k - a.ofLp k) * d3 k n y))
    have p := ur_pos ht a y
    --> p : 0 < ur t a y
    have p' := ur_pos hs a y
    --> p' : 0 < ur s a y
    have q := q2_nn a y
    --> q : 0 ≤ q2 a y
    have m : 0 ≤ ur t a y - ur s a y := by rw [sub_nonneg]; unfold ur; /-> ⊢ (√(q2 a y + s ^ 2))⁻¹ ≤ (√(q2 a y + t ^ 2))⁻¹ -/ gcongr
    have h1 := mul_le_mul_of_nonneg_left (hB y) m
    --> h1 : (ur t a y - ur s a y) * -∑ k, (y.ofLp k - a.ofLp k) * d3 k n y ≤ (ur t a y - ur s a y) * (‖y - a‖ * B y)
    have h2 : (ur t a y - ur s a y) * ‖y - a‖ ≤ s ^ 2 * ur s a y ^ 2 := by
      have := ur_sq hs a y
      --> this : ur s a y ^ 2 * (q2 a y + s ^ 2) = 1
      unfold q2 at this
      --> this : ur s a y ^ 2 * (‖y - a‖ ^ 2 + s ^ 2) = 1
      nlinarith [ur_le ht a y, mul_le_mul_of_nonneg_left (ur_le hs a y) (mul_nonneg p'.le (norm_nonneg (y - a)))]
    have h3 : 0 ≤ t ^ 2 * ur t a y ^ 3 * n y := by have := n0 y; /-> this : 0 ≤ n y -/ positivity
    linarith [mul_le_mul_of_nonneg_right h2 (B0 y)]
  --> this : ∫ (x : Space), ur t a x * n x ∂volume ≤ I + 1 / 2 * (0 - 0)
  simpa using this

lemma cs3 (a y : Space) (u : Fin 3 → ℝ) {B : ℝ} (B0 : 0 ≤ B) (h : ∑ k, u k ^ 2 ≤ B ^ 2) :
    -∑ k, (y k - a k) * u k ≤ ‖y - a‖ * B := by
  apply le_of_sq_le_sq _ (by positivity)
  --> ⊢ (-∑ k, (y.ofLp k - a.ofLp k) * u k) ^ 2 ≤ (‖y - a‖ * B) ^ 2
  rw [neg_sq, mul_pow]
  --> ⊢ (∑ k, (y.ofLp k - a.ofLp k) * u k) ^ 2 ≤ ‖y - a‖ ^ 2 * B ^ 2
  refine (sum_mul_sq_le_sq_mul_sq _ _ _).trans ?_
  --> ⊢ (∑ i, (y.ofLp i - a.ofLp i) ^ 2) * ∑ i, u i ^ 2 ≤ ‖y - a‖ ^ 2 * B ^ 2
  rw [← q2_eq, q2]; /-> ⊢ ‖y - a‖ ^ 2 * ∑ i, u i ^ 2 ≤ ‖y - a‖ ^ 2 * B ^ 2 -/ gcongr

/-- regularised Coulomb form -/
def hA (s L u : ℝ) := u + s ^ 2 * u ^ 3 / 2 + s ^ 2 * u ^ 2 * (2 / 5 + L / 2)
lemma hardy2 {f w : Space → ℝ} (h : Tst f) (hw : ContDiff ℝ (⊤ : ℕ∞) w) (w0 : ∀ y, 0 ≤ w y) {L : ℝ} (L0 : 0 ≤ L)
    (hL : ∀ y, g3 w y ≤ (L * w y) ^ 2) (a : Space) {s : ℝ} (hs : 0 < s) :
    ∃ I, 0 ≤ I ∧ HI volume (fun y => w y * ((hA s L (ur s a y) - 1 / ‖y - a‖) * f y ^ 2 + 5 / 8 * s ^ 2 * ur s a y ^ 2 * g3 f y)) I := by
  have c1 := (ur_sm hs a).continuous
  --> c1 : Continuous (ur s a)
  have c2 := hw.continuous
  --> c2 : Continuous w
  have c3 := h.sm
  --> c3 : ContDiff ℝ (↑⊤) f
  have c4 := c3.continuous
  --> c4 : Continuous f
  have i1 : Integrable fun y => w y * (hA s L (ur s a y) * f y ^ 2 + 5 / 8 * s ^ 2 * ur s a y ^ 2 * g3 f y) :=
    h.intc (by unfold hA; fun_prop) (by simp +contextual [g3, d3])
  have i2 := (hi (h.sq (li_mul (li_inv a) c2))).cg (g := fun y => 1 / ‖y - a‖ * (w y * (f y * f y))) fun y => by ring
  --> i2 : HI volume (fun y => 1 / ‖y - a‖ * (w y * (f y * f y))) (∫ (x : Space), w x * (1 / ‖x - a‖) * f x ^ 2 ∂volume)
  have := hardy ((h.mul c3).mul hw) (B := fun y => w y * ((4 / 5 + L) * f y ^ 2 + 5 / 4 * g3 f y))
    (fun y => mul_nonneg (w0 y) (mul_self_nonneg _)) a hs (fun y => by have := w0 y; have := g3_nn f y; /-> y : Space;  this✝ : 0 ≤ w y;  this : 0 ≤ g3 f y  ⊢ 0 ≤ w y * ((4 / 5 + L) * f y ^ 2 + 5 / 4 * g3 f y) -/ positivity)
    (fun y => by
      --> y : Space
      --> ⊢ -∑ k, (y.ofLp k - a.ofLp k) * d3 k (fun x => w x * (f x * f x)) y ≤ ‖y - a‖ * (w y * ((4 / 5 + L) * f y ^ 2 + 5 / 4 * g3 f y))
      have g := g3_nn f y
      --> g : 0 ≤ g3 f y
      have a1 := cs3 a y _ (mul_nonneg L0 (w0 y)) (hL y)
      --> a1 : -∑ k, (y.ofLp k - a.ofLp k) * d3 k w y ≤ ‖y - a‖ * (L * w y)
      have a2 := cs3 a y (fun k => 2 * f y * d3 k f y) (B := 4 / 5 * f y ^ 2 + 5 / 4 * g3 f y) (by positivity) (by
        --> ⊢ ∑ k, (2 * f y * d3 k f y) ^ 2 ≤ (4 / 5 * f y ^ 2 + 5 / 4 * g3 f y) ^ 2
        simp only [mul_pow, ← mul_sum]; rw [← g3]; /-> ⊢ 2 ^ 2 * f y ^ 2 * g3 f y ≤ (4 / 5 * f y ^ 2 + 5 / 4 * g3 f y) ^ 2 -/ nlinarith [sq_nonneg (4 / 5 * f y ^ 2 - 5 / 4 * g3 f y)])
      --> a2 : -∑ k, (y.ofLp k - a.ofLp k) * (2 * f y * d3 k f y) ≤ ‖y - a‖ * (4 / 5 * f y ^ 2 + 5 / 4 * g3 f y)
      simp only [d3, Dv_mul (smd hw y) (smd (c3.mul c3) y), Dv_mul (smd c3 y) (smd c3 y), Fin.sum_univ_three] at a1 a2 ⊢
      --> a1 : -((y.ofLp 0 - a.ofLp 0) * Dv (ek 0) w y + (y.ofLp 1 - a.ofLp 1) * Dv (ek 1) w y + (y.ofLp 2 - a.ofLp 2) * Dv (ek 2) w y) ≤ ‖y - a‖ * (L * w y)
      --> a2 : -((y.ofLp 0 - a.ofLp 0) * (2 * f y * Dv (ek 0) f y) + (y.ofLp 1 - a.ofLp 1) * (2 * f y * Dv (ek 1) f y) + (y.ofLp 2 - a.ofLp 2) * (2 * f y * Dv (ek 2) f y)) ≤ …
      --> ⊢ -((y.ofLp 0 - a.ofLp 0) * (w y * (f y * Dv (ek 0) f y + f y * Dv (ek 0) f y) + f y * f y * Dv (ek 0) w y) + (y.ofLp 1 - a.ofLp 1) * (w y * (f y * Dv (ek 1) f y + f y * Dv (ek 1) f y) + f y * f y * Dv (ek 1) w y) + (y.ofLp 2 - a.ofLp 2) * (w y * (f y * Dv (ek 2) f y + f y * Dv (ek 2) f y) + f y * f y * Dv (ek 2) w y)) ≤ …
      linarith [mul_le_mul_of_nonneg_left a1 (sq_nonneg (f y)), mul_le_mul_of_nonneg_left a2 (w0 y)])
    ((hi i1).cg fun y => by unfold hA; /-> y : Space  ⊢ w y * ((ur s a y + s ^ 2 * ur s a y ^ 3 / 2 + s ^ 2 * ur s a y ^ 2 * (2 / 5 + L / 2)) * f y ^ 2 + …) = (ur s a y + s ^ 2 * ur s a y ^ 3 / 2) * (w y * (f y * f y)) + s ^ 2 * ur s a y ^ 2 / 2 * (w y * ((4 / 5 + L) * f y ^ 2 + 5 / 4 * g3 f y)) -/ ring)
  --> this : ∫ (y : Space), 1 / ‖y - a‖ * (w y * (f y * f y)) ≤ ∫ (x : Space), w x * (hA s L (ur s a x) * f x ^ 2 + 5 / 8 * s ^ 2 * ur s a x ^ 2 * g3 f x)
  rw [i2.e] at this
  --> this : ∫ (x : Space), w x * (1 / ‖x - a‖) * f x ^ 2 ∂volume ≤ …
  exact ⟨_, sub_nonneg.2 this, ((hi i1).sub i2).cg fun y => by ring⟩

variable {N : ℕ}
instance : (volume : Measure (Cfg N)).IsAddHaarMeasure := Measure.pi.isAddHaarMeasure _

lemma li_ev {V : Space → ℝ} (h : LocallyIntegrable V) (i : Fin N) : LocallyIntegrable fun x : Cfg N => V (x i) := …  -- left out, as it's proved elsewhere

lemma li_pair (i j : Fin N) : LocallyIntegrable fun x : Cfg N => 1 / ‖x i - x j‖ := …  -- left out, as it's proved elsewhere

def ins (i : Fin (N + 1)) (y : Space) (x : Cfg N) : Cfg (N + 1) := i.insertNth y x
@[simp] lemma ins_same (i : Fin (N + 1)) (y x) : ins i y x i = y := by simp [ins]
@[simp] lemma ins_ab (i : Fin (N + 1)) (y x j) : ins i y x (i.succAbove j) = x j := by simp [ins]
lemma ins_ext (i : Fin (N + 1)) {a b : Cfg (N + 1)} (h : a i = b i) (k : ∀ j, a (i.succAbove j) = b (i.succAbove j)) : a = b :=
  funext ((Fin.forall_iff_succAbove i).2 ⟨h, k⟩)
lemma HI.ins {F : Cfg (N + 1) → ℝ} {a} (h : HI volume F a) (i) :
    HI (volume.prod volume) (fun p : Space × Cfg N => F (ins i p.1 p.2)) a := by
  have m := (volume_preserving_piFinSuccAbove (fun _ : Fin (N + 1) => Space) i).symm
  --> m : MeasurePreserving (⇑(MeasurableEquiv.piFinSuccAbove (fun x => Space) i).symm) volume volume
  exact ⟨(m.integrable_comp_emb (MeasurableEquiv.measurableEmbedding _)).2 h.i, (m.integral_comp' F).trans h.e⟩
lemma HI.s1 {F : Cfg (N + 1) → ℝ} {a} (h : HI volume F a) (i) : HI volume (fun x => ∫ y, F (Q.ins i y x)) a :=
  ⟨(h.ins i).i.integral_prod_right, (integral_prod_symm _ (h.ins i).i).symm.trans (h.ins i).e⟩
lemma HI.s2 {F : Cfg (N + 1) → ℝ} {a} (h : HI volume F a) (i) : HI volume (fun y => ∫ x, F (Q.ins i y x)) a :=
  ⟨(h.ins i).i.integral_prod_left, (integral_prod _ (h.ins i).i).symm.trans (h.ins i).e⟩

def D (i : Fin N) (k : Fin 3) (ψ : Cfg N → ℝ) (x : Cfg N) := Dv (Pi.single i (ek k)) ψ x
def G (i : Fin N) (ψ : Cfg N → ℝ) (x : Cfg N) := ∑ k, D i k ψ x ^ 2
def GG (ψ : Cfg N → ℝ) (x : Cfg N) := ∑ i, G i ψ x
lemma GG_nn (ψ : Cfg N → ℝ) (x) : 0 ≤ GG ψ x := by unfold GG G; /-> ⊢ 0 ≤ ∑ i, ∑ k, D i k ψ x ^ 2 -/ positivity
@[fun_prop] lemma D_cont {f : Cfg N → ℝ} (h : ContDiff ℝ (⊤ : ℕ∞) f) (i k) : Continuous (D i k f) := Dv_cont h _
@[fun_prop] lemma G_cont {f : Cfg N → ℝ} (h : ContDiff ℝ (⊤ : ℕ∞) f) (i) : Continuous (G i f) := by unfold G; /-> ⊢ Continuous fun x => ∑ k, D i k f x ^ 2 -/ fun_prop
@[fun_prop] lemma GG_cont {f : Cfg N → ℝ} (h : ContDiff ℝ (⊤ : ℕ∞) f) : Continuous (GG f) := by unfold GG; /-> ⊢ Continuous fun x => ∑ i, G i f x -/ fun_prop

lemma ins_sm (i : Fin (N + 1)) : ContDiff ℝ (⊤ : ℕ∞) fun p : Space × Cfg N => ins i p.1 p.2 := by
  rw [contDiff_pi, Fin.forall_iff_succAbove i]
  simp only [ins_same, ins_ab]
  exact ⟨by fun_prop, fun j => by fun_prop⟩
lemma Tst.s1 {ψ : Cfg (N + 1) → ℝ} (h : Tst ψ) (i x) : Tst fun y => ψ (ins i y x) :=
  ⟨h.sm.comp ((ins_sm i).comp (contDiff_id.prodMk contDiff_const)),
    HasCompactSupport.of_support_subset_isCompact (h.cs.image (continuous_apply i))
      fun y hy => ⟨_, subset_tsupport _ hy, by simp⟩⟩
lemma Tst.s2 {ψ : Cfg (N + 1) → ℝ} (h : Tst ψ) (i y) : Tst fun x => ψ (ins i y x) :=
  ⟨h.sm.comp ((ins_sm i).comp (contDiff_const.prodMk contDiff_id)),
    HasCompactSupport.of_support_subset_isCompact (h.cs.image (f := fun x j => x (i.succAbove j)) (by fun_prop))
      fun y hy => ⟨_, subset_tsupport _ hy, by simp⟩⟩
lemma D_s1 {ψ : Cfg (N + 1) → ℝ} (h : Tst ψ) (i x y k) : d3 k (fun y => ψ (ins i y x)) y = D i k ψ (ins i y x) :=
  Dv_eq (h.s1 i x).sm h.sm fun t => congrArg ψ (ins_ext i (by simp) (by simp))
lemma G_s1 {ψ : Cfg (N + 1) → ℝ} (h : Tst ψ) (i x y) : g3 (fun y => ψ (ins i y x)) y = G i ψ (ins i y x) := by
  simp only [g3, G, D_s1 h]
lemma D_s2 {ψ : Cfg (N + 1) → ℝ} (h : Tst ψ) (i x y j k) : D j k (fun x => ψ (ins i y x)) x = D (i.succAbove j) k ψ (ins i y x) :=
  Dv_eq (h.s2 i y).sm h.sm fun t => congrArg ψ (ins_ext i (by simp) (by simp [Pi.single_apply]))

def ax (z : ℝ) : Space := !₂[0, 0, z]
def vn (y : Space) : ℝ := 4 / 9 * (1 / ‖y - ax 2.266‖) + 3 / 9 * (1 / ‖y - ax (-2.683)‖) +
  1 / 9 * (1 / ‖y - ax (-5.932)‖) + 1 / 9 * (1 / ‖y - ax 4.916‖)
lemma vn_nn (y) : 0 ≤ vn y := by unfold vn; /-> ⊢ 0 ≤ 4 / 9 * (1 / ‖y - ax 2.266‖) + 3 / 9 * (1 / ‖y - ax (-2.683)‖) + 1 / 9 * (1 / ‖y - ax (-5.932)‖) + 1 / 9 * (1 / ‖y - ax 4.916‖) -/ positivity
lemma li_vn : LocallyIntegrable vn :=
  (((li_mul (li_inv _) continuous_const).add (li_mul (li_inv _) continuous_const)).add
    (li_mul (li_inv _) continuous_const)).add (li_mul (li_inv _) continuous_const)
def rep (i : Fin N) (x : Cfg N) : ℝ := ∑ j, 1 / ‖x i - x j‖
lemma rep_nn (i : Fin N) (x) : 0 ≤ rep i x := by unfold rep; positivity
lemma li_rep (i : Fin N) : LocallyIntegrable (rep i) := locallyIntegrable_finsetSum _ fun j _ => li_pair i j
def pot (Z : ℝ) (x : Cfg N) : ℝ := ∑ i, (1 / 2 * rep i x - Z * vn (x i))
lemma li_pot (Z) : LocallyIntegrable (pot (N := N) Z) := locallyIntegrable_finsetSum _ fun i _ =>
  (li_mul (li_rep i) continuous_const).sub (li_mul (li_ev li_vn i) continuous_const)
def ed (Z : ℝ) (ψ : Cfg N → ℝ) (x : Cfg N) : ℝ := GG ψ x / 2 + pot Z x * ψ x ^ 2
def En (Z : ℝ) (ψ : Cfg N → ℝ) : ℝ := ∫ x, ed Z ψ x
def Nm (ψ : Cfg N → ℝ) : ℝ := ∫ x, ψ x ^ 2
lemma Nm_nn (ψ : Cfg N → ℝ) : 0 ≤ Nm ψ := integral_nonneg fun _ => sq_nonneg _
variable {ψ : Cfg N → ℝ} {Z : ℝ}
lemma Tst.wed (h : Tst ψ) (Z) {F : Cfg N → ℝ} (hF : Continuous F) : Integrable fun x => F x * ed Z ψ x :=
  h.intl (li_mul (((GG_cont h.sm).div_const 2).locallyIntegrable.add (h.sq (li_pot Z)).locallyIntegrable) hF)
    (by simp +contextual [ed, GG, G, D])
lemma Tst.en (h : Tst ψ) (Z) : HI volume (ed Z ψ) (En Z ψ) := hi (by simpa using h.wed Z (continuous_const (y := 1)))
lemma Tst.nm (h : Tst ψ) : HI volume (fun x => ψ x ^ 2) (Nm ψ) := hi (by simpa using h.sq (μ := volume) (locallyIntegrable_const 1))
def Anti (sp : Fin N → Prop) (ψ : Cfg N → ℝ) : Prop :=
  ∀ i j, i ≠ j → (sp i ↔ sp j) → ∀ x, ψ (x ∘ Equiv.swap i j) = -ψ x
def Sy (F : Cfg N → ℝ) : Prop := ∀ (σ : Equiv.Perm (Fin N)) x, F (x ∘ σ) = F x
lemma Anti.mul {sp} (h : Anti sp ψ) {F} (k : Sy F) (u : ℝ → ℝ) : Anti sp fun x => u (F x) * ψ x := by
  intro i j a b x; simp only [k _ x, h i j a b x]; /-> i j : Fin N;  a : i ≠ j;  b : sp i ↔ sp j;  x : Fin N → Space  ⊢ u (F x) * -ψ x = -(u (F x) * ψ x) -/ ring
/-- `E` is a lower bound of the energy -/
def LB (Z : ℝ) (sp : Fin N → Prop) (E : ℝ) : Prop := ∀ ψ, Tst ψ → Anti sp ψ → E * Nm ψ ≤ En Z ψ

def cr (F ψ : Cfg N → ℝ) (x : Cfg N) := ∑ i, ∑ k, D i k F x * D i k ψ x
lemma ed_mul {F : Cfg N → ℝ} (h : Sm ψ) (hF : Sm F) {u : ℝ → ℝ} {d : ℝ} {x} (hu : HasDerivAt u d (F x)) (Z) :
    ed Z (fun x => u (F x) * ψ x) x = u (F x) ^ 2 * ed Z ψ x + u (F x) * d * ψ x * cr F ψ x + d ^ 2 / 2 * GG F x * ψ x ^ 2 := by
  have : GG (fun x => u (F x) * ψ x) x = u (F x) ^ 2 * GG ψ x + 2 * u (F x) * d * ψ x * cr F ψ x + d ^ 2 * ψ x ^ 2 * GG F x := by
    simp only [GG, G, D, cr, mul_sum, ← sum_add_distrib,
      Dv_mul (f := fun x => u (F x)) (hu.differentiableAt.comp x (smd hF x)) (smd h x), Dv_comp (smd hF x) hu]
    --> ⊢ ∑ i, ∑ x_1, (u (F x) * Dv (Pi.single i (ek x_1)) ψ x + ψ x * (d * Dv (Pi.single i (ek x_1)) F x)) ^ 2 = ∑ x_1, ∑ x_2, (u (F x) ^ 2 * Dv (Pi.single x_1 (ek x_2)) ψ x ^ 2 + 2 * u (F x) * d * ψ x * (Dv (Pi.single x_1 (ek x_2)) F x * Dv (Pi.single x_1 (ek x_2)) ψ x) + d ^ 2 * ψ x ^ 2 * Dv (Pi.single x_1 (ek x_2)) F x ^ 2)
    exact sum_congr rfl fun _ _ => sum_congr rfl fun _ _ => by ring
  simp only [ed, this]; /-> ⊢ (u (F x) ^ 2 * GG ψ x + 2 * u (F x) * d * ψ x * cr F ψ x + d ^ 2 * ψ x ^ 2 * GG F x) / 2 + pot Z x * (u (F x) * ψ x) ^ 2 = u (F x) ^ 2 * (GG ψ x / 2 + pot Z x * ψ x ^ 2) + u (F x) * d * ψ x * cr F ψ x + d ^ 2 / 2 * GG F x * ψ x ^ 2 -/ ring

lemma LB_ex (hZ : 0 ≤ Z) (sp : Fin (N + 1) → Prop) : ∃ E, LB Z sp E := by
  have h1 : ∀ f, Tst f → ∀ a, ∃ I, 0 ≤ I ∧ HI volume (fun y => g3 f y / 2 + (Z ^ 2 + 2 * Z - Z * (1 / ‖y - a‖)) * f y ^ 2) I := by
    intro f h a
    --> f : Space → ℝ;  h : Tst f;  a : Space
    have c3 := h.sm
    --> c3 : ContDiff ℝ (↑⊤) f
    have c4 := c3.continuous
    --> c4 : Continuous f
    have c1 := (ur_sm one_pos a).continuous
    --> c1 : Continuous (ur 1 a)
    have i1 : Integrable fun y => g3 f y / 2 + (Z ^ 2 + 2 * Z) * f y ^ 2 := h.intc (by fun_prop) (by simp +contextual [g3, d3])
    have i2 := ((hi (h.sq (li_inv a))).mul Z).cg (g := fun y => 1 / ‖y - a‖ * (Z * (f y * f y))) fun y => by ring
    --> i2 : HI volume (fun y => 1 / ‖y - a‖ * (Z * (f y * f y))) (Z * ∫ (x : Space), 1 / ‖x - a‖ * f x ^ 2 ∂volume)
    have i3 : Integrable fun y => (ur 1 a y + 1 ^ 2 * ur 1 a y ^ 3 / 2) * (Z * (f y * f y)) + 1 ^ 2 * ur 1 a y ^ 2 / 2 * (g3 f y + Z ^ 2 * f y ^ 2) :=
      h.intc (by fun_prop) (by simp +contextual [g3, d3])
    have := hardy ((h.mul c3).mul (contDiff_const (c := Z))) (B := fun y => g3 f y + Z ^ 2 * f y ^ 2)
      (fun y => mul_nonneg hZ (mul_self_nonneg _)) a one_pos (fun y => by have := g3_nn f y; /-> y : Space;  this : 0 ≤ g3 f y  ⊢ 0 ≤ g3 f y + Z ^ 2 * f y ^ 2 -/ positivity)
      (fun y => cs3 a y _ (by have := g3_nn f y; positivity) (by
        --> y : Space  ⊢ ∑ k, d3 k (fun x => Z * (f x * f x)) y ^ 2 ≤ (g3 f y + Z ^ 2 * f y ^ 2) ^ 2
        have := sq_nonneg (g3 f y - Z ^ 2 * f y ^ 2)
        --> this : 0 ≤ (g3 f y - Z ^ 2 * f y ^ 2) ^ 2
        simp only [g3, d3, Dv_mul (differentiableAt_const Z) (smd (c3.mul c3) y), Dv_mul (smd c3 y) (smd c3 y), Dv_const, Fin.sum_univ_three] at this ⊢
        --> this : 0 ≤ (Dv (ek 0) f y ^ 2 + Dv (ek 1) f y ^ 2 + Dv (ek 2) f y ^ 2 - Z ^ 2 * f y ^ 2) ^ 2
        --> ⊢ (Z * (f y * Dv (ek 0) f y + f y * Dv (ek 0) f y) + f y * f y * 0) ^ 2 + (Z * (f y * Dv (ek 1) f y + f y * Dv (ek 1) f y) + f y * f y * 0) ^ 2 + (Z * (f y * Dv (ek 2) f y + f y * Dv (ek 2) f y) + f y * f y * 0) ^ 2 ≤ (Dv (ek 0) f y ^ 2 + Dv (ek 1) f y ^ 2 + Dv (ek 2) f y ^ 2 + Z ^ 2 * f y ^ 2) ^ 2
        linarith)) (hi i3)
    --> this : ∫ (y : Space), 1 / ‖y - a‖ * (Z * (f y * f y)) ≤ ∫ (x : Space), (ur 1 a x + 1 ^ 2 * ur 1 a x ^ 3 / 2) * (Z * (f x * f x)) + 1 ^ 2 * ur 1 a x ^ 2 / 2 * (g3 f x + Z ^ 2 * f x ^ 2)
    rw [i2.e] at this
    --> this : Z * ∫ (x : Space), 1 / ‖x - a‖ * f x ^ 2 ∂volume ≤ …
    refine ⟨_, sub_nonneg.2 (this.trans ((hi i3).le (hi i1) fun y => ?_)), ((hi i1).sub i2).cg fun y => by ring⟩
    --> y : Space
    --> ⊢ (ur 1 a y + 1 ^ 2 * ur 1 a y ^ 3 / 2) * (Z * (f y * f y)) + 1 ^ 2 * ur 1 a y ^ 2 / 2 * (g3 f y + Z ^ 2 * f y ^ 2) ≤ g3 f y / 2 + (Z ^ 2 + 2 * Z) * f y ^ 2
    have p := ur_pos one_pos a y
    --> p : 0 < ur 1 a y
    have u : ur 1 a y ≤ 1 := le_of_sq_le_sq (by nlinarith [ur_sq one_pos a y, mul_nonneg (sq_nonneg (ur 1 a y)) (q2_nn a y)]) zero_le_one
    have g := g3_nn f y
    --> g : 0 ≤ g3 f y
    rw [← sq]
    --> ⊢ … * (Z * f y ^ 2) + … ≤ …
    calc _ ≤ (1 + 1 ^ 2 * 1 ^ 3 / 2) * (Z * f y ^ 2) + 1 ^ 2 * 1 ^ 2 / 2 * (g3 f y + Z ^ 2 * f y ^ 2) := by gcongr
      _ ≤ _ := by nlinarith [mul_nonneg hZ (sq_nonneg (f y)), sq_nonneg (Z * f y)]
  have h2 : ∀ f, Tst f → 0 ≤ ∫ y, g3 f y / 2 + (Z ^ 2 + 2 * Z - Z * vn y) * f y ^ 2 := by
    intro f h
    --> f : Space → ℝ;  h : Tst f
    choose I p q using h1 f h
    --> I : Space → ℝ;  p : ∀ (a : Space), 0 ≤ I a
    --> q : ∀ (a : Space), HI volume (fun y => g3 f y / 2 + (Z ^ 2 + 2 * Z - Z * (1 / ‖y - a‖)) * f y ^ 2) (I a)
    rw [(((((q (ax 2.266)).mul (4 / 9)).add ((q (ax (-2.683))).mul (3 / 9))).add ((q (ax (-5.932))).mul (1 / 9))).add
      ((q (ax 4.916)).mul (1 / 9)) |>.cg (g := fun y => g3 f y / 2 + (Z ^ 2 + 2 * Z - Z * vn y) * f y ^ 2) fun y => by unfold vn; ring).e]
    --> ⊢ 0 ≤ 4 / 9 * I (ax 2.266) + 3 / 9 * I (ax (-2.683)) + 1 / 9 * I (ax (-5.932)) + 1 / 9 * I (ax 4.916)
    linarith [p (ax 2.266), p (ax (-2.683)), p (ax (-5.932)), p (ax 4.916)]
  refine ⟨-∑ i : Fin (N + 1), (Z ^ 2 + 2 * Z), fun ψ h _ => ?_⟩
  --> ψ : Cfg (N + 1) → ℝ;  h : Tst ψ;  x✝ : Anti sp ψ  ⊢ (-∑ i, (Z ^ 2 + 2 * Z)) * Nm ψ ≤ En Z ψ
  have k : ∀ i, Integrable fun x => G i ψ x / 2 + (Z ^ 2 + 2 * Z - Z * vn (x i)) * ψ x ^ 2 := fun i =>
    (h.intc ((G_cont h.sm i).div_const 2) (by simp +contextual [G, D])).add
      (h.sq ((locallyIntegrable_const _).sub (li_mul (li_ev li_vn i) continuous_const)))
  rw [← sub_nonneg]
  --> ⊢ 0 ≤ En Z ψ - (-∑ i, (Z ^ 2 + 2 * Z)) * Nm ψ
  refine le_trans (sum_nonneg fun i _ => ((hi (k i)).s1 i).nn fun x => ?_)
    ((HI.sum univ fun i => hi (k i)).le ((h.en Z).sub (h.nm.mul _)) fun x => ?_)
  --> i : Fin (N + 1);  x✝ : i ∈ univ;  x : Cfg N
  --> ⊢ 0 ≤ ∫ (y : Space), G i ψ (ins i y x) / 2 + (Z ^ 2 + 2 * Z - Z * vn (ins i y x i)) * ψ (ins i y x) ^ 2
  · simpa only [G_s1 h, ins_same] using h2 _ (h.s1 i x)
  --> x : Cfg (N + 1)
  --> ⊢ ∑ i, (G i ψ x / 2 + (Z ^ 2 + 2 * Z - Z * vn (x i)) * ψ x ^ 2) ≤ ed Z ψ x - (-∑ i, (Z ^ 2 + 2 * Z)) * ψ x ^ 2
  · simp only [ed, GG, pot, neg_mul, sub_neg_eq_add, sum_mul, sum_div, ← sum_add_distrib]
    --> ⊢ … ≤ ∑ x_1, (G x_1 ψ x / 2 + (1 / 2 * rep x_1 x - Z * vn (x x_1)) * ψ x ^ 2 + (Z ^ 2 + 2 * Z) * ψ x ^ 2)
    exact sum_le_sum fun i _ => by nlinarith [mul_nonneg (rep_nn i x) (sq_nonneg (ψ x))]

lemma energy_eq (h : Tst ψ) (up : ℕ) :
    (molecule N up (scaled Z)).energy ψ = En Z ψ + nuclearRepulsion (scaled Z) * Nm ψ := by
  refine (((h.en Z).add (h.nm.mul _)).cg fun x => ?_).e
  --> x : Cfg N
  --> ⊢ ed Z ψ x + nuclearRepulsion (scaled Z) * ψ x ^ 2 = kinetic (molecule N up (scaled Z)).mass ψ x + (molecule N up (scaled Z)).potential x * ψ x ^ 2
  have k : kinetic (fun _ => 1) ψ x = GG ψ x / 2 := by simp [kinetic, GG, G, D, Dv, ek, sum_div]
  --> k : kinetic (fun x => 1) ψ x = GG ψ x / 2
  have r : ∑ i, rep i x = ∑ i, ∑ j ∈ Iio i, 1 / ‖x i - x j‖ + ∑ i, ∑ j ∈ Iio i, 1 / ‖x i - x j‖ := by
    simp only [← filter_gt_eq_Iio, sum_filter, rep]
    --> ⊢ ∑ i, ∑ j, 1 / ‖x i - x j‖ = (∑ x_1, ∑ a, if a < x_1 then 1 / ‖x x_1 - x a‖ else 0) + ∑ x_1, ∑ a, if a < x_1 then 1 / ‖x x_1 - x a‖ else 0
    nth_rw 2 [sum_comm]
    --> ⊢ ∑ i, ∑ j, 1 / ‖x i - x j‖ = (∑ y, ∑ x_1, if y < x_1 then 1 / ‖x x_1 - x y‖ else 0) + …
    simp only [← sum_add_distrib]
    --> ⊢ ∑ i, ∑ j, 1 / ‖x i - x j‖ = ∑ x_1, ∑ x_2, ((if x_1 < x_2 then 1 / ‖x x_2 - x x_1‖ else 0) + if x_2 < x_1 then 1 / ‖x x_1 - x x_2‖ else 0)
    refine sum_congr rfl fun i _ => sum_congr rfl fun j _ => ?_
    --> i : Fin N;  x✝¹ : i ∈ univ;  j : Fin N;  x✝ : j ∈ univ
    --> ⊢ 1 / ‖x i - x j‖ = (if i < j then 1 / ‖x j - x i‖ else 0) + if j < i then 1 / ‖x i - x j‖ else 0
    rcases lt_trichotomy i j with l | l | l
    --> l : i < j
    · simp [l, l.not_gt, norm_sub_rev]
    --> l : i = j
    · simp [l]
    --> l : j < i
    · simp [l, l.not_gt]
  have v : ∀ y, ((scaled Z).map fun n => n.1 / ‖y - n.2‖).sum = Z * vn y := fun y => by
    --> y : Space  ⊢ (List.map (fun n => n.1 / ‖y - n.2‖) (scaled Z)).sum = Z * vn y
    simp only [scaled, nuclei, List.map, List.sum_cons, List.sum_nil, vn, ax]; /-> ⊢ Z * 4 / 9 / ‖y - !₂[0, 0, 2.266]‖ + (Z * 3 / 9 / ‖y - !₂[0, 0, -2.683]‖ + (Z * 1 / 9 / ‖y - !₂[0, 0, -5.932]‖ + (Z * 1 / 9 / ‖y - !₂[0, 0, 4.916]‖ + 0))) = Z * (4 / 9 * (1 / ‖y - !₂[0, 0, 2.266]‖) + 3 / 9 * (1 / ‖y - !₂[0, 0, -2.683]‖) + 1 / 9 * (1 / ‖y - !₂[0, 0, -5.932]‖) + 1 / 9 * (1 / ‖y - !₂[0, 0, 4.916]‖)) -/ ring
  simp only [molecule, k, ed, coulomb, v, pot, sum_sub_distrib, ← mul_sum, r]; /-> ⊢ GG ψ x / 2 + (1 / 2 * (∑ i, ∑ j < i, 1 / ‖x i - x j‖ + ∑ i, ∑ j < i, 1 / ‖x i - x j‖) - Z * ∑ i, vn (x i)) * ψ x ^ 2 + … = GG ψ x / 2 + (∑ i, ∑ j < i, 1 / ‖x i - x j‖ - Z * ∑ i, vn (x i) + nuclearRepulsion (scaled Z)) * ψ x ^ 2 -/ ring

lemma ed_smul (h : Sm ψ) (c : ℝ) (x) : ed Z (fun x => c * ψ x) x = c ^ 2 * ed Z ψ x := by
  simpa using ed_mul h h (hasDerivAt_const (ψ x) c) Z

def E0 (N : ℕ) (Z : ℝ) := (molecule N 5 (scaled Z)).groundEnergy - nuclearRepulsion (scaled Z)
lemma LB_iff (hZ : 0 ≤ Z) (ne : ∃ E, ¬ LB Z (fun i : Fin (N + 1) => i.val < 5) E) (E : ℝ) :
    LB Z (fun i : Fin (N + 1) => i.val < 5) E ↔ E ≤ E0 (N + 1) Z := by
  set S := molecule (N + 1) 5 (scaled Z)
  have k : ∀ E, LB Z (fun i : Fin (N + 1) => i.val < 5) E ↔ ∀ e ∈ S.energy '' {ψ | S.IsState ψ}, E + nuclearRepulsion (scaled Z) ≤ e := by
    intro E
    constructor
    --> ⊢ LB Z (fun i => ↑i < 5) E → ∀ e ∈ S.energy '' {ψ | S.IsState ψ}, E + nuclearRepulsion (scaled Z) ≤ e
    · rintro l _ ⟨ψ, ⟨a, b, c, d⟩, rfl⟩
      --> l : LB Z (fun i => ↑i < 5) E;  ψ : (Fin (N + 1) → Space) → ℝ;  a : ContDiff ℝ (↑⊤) ψ
      --> b : HasCompactSupport ψ;  c : S.Allowed ψ;  d : ∫ (x : Fin (N + 1) → Space), ψ x ^ 2 = 1
      --> ⊢ E + nuclearRepulsion (scaled Z) ≤ S.energy ψ
      have := l ψ ⟨a, b⟩ c
      --> this : E * Nm ψ ≤ En Z ψ
      have d : Nm ψ = 1 := d
      rw [energy_eq ⟨a, b⟩]; rw [d] at this ⊢; /-> this : E * 1 ≤ En Z ψ  ⊢ E + nuclearRepulsion (scaled Z) ≤ En Z ψ + nuclearRepulsion (scaled Z) * 1 -/ linarith
    --> ⊢ (∀ e ∈ S.energy '' {ψ | S.IsState ψ}, E + nuclearRepulsion (scaled Z) ≤ e) → LB Z (fun i => ↑i < 5) E
    · intro l ψ h a
      --> l : ∀ e ∈ S.energy '' {ψ | S.IsState ψ}, E + nuclearRepulsion (scaled Z) ≤ e;  ψ : Cfg (N + 1) → ℝ
      --> h : Tst ψ;  a : Anti (fun i => ↑i < 5) ψ  ⊢ E * Nm ψ ≤ En Z ψ
      rcases (Nm_nn ψ).eq_or_lt with z | p
      --> z : 0 = Nm ψ
      · have := (integral_eq_zero_iff_of_nonneg (fun x => sq_nonneg (ψ x)) h.nm.i).1 z.symm
        --> this : (fun x => ψ x ^ 2) =ᵐ[volume] 0
        have := ((h.sm.continuous.pow 2).ae_eq_iff_eq volume continuous_const).1 this
        --> this : ψ ^ 2 = fun x => Real.zero✝
        obtain rfl : ψ = fun _ => 0 := funext fun x => pow_eq_zero_iff two_ne_zero |>.1 (congrFun this x)
        --> h : Tst fun x => 0;  a : Anti (fun i => ↑i < 5) fun x => 0;  z : 0 = Nm fun x => 0
        --> this✝ : (fun x => (fun x => 0) x ^ 2) =ᵐ[volume] 0;  this : (fun x => 0) ^ 2 = fun x => Real.zero✝
        --> ⊢ (E * Nm fun x => 0) ≤ En Z fun x => 0
        simp [Nm, En, ed, GG, G, D]
      --> p : 0 < Nm ψ
      · set c := √(Nm ψ)⁻¹
        have hc : c ^ 2 = (Nm ψ)⁻¹ := Real.sq_sqrt (by positivity)
        have t := h.mul (contDiff_const (c := c))
        --> t : Tst fun x => c * ψ x
        have n : Nm (fun x => c * ψ x) = 1 := ((h.nm.mul (c ^ 2)).cg fun x => by ring).e.trans (by rw [hc]; /-> ⊢ (Nm ψ)⁻¹ * Nm ψ = 1 -/ field_simp)
        have e : En Z (fun x => c * ψ x) = c ^ 2 * En Z ψ := (((h.en Z).mul (c ^ 2)).cg fun x => (ed_smul h.sm c x).symm).e
        have := l _ ⟨_, ⟨t.sm, t.cs, a.mul (F := fun _ => c) (fun _ _ => rfl) id, n⟩, rfl⟩
        --> this : E + nuclearRepulsion (scaled Z) ≤ S.energy fun x => c * ψ x
        rw [energy_eq t, n, e, hc, inv_mul_eq_div] at this
        --> this : E + nuclearRepulsion (scaled Z) ≤ En Z ψ / Nm ψ + nuclearRepulsion (scaled Z) * 1
        rw [← le_div_iff₀ p]; /-> ⊢ E ≤ En Z ψ / Nm ψ -/ linarith
  obtain ⟨E1, h1⟩ := LB_ex hZ fun i : Fin (N + 1) => i.val < 5
  --> E1 : ℝ;  h1 : LB Z (fun i => ↑i < 5) E1
  obtain ⟨E2, h2⟩ := ne
  --> E2 : ℝ;  h2 : ¬LB Z (fun i => ↑i < 5) E2
  rw [k] at h1 h2 ⊢
  --> h1 : ∀ e ∈ S.energy '' {ψ | S.IsState ψ}, E1 + nuclearRepulsion (scaled Z) ≤ e
  --> h2 : ¬∀ e ∈ S.energy '' {ψ | S.IsState ψ}, E2 + nuclearRepulsion (scaled Z) ≤ e
  --> ⊢ (∀ e ∈ S.energy '' {ψ | S.IsState ψ}, E + nuclearRepulsion (scaled Z) ≤ e) ↔ E ≤ E0 (N + 1) Z
  push Not at h2
  --> h2 : ∃ e ∈ S.energy '' {ψ | S.IsState ψ}, e < E2 + nuclearRepulsion (scaled Z)
  rw [E0, le_sub_iff_add_le]
  --> ⊢ … ↔ E + nuclearRepulsion (scaled Z) ≤ (molecule (N + 1) 5 (scaled Z)).groundEnergy
  exact (le_csInf_iff ⟨_, h1⟩ ⟨_, h2.choose_spec.1⟩).symm
end PartA

section PartB
variable {N : ℕ} {ψ : Cfg N → ℝ} {Z : ℝ}
lemma Tst.perm (h : Tst ψ) (σ : Equiv.Perm (Fin N)) : Tst fun x => ψ (x ∘ σ) :=
  ⟨h.sm.comp (contDiff_pi.2 fun i => contDiff_apply ℝ Space (σ i)),
    h.cs.comp_homeomorph (LinearEquiv.funCongrLeft ℝ Space σ).toContinuousLinearEquiv.toHomeomorph⟩
lemma HI.perm {F : Cfg N → ℝ} {a} (h : HI volume F a) (σ : Equiv.Perm (Fin N)) : HI volume (fun x : Cfg N => F (x ∘ σ)) a := by
  have m := (volume_measurePreserving_piCongrLeft (fun _ : Fin N => Space) σ).symm
  --> m : MeasurePreserving (⇑(MeasurableEquiv.piCongrLeft (fun x => Space) σ).symm) volume volume
  exact ⟨(m.integrable_comp_emb (MeasurableEquiv.measurableEmbedding _)).2 h.i, (m.integral_comp' F).trans h.e⟩
lemma ed_perm (h : Tst ψ) (σ : Equiv.Perm (Fin N)) (x) : ed Z (fun x => ψ (x ∘ σ)) x = ed Z ψ (x ∘ σ) := by
  have a : GG (fun x => ψ (x ∘ σ)) x = GG ψ (x ∘ σ) := by
    refine (Equiv.sum_comp σ _).symm.trans (sum_congr rfl fun i _ => sum_congr rfl fun k _ => ?_)
    --> i : Fin N;  x✝¹ : i ∈ univ;  k : Fin 3;  x✝ : k ∈ univ
    --> ⊢ D (σ i) k (fun x => ψ (x ∘ ⇑σ)) x ^ 2 = D i k ψ (x ∘ ⇑σ) ^ 2
    refine congrArg (· ^ 2) (Dv_eq (h.perm σ).sm h.sm fun t => congrArg ψ (funext fun j => ?_))
    --> t : ℝ;  j : Fin N  ⊢ ((x + t • Pi.single (σ i) (ek k)) ∘ ⇑σ) j = (x ∘ ⇑σ + t • Pi.single i (ek k)) j
    simp [Pi.single_apply]
  have b : pot Z x = pot Z (x ∘ σ) := by
    refine (Equiv.sum_comp σ _).symm.trans (sum_congr rfl fun i _ => ?_)
    --> i : Fin N;  x✝ : i ∈ univ
    --> ⊢ 1 / 2 * rep (σ i) x - Z * vn (x (σ i)) = 1 / 2 * rep i (x ∘ ⇑σ) - Z * vn ((x ∘ ⇑σ) i)
    rw [rep, ← Equiv.sum_comp σ]; /-> ⊢ 1 / 2 * ∑ i_1, 1 / ‖x (σ i) - x (σ i_1)‖ - Z * vn (x (σ i)) = 1 / 2 * rep i (x ∘ ⇑σ) - Z * vn ((x ∘ ⇑σ) i) -/ rfl
  rw [ed, ed, a, b]
lemma LB.perm {sp sq : Fin N → Prop} {E} (h : LB Z sp E) (σ : Equiv.Perm (Fin N))
    (k : ∀ i j, (sp (σ i) ↔ sp (σ j)) → (sq i ↔ sq j)) : LB Z sq E := by
  intro ψ t a
  --> ψ : Cfg N → ℝ;  t : Tst ψ;  a : Anti sq ψ  ⊢ E * Nm ψ ≤ En Z ψ
  have := h _ (t.perm σ) fun i j n s x => by
    --> i j : Fin N;  n : i ≠ j;  s : sp i ↔ sp j;  x : Fin N → Space
    --> ⊢ ψ ((x ∘ ⇑(Equiv.swap i j)) ∘ ⇑σ) = -ψ (x ∘ ⇑σ)
    obtain ⟨i, rfl⟩ := σ.surjective i
    --> n : σ i ≠ j;  s : sp (σ i) ↔ sp j  ⊢ ψ ((x ∘ ⇑(Equiv.swap (σ i) j)) ∘ ⇑σ) = -ψ (x ∘ ⇑σ)
    obtain ⟨j, rfl⟩ := σ.surjective j
    --> n : σ i ≠ σ j;  s : sp (σ i) ↔ sp (σ j)  ⊢ ψ ((x ∘ ⇑(Equiv.swap (σ i) (σ j))) ∘ ⇑σ) = -ψ (x ∘ ⇑σ)
    refine Eq.trans (congrArg ψ (funext fun l => ?_)) (a i j (by simpa using n) (k i j s) (x ∘ σ))
    --> l : Fin N  ⊢ ((x ∘ ⇑(Equiv.swap (σ i) (σ j))) ∘ ⇑σ) l = ((x ∘ ⇑σ) ∘ ⇑(Equiv.swap i j)) l
    simp [σ.injective.swap_apply]
  --> this : (E * Nm fun x => ψ (x ∘ ⇑σ)) ≤ En Z fun x => ψ (x ∘ ⇑σ)
  rwa [((t.perm σ).en Z).eq ((t.en Z).perm σ) (ed_perm t σ), (t.perm σ).nm.eq (t.nm.perm σ) fun _ => rfl] at this

lemma sq_disj {ι : Type*} [Fintype ι] (a : ι → ℝ) (h : ∀ j k, a j ≠ 0 → a k ≠ 0 → k = j) : (∑ j, a j) ^ 2 = ∑ j, a j ^ 2 := by
  rw [sq, sum_mul_sum]
  refine sum_congr rfl fun j _ => (sum_eq_single j (fun k _ n => ?_) (by simp)).trans (sq _).symm
  by_contra c
  exact n (h j k (left_ne_zero_of_mul c) (right_ne_zero_of_mul c))

lemma LB.part {sp : Fin N → Prop} {E} (h : LB Z sp E) (t : Tst ψ) (i : Fin N) (K : Set Space)
    (hK : ∀ x ∈ tsupport ψ, ∀ j, x j ∈ K ↔ j = i)
    (an : ∀ a b, a ≠ i → b ≠ i → a ≠ b → (sp a ↔ sp b) → ∀ x, ψ (x ∘ Equiv.swap a b) = -ψ x) : E * Nm ψ ≤ En Z ψ := by
  classical
  let e : Fin N → ℝ := fun j => if j = i then 1 else if sp j ↔ sp i then -1 else 0
  let f := fun j (x : Cfg N) => e j * ψ (x ∘ Equiv.swap i j)
  have tf : ∀ j, Tst (f j) := fun j => (t.perm _).mul contDiff_const
  have ts : ∀ j x, x ∈ tsupport (f j) → ∀ k, x k ∈ K ↔ k = j := fun j x m k => by
    --> j : Fin N;  x : Cfg N;  m : x ∈ tsupport (f j);  k : Fin N  ⊢ x k ∈ K ↔ k = j
    have := tsupport_comp_subset_preimage ψ (f := fun x : Cfg N => x ∘ Equiv.swap i j) (by fun_prop) (tsupport_mul_subset_right m)
    --> this : x ∈ (fun x => x ∘ ⇑(Equiv.swap i j)) ⁻¹' tsupport ψ
    simpa [Equiv.swap_apply_eq_iff] using hK _ this (Equiv.swap i j k)
  have T : Tst fun x => ∑ j, f j x := ⟨ContDiff.sum fun j _ => (tf j).sm, by
    --> ⊢ HasCompactSupport fun x => ∑ j, f j x
    rw [← Finset.sum_fn]; /-> ⊢ HasCompactSupport (∑ c, f c) -/ exact sum_induction _ HasCompactSupport (fun _ _ => .add) .zero fun j _ => (tf j).cs⟩
  have dj : ∀ x (a : Fin N → ℝ), (∀ j, x ∉ tsupport (f j) → a j = 0) → (∑ j, a j) ^ 2 = ∑ j, a j ^ 2 := fun x a z =>
    sq_disj a fun j k p q => (ts j x (not_imp_comm.1 (z j) p) k).1 ((ts k x (not_imp_comm.1 (z k) q) k).2 rfl)
  have s1 := fun x => dj x (f · x) fun j => image_eq_zero_of_notMem_tsupport
  --> s1 : ∀ (x : Cfg N), (∑ j, f j x) ^ 2 = ∑ j, f j x ^ 2
  have s2 : ∀ x, GG (fun x => ∑ j, f j x) x = ∑ j, GG (f j) x := fun x => by
    --> x : Cfg N  ⊢ GG (fun x => ∑ j, f j x) x = ∑ j, GG (f j) x
    simp only [GG, G, D, Dv_sum univ fun j => smd (tf j).sm x, fun v => dj x (fun j => Dv v (f j) x) fun j n => Dv_zero n v]
    --> ⊢ ∑ i, ∑ x_1, ∑ j, Dv (Pi.single i (ek x_1)) (f j) x ^ 2 = ∑ j, ∑ i, ∑ k, Dv (Pi.single i (ek k)) (f j) x ^ 2
    exact (sum_congr rfl fun _ _ => sum_comm).trans sum_comm
  have := h _ T fun a b n s x => by
    --> a b : Fin N;  n : a ≠ b;  s : sp a ↔ sp b;  x : Fin N → Space
    --> ⊢ ∑ j, f j (x ∘ ⇑(Equiv.swap a b)) = -∑ j, f j x
    wlog hb : b ≠ i generalizing a b
    --> this : ∀ (a b : Fin N), a ≠ b → (sp a ↔ sp b) → b ≠ i → ∑ j, f j (x ∘ ⇑(Equiv.swap a b)) = -∑ j, f j x
    --> hb : ¬b ≠ i
    · rw [Equiv.swap_comm]; /-> ⊢ ∑ j, f j (x ∘ ⇑(Equiv.swap b a)) = -∑ j, f j x -/ exact this b a n.symm s.symm (by grind)
    --> hb : b ≠ i
    beta_reduce
    rw [← sum_neg_distrib, ← Equiv.sum_comp (Equiv.swap a b)]
    --> ⊢ ∑ i, f ((Equiv.swap a b) i) (x ∘ ⇑(Equiv.swap a b)) = ∑ x_1, -f x_1 x
    refine sum_congr rfl fun j _ => ?_
    --> j : Fin N;  x✝ : j ∈ univ  ⊢ f ((Equiv.swap a b) j) (x ∘ ⇑(Equiv.swap a b)) = -f j x
    simp only [f]
    --> ⊢ e ((Equiv.swap a b) j) * ψ ((x ∘ ⇑(Equiv.swap a b)) ∘ ⇑(Equiv.swap i ((Equiv.swap a b) j))) = -(e j * ψ (x ∘ ⇑(Equiv.swap i j)))
    by_cases ha : a = i
    --> ha : a = i
    · subst ha
      --> hK : ∀ x ∈ tsupport ψ, ∀ (j : Fin N), x j ∈ K ↔ j = a
      --> an : ∀ (a_1 b : Fin N), a_1 ≠ a → b ≠ a → a_1 ≠ b → (sp a_1 ↔ sp b) → ∀ (x : Fin N → Space), ψ (x ∘ ⇑(Equiv.swap a_1 b)) = -ψ x
      --> hb : b ≠ a
      --> ⊢ e ((Equiv.swap a b) j) * ψ ((x ∘ ⇑(Equiv.swap a b)) ∘ ⇑(Equiv.swap a ((Equiv.swap a b) j))) = -(e j * ψ (x ∘ ⇑(Equiv.swap a j)))
      by_cases j1 : j = a
      --> j1 : j = a
      · simp [j1, e, hb, s, comp_def]
      --> j1 : ¬j = a
      by_cases j2 : j = b
      --> j2 : j = b
      · simp [j2, e, hb, s, comp_def]
      --> j2 : ¬j = b
      rw [Equiv.swap_apply_of_ne_of_ne j1 j2]
      --> ⊢ e j * ψ ((x ∘ ⇑(Equiv.swap a b)) ∘ ⇑(Equiv.swap a j)) = -(e j * ψ (x ∘ ⇑(Equiv.swap a j)))
      by_cases j3 : sp j ↔ sp a
      --> j3 : sp j ↔ sp a
      · rw [← mul_neg, ← an j b j1 hb j2 (j3.trans s)]
        --> ⊢ e j * ψ ((x ∘ ⇑(Equiv.swap a b)) ∘ ⇑(Equiv.swap a j)) = e j * ψ ((x ∘ ⇑(Equiv.swap a j)) ∘ ⇑(Equiv.swap j b))
        congr 2; funext l; simp only [comp]; congr 1; /-> l : Fin N  ⊢ (Equiv.swap a b) ((Equiv.swap a j) l) = (Equiv.swap a j) ((Equiv.swap j b) l) -/ grind
      --> j3 : ¬(sp j ↔ sp a)
      · simp [e, j1, j3]
    --> ha : ¬a = i
    · rw [← mul_neg, ← an a b ha hb n s]
      --> ⊢ … = e j * ψ ((x ∘ ⇑(Equiv.swap i j)) ∘ ⇑(Equiv.swap a b))
      congr 1
      --> ⊢ e ((Equiv.swap a b) j) = e j
      · grind
      --> ⊢ ψ ((x ∘ ⇑(Equiv.swap a b)) ∘ ⇑(Equiv.swap i ((Equiv.swap a b) j))) = ψ ((x ∘ ⇑(Equiv.swap i j)) ∘ ⇑(Equiv.swap a b))
      · congr 1; funext l; simp only [comp]; congr 1; /-> l : Fin N  ⊢ (Equiv.swap a b) ((Equiv.swap i ((Equiv.swap a b) j)) l) = (Equiv.swap i j) ((Equiv.swap a b) l) -/ grind
  --> this : (E * Nm fun x => ∑ j, f j x) ≤ En Z fun x => ∑ j, f j x
  rw [T.nm.eq (HI.sum univ fun j => (t.nm.perm (Equiv.swap i j)).mul (e j ^ 2)) fun x => by rw [s1]; /-> x : Cfg N  ⊢ ∑ j, f j x ^ 2 = ∑ i_1, e i_1 ^ 2 * ψ (x ∘ ⇑(Equiv.swap i i_1)) ^ 2 -/ simp only [f, mul_pow],
    (T.en Z).eq (HI.sum univ fun j => ((t.en Z).perm (Equiv.swap i j)).mul (e j ^ 2)) fun x => by
      --> this : E * ∑ i, e i ^ 2 * Nm ψ ≤ En Z fun x => ∑ j, f j x;  x : Cfg N
      --> ⊢ ed Z (fun x => ∑ j, f j x) x = ∑ i_1, e i_1 ^ 2 * ed Z ψ (x ∘ ⇑(Equiv.swap i i_1))
      rw [ed, s1, s2, sum_div, mul_sum, ← sum_add_distrib]
      --> ⊢ ∑ x_1, (GG (f x_1) x / 2 + pot Z x * f x_1 x ^ 2) = ∑ i_1, e i_1 ^ 2 * ed Z ψ (x ∘ ⇑(Equiv.swap i i_1))
      exact sum_congr rfl fun j _ => by rw [← ed_perm t, ← ed_smul (t.perm _).sm]; /-> j : Fin N;  x✝ : j ∈ univ  ⊢ GG (f j) x / 2 + pot Z x * f j x ^ 2 = ed Z (fun x => e j * ψ (x ∘ ⇑(Equiv.swap i j))) x -/ rfl,
    ← sum_mul, ← sum_mul, mul_left_comm] at this
  --> this : (∑ i, e i ^ 2) * (E * Nm ψ) ≤ (∑ i, e i ^ 2) * En Z ψ
  exact le_of_mul_le_mul_left this (sum_pos' (fun _ _ => sq_nonneg _) ⟨i, by simp [e]⟩)

lemma rep_ins (i : Fin (N + 1)) (y x) : rep i (ins i y x) = ∑ j, 1 / ‖y - x j‖ := by
  rw [rep, Fin.sum_univ_succAbove _ i]; /-> ⊢ 1 / ‖ins i y x i - ins i y x i‖ + ∑ i_1, 1 / ‖ins i y x i - ins i y x (i.succAbove i_1)‖ = ∑ j, 1 / ‖y - x j‖ -/ simp
lemma ed_ins {ψ : Cfg (N + 1) → ℝ} (h : Tst ψ) (i y x) : ed Z ψ (ins i y x) =
    ed Z (fun x => ψ (ins i y x)) x + (G i ψ (ins i y x) / 2 + (rep i (ins i y x) - Z * vn y) * ψ (ins i y x) ^ 2) := by
  have a : pot Z (ins i y x) = pot Z x + rep i (ins i y x) - Z * vn y := by
    simp only [pot, rep, Fin.sum_univ_succAbove _ i, ins_same, ins_ab, sum_sub_distrib, ← mul_sum, sum_add_distrib, norm_sub_rev _ y]
    --> ⊢ 1 / 2 * (1 / ‖y - y‖ + ∑ x_1, 1 / ‖y - x x_1‖) - Z * vn y + (1 / 2 * (∑ x_1, 1 / ‖y - x x_1‖ + ∑ x_1, ∑ x_2, 1 / ‖x x_1 - x x_2‖) - Z * ∑ i, vn (x i)) = 1 / 2 * ∑ x_1, ∑ x_2, 1 / ‖x x_1 - x x_2‖ - Z * ∑ i, vn (x i) + (1 / ‖y - y‖ + ∑ x_1, 1 / ‖y - x x_1‖) - Z * vn y
    simp; /-> ⊢ 2⁻¹ * ∑ x_1, ‖y - x x_1‖⁻¹ - Z * vn y + (2⁻¹ * (∑ x_1, ‖y - x x_1‖⁻¹ + ∑ x_1, ∑ x_2, ‖x x_1 - x x_2‖⁻¹) - Z * ∑ i, vn (x i)) = 2⁻¹ * ∑ x_1, ∑ x_2, ‖x x_1 - x x_2‖⁻¹ - Z * ∑ i, vn (x i) + ∑ x_1, ‖y - x x_1‖⁻¹ - Z * vn y -/ ring
  have b : GG ψ (ins i y x) = G i ψ (ins i y x) + GG (fun x => ψ (ins i y x)) x := by
    simp only [GG, Fin.sum_univ_succAbove _ i, G, D_s2 h]
  simp only [ed, a, b]; /-> ⊢ (G i ψ (ins i y x) + GG (fun x => ψ (ins i y x)) x) / 2 + (pot Z x + rep i (ins i y x) - Z * vn y) * ψ (ins i y x) ^ 2 = GG (fun x => ψ (ins i y x)) x / 2 + pot Z x * ψ (ins i y x) ^ 2 + … -/ ring

lemma LB.add {sp : Fin (N + 1) → Prop} {E} (h : LB Z sp E) (i : Fin (N + 1)) (t : Tst ψ) (an : Anti (fun j => sp (i.succAbove j)) ψ)
    {u : Space → ℝ} (tu : Tst u) (a : Space) {r1 r2 c T : ℝ} (hr : r1 < r2) (su : ∀ y, u y ≠ 0 → ‖y - a‖ ≤ r1)
    (sψ : ∀ x, ψ x ≠ 0 → ∀ j, r2 ≤ ‖x j - a‖) (hc : ∀ y, u y ≠ 0 → N / (r2 - r1) - Z * vn y ≤ c)
    (p : 0 < ∫ y, u y ^ 2) (hT : ∫ y, g3 u y ≤ T * ∫ y, u y ^ 2) : (E - c - T / 2) * Nm ψ ≤ En Z ψ := by
  let f := fun x : Cfg (N + 1) => u (x i) * ψ fun j => x (i.succAbove j)
  have fe : ∀ y x, f (ins i y x) = u y * ψ x := by simp [f]
  have u1 := tu.sm
  --> u1 : ContDiff ℝ (↑⊤) u
  have u2 := u1.continuous
  --> u2 : Continuous u
  have tf : Tst f := ⟨by have := t.sm; fun_prop, .intro ((tu.cs.prod t.cs).image (ins_sm i).continuous) fun x n => by
    --> x : Cfg (N + 1);  n : x ∉ (fun p => ins i p.1 p.2) '' tsupport u ×ˢ tsupport ψ  ⊢ f x = 0
    by_contra c
    --> hc : ∀ (y : Space), u y ≠ 0 → ↑N / (r2 - r1) - Z * vn y ≤ c✝;  c : ¬f x = 0  ⊢ False
    exact n ⟨(x i, fun j => x (i.succAbove j)), ⟨subset_tsupport _ (left_ne_zero_of_mul c), subset_tsupport _ (right_ne_zero_of_mul c)⟩,
      ins_ext i (by simp) (by simp)⟩⟩
  have := h.part tf i {y | ‖y - a‖ ≤ r1} (fun x m j => by
    --> x : Cfg (N + 1);  m : x ∈ tsupport f;  j : Fin (N + 1)  ⊢ x j ∈ {y | ‖y - a‖ ≤ r1} ↔ j = i
    have k : ∀ (j) (S : Set ℝ), IsClosed S → (∀ x, f x ≠ 0 → ‖x j - a‖ ∈ S) → ‖x j - a‖ ∈ S := fun j S c l =>
      closure_minimal (s := support f) (t := (fun x : Cfg (N + 1) => ‖x j - a‖) ⁻¹' S) l (c.preimage (by fun_prop)) m
    by_cases e : j = i
    --> e : j = i
    · exact iff_of_true (k j (Set.Iic r1) isClosed_Iic fun x c => su _ fun z => c (by simp [f, ← e, z])) e
    --> e : ¬j = i
    · obtain ⟨j, rfl⟩ := Fin.exists_succAbove_eq e
      --> j : Fin N;  e : ¬i.succAbove j = i  ⊢ x (i.succAbove j) ∈ {y | ‖y - a‖ ≤ r1} ↔ i.succAbove j = i
      exact iff_of_false (hr.trans_le (k _ (Set.Ici r2) isClosed_Ici fun x c => sψ (fun j => x (i.succAbove j)) (fun z => c (by simp [f, z])) j)).not_ge e)
    (fun a b ha hb n s x => by
      --> su : ∀ (y : Space), u y ≠ 0 → ‖y - a✝‖ ≤ r1
      --> sψ : ∀ (x : Cfg N), ψ x ≠ 0 → ∀ (j : Fin N), r2 ≤ ‖x j - a✝‖;  a b : Fin (N + 1);  ha : a ≠ i
      --> hb : b ≠ i;  n : a ≠ b;  s : sp a ↔ sp b;  x : Fin (N + 1) → Space
      --> ⊢ f (x ∘ ⇑(Equiv.swap a b)) = -f x
      simp only [f, comp, Equiv.swap_apply_of_ne_of_ne ha.symm hb.symm]
      --> ⊢ (u (x i) * ψ fun j => x ((Equiv.swap a b) (i.succAbove j))) = -(u (x i) * ψ fun j => x (i.succAbove j))
      obtain ⟨a, rfl⟩ := Fin.exists_succAbove_eq ha
      --> a : Fin N;  ha : i.succAbove a ≠ i;  n : i.succAbove a ≠ b;  s : sp (i.succAbove a) ↔ sp b
      --> ⊢ (u (x i) * ψ fun j => x ((Equiv.swap (i.succAbove a) b) (i.succAbove j))) = …
      obtain ⟨b, rfl⟩ := Fin.exists_succAbove_eq hb
      --> b : Fin N;  hb : i.succAbove b ≠ i;  n : i.succAbove a ≠ i.succAbove b
      --> s : sp (i.succAbove a) ↔ sp (i.succAbove b)
      --> ⊢ (u (x i) * ψ fun j => x ((Equiv.swap (i.succAbove a) (i.succAbove b)) (i.succAbove j))) = …
      rw [← mul_neg, ← an a b (by simpa using n) s]
      --> ⊢ … = u (x i) * ψ ((fun j => x (i.succAbove j)) ∘ ⇑(Equiv.swap a b))
      simp only [comp_def, Fin.succAbove_right_injective.swap_apply])
  --> this : E * Nm f ≤ En Z f
  have i1 : Integrable fun y => u y ^ 2 := tu.intc (by fun_prop) (by simp +contextual)
  have i2 : Integrable (g3 u) := tu.intc (by fun_prop) (by simp +contextual [g3, d3])
  have pr : ∀ {v : Space → ℝ} {F : Cfg N → ℝ} {b}, Integrable v → HI volume F b → HI (volume.prod volume) (fun p : Space × Cfg N => v p.1 * F p.2) ((∫ y, v y) * b) :=
    fun k l => ⟨k.mul_prod l.i, by rw [integral_prod_mul, l.e]⟩
  have k := (((tf.en Z).sub (tf.nm.mul E)).ins i).le ((pr i1 ((t.en Z).add (t.nm.mul (c - E)))).add (pr i2 (t.nm.mul (1 / 2)))) fun ⟨y, x⟩ => by
    --> x✝ : Space × Cfg N;  y : Space;  x : Cfg N
    --> ⊢ ed Z f (ins i (y, x).1 (y, x).2) - E * f (ins i (y, x).1 (y, x).2) ^ 2 ≤ u (y, x).1 ^ 2 * (ed Z ψ (y, x).2 + (c - E) * ψ (y, x).2 ^ 2) + g3 u (y, x).1 * (1 / 2 * ψ (y, x).2 ^ 2)
    have g : g3 (fun y => u y * ψ x) y = g3 u y * ψ x ^ 2 := by
      simp only [g3, d3, Dv_mul (smd u1 y) (differentiableAt_const _), Dv_const, Fin.sum_univ_three]; /-> ⊢ (u y * 0 + ψ x * Dv (ek 0) u y) ^ 2 + (u y * 0 + ψ x * Dv (ek 1) u y) ^ 2 + (u y * 0 + ψ x * Dv (ek 2) u y) ^ 2 = (Dv (ek 0) u y ^ 2 + Dv (ek 1) u y ^ 2 + Dv (ek 2) u y ^ 2) * ψ x ^ 2 -/ ring
    simp only [ed_ins tf, ← G_s1 tf, fe, ed_smul t.sm, g, rep_ins]
    --> ⊢ u y ^ 2 * ed Z ψ x + (g3 u y * ψ x ^ 2 / 2 + (∑ j, 1 / ‖y - x j‖ - Z * vn y) * (u y * ψ x) ^ 2) - E * (u y * ψ x) ^ 2 ≤ u y ^ 2 * (ed Z ψ x + (c - E) * ψ x ^ 2) + g3 u y * (1 / 2 * ψ x ^ 2)
    suffices (∑ j, 1 / ‖y - x j‖ - Z * vn y) * (u y * ψ x) ^ 2 ≤ c * (u y * ψ x) ^ 2 by linarith
    by_cases z : u y * ψ x = 0
    --> z : u y * ψ x = 0
    · simp [z]
    --> z : ¬u y * ψ x = 0
    have : ∑ j, 1 / ‖y - x j‖ ≤ ∑ j : Fin N, 1 / (r2 - r1) := sum_le_sum fun j _ => one_div_le_one_div_of_le (by linarith) (by
      --> j : Fin N;  x✝ : j ∈ univ  ⊢ r2 - r1 ≤ ‖y - x j‖
      linarith [su y (left_ne_zero_of_mul z), sψ x (right_ne_zero_of_mul z) j, norm_sub_le_norm_sub_add_norm_sub (x j) y a, norm_sub_rev y (x j)])
    rw [sum_const, card_univ, Fintype.card_fin, nsmul_eq_mul, mul_one_div] at this
    --> this : ∑ j, 1 / ‖y - x j‖ ≤ ↑N / (r2 - r1)
    gcongr; /-> ⊢ ∑ j, 1 / ‖y - x j‖ - Z * vn y ≤ c -/ linarith [hc y (left_ne_zero_of_mul z)]
  --> k : En Z f - E * Nm f ≤ (∫ (y : Space), u y ^ 2) * (En Z ψ + (c - E) * Nm ψ) + (∫ (y : Space), g3 u y) * (1 / 2 * Nm ψ)
  refine le_of_mul_le_mul_left ?_ p
  --> ⊢ (∫ (y : Space), u y ^ 2) * ((E - c - T / 2) * Nm ψ) ≤ (∫ (y : Space), u y ^ 2) * En Z ψ
  linarith [mul_le_mul_of_nonneg_right hT (Nm_nn ψ)]

lemma bump {r1 r2 : ℝ} (h1 : 0 < r1) (h2 : r1 < r2) : ∃ C T : ℝ, ∀ a R, 0 < R → ∃ b : Space → ℝ, Tst b ∧ (∀ y, 0 ≤ b y) ∧
    (∀ y, ‖y - a‖ ≤ r1 * R → b y = 1) ∧ (∀ y, b y ≠ 0 → ‖y - a‖ ≤ r2 * R) ∧ (∀ y, g3 b y ≤ C ^ 2 / R ^ 2) ∧
    0 < ∫ y, b y ^ 2 ∧ ∫ y, g3 b y ≤ T / R ^ 2 * ∫ y, b y ^ 2 := by
  let f : ContDiffBump (0 : Space) := ⟨r1, r2, h1, h2⟩
  have t : Tst f := ⟨f.contDiff, f.hasCompactSupport⟩
  have c := t.sm.continuous
  --> c : Continuous ↑f
  obtain ⟨C, hC⟩ := (g3_cont t.sm).bddAbove_range_of_hasCompactSupport (.intro t.cs fun x n => by simp [g3, d3, Dv_zero n])
  --> C : ℝ;  hC : C ∈ upperBounds (Set.range (g3 ↑f))
  have p : 0 < ∫ y, f y ^ 2 := integral_pos_of_integrable_nonneg_nonzero (x := 0) (by fun_prop) (t.intc (by fun_prop) (by simp +contextual))
    (fun _ => sq_nonneg _) (by simp [f.one_of_mem_closedBall (Metric.mem_closedBall_self h1.le)])
  refine ⟨C + 1, (∫ y, g3 f y) / ∫ y, f y ^ 2, fun a R hR => ?_⟩
  --> a : Space;  R : ℝ;  hR : 0 < R
  --> ⊢ ∃ b, Tst b ∧ (∀ (y : Space), 0 ≤ b y) ∧ … ∧ … ∧ (∀ (y : Space), g3 b y ≤ (C + 1) ^ 2 / R ^ 2) ∧ 0 < ∫ (y : Space), b y ^ 2 ∧ ∫ (y : Space), g3 b y ≤ ((∫ (y : Space), g3 (↑f) y) / ∫ (y : Space), ↑f y ^ 2) / R ^ 2 * ∫ (y : Space), b y ^ 2
  have tb : Tst fun y => f (R⁻¹ • (y - a)) := ⟨t.sm.comp (by fun_prop), (t.cs.comp_smul (inv_ne_zero hR.ne')).comp_homeomorph (.subRight a)⟩
  have n : ∀ y : Space, dist (R⁻¹ • y) 0 = ‖y‖ / R := fun y => by simp [norm_smul, abs_of_pos hR, inv_mul_eq_div]
  have g : ∀ y, g3 (fun y => f (R⁻¹ • (y - a))) y = g3 f (R⁻¹ • (y - a)) / R ^ 2 := fun y => by
    --> y : Space  ⊢ g3 (fun y => ↑f (R⁻¹ • (y - a))) y = g3 (↑f) (R⁻¹ • (y - a)) / R ^ 2
    simp only [g3, sum_div, d3]
    --> ⊢ ∑ k, Dv (ek k) (fun y => ↑f (R⁻¹ • (y - a))) y ^ 2 = ∑ i, Dv (ek i) (↑f) (R⁻¹ • (y - a)) ^ 2 / R ^ 2
    refine sum_congr rfl fun k _ => ?_
    --> k : Fin 3;  x✝ : k ∈ univ
    --> ⊢ Dv (ek k) (fun y => ↑f (R⁻¹ • (y - a))) y ^ 2 = Dv (ek k) (↑f) (R⁻¹ • (y - a)) ^ 2 / R ^ 2
    rw [Dv_eq tb.sm t.sm (y := R⁻¹ • (y - a)) (w := R⁻¹ • ek k) fun s => congrArg f (by module)]
    --> ⊢ Dv (R⁻¹ • ek k) (↑f) (R⁻¹ • (y - a)) ^ 2 = Dv (ek k) (↑f) (R⁻¹ • (y - a)) ^ 2 / R ^ 2
    simp only [Dv, map_smul, smul_eq_mul]; /-> ⊢ (R⁻¹ * (fderiv ℝ (↑f) (R⁻¹ • (y - a))) (ek k)) ^ 2 = (fderiv ℝ (↑f) (R⁻¹ • (y - a))) (ek k) ^ 2 / R ^ 2 -/ ring
  have I : ∀ F : Space → ℝ, ∫ y, F (R⁻¹ • (y - a)) = R ^ 3 * ∫ y, F y := fun F => by
    --> F : Space → ℝ  ⊢ ∫ (y : Space), F (R⁻¹ • (y - a)) = R ^ 3 * ∫ (y : Space), F y
    rw [integral_sub_right_eq_self (fun y => F (R⁻¹ • y)), Measure.integral_comp_inv_smul_of_nonneg _ _ hR.le]; /-> ⊢ R ^ Module.finrank ℝ Space • ∫ (x : Space), F x ∂volume = R ^ 3 * ∫ (y : Space), F y -/ simp
  refine ⟨_, tb, fun _ => f.nonneg, fun y l => f.one_of_mem_closedBall ?_, fun y l => ?_, fun y => ?_, ?_, ?_⟩
  --> y : Space;  l : ‖y - a‖ ≤ r1 * R  ⊢ R⁻¹ • (y - a) ∈ Metric.closedBall 0 f.rIn
  · rwa [Metric.mem_closedBall, n, div_le_iff₀ hR]
  --> y : Space;  l : ↑f (R⁻¹ • (y - a)) ≠ 0  ⊢ ‖y - a‖ ≤ r2 * R
  · contrapose! l; apply f.zero_of_le_dist; rw [n, le_div_iff₀ hR]; /-> l : r2 * R < ‖y - a‖  ⊢ f.rOut * R ≤ ‖y - a‖ -/ exact l.le
  --> y : Space  ⊢ g3 (fun y => ↑f (R⁻¹ • (y - a))) y ≤ (C + 1) ^ 2 / R ^ 2
  · rw [g]; gcongr; /-> ⊢ g3 (↑f) (R⁻¹ • (y - a)) ≤ (C + 1) ^ 2 -/ exact (hC ⟨_, rfl⟩).trans (by nlinarith [sq_nonneg (C + 1 / 2)])
  --> ⊢ 0 < ∫ (y : Space), ↑f (R⁻¹ • (y - a)) ^ 2
  · rw [I (f · ^ 2)]; /-> ⊢ 0 < R ^ 3 * ∫ (y : Space), ↑f y ^ 2 -/ positivity
  --> ⊢ ∫ (y : Space), g3 (fun y => ↑f (R⁻¹ • (y - a))) y ≤ … * ∫ (y : Space), ↑f (R⁻¹ • (y - a)) ^ 2
  · simp only [g, integral_div, I (f · ^ 2), I (g3 f)]; apply le_of_eq; /-> ⊢ (R ^ 3 * ∫ (y : Space), g3 (↑f) y) / R ^ 2 = … * (R ^ 3 * ∫ (y : Space), ↑f y ^ 2) -/ field_simp

def SW (w : Space → ℝ) (x : Cfg N) := ∑ j, w (x j)
lemma SW_sm {w} (h : ContDiff ℝ (⊤ : ℕ∞) w) : ContDiff ℝ (⊤ : ℕ∞) (SW (N := N) w) := by unfold SW; fun_prop
lemma SW_sy (w) : Sy (SW (N := N) w) := fun σ x => Equiv.sum_comp σ fun j => w (x j)
lemma SW_d {w} (h : ContDiff ℝ (⊤ : ℕ∞) w) (i k) (x : Cfg N) : D i k (SW w) x = d3 k w (x i) := by
  have s : ∀ j, ContDiff ℝ (⊤ : ℕ∞) fun x : Cfg N => w (x j) := by fun_prop
  refine (Dv_sum univ (fun j => smd (s j) x) _).trans ((sum_eq_single i (fun j _ n => ?_) (by simp)).trans (Dv_eq (s i) h (by simp)))
  --> j : Fin N;  x✝ : j ∈ univ;  n : j ≠ i  ⊢ Dv (Pi.single i (ek k)) (fun x => w (x j)) x = 0
  exact (Dv_eq (s j) contDiff_const (by simp [n])).trans (Dv_const (w (x j)) x x)
lemma ax_d (a b) : ‖ax a - ax b‖ = |a - b| := by
  rw [← abs_norm, ← sq_eq_sq_iff_abs_eq_abs, nsq]; simp [ax, Fin.sum_univ_three]

lemma zhis {sp : Fin (N + 1) → Prop} {E E' d γ : ℝ} (hZ : 0 ≤ Z) (h : LB Z sp E) (i : Fin (N + 1)) (h' : LB Z (fun j => sp (i.succAbove j)) E')
    (d0 : 0 < d) (d1 : d < 1 / 4) (g0 : 0 < γ) (ev : ∀ᶠ R in atTop, 2 * γ + (N / (1 - 3 * d) - Z / (1 + 2 * d)) ≤ (E - E') * R) :
    ∃ η > 0, LB Z (fun j => sp (i.succAbove j)) (E' + η) := by
  obtain ⟨C, _, b1⟩ := bump (r1 := 1 - 2 * d) (r2 := 1 - d) (by linarith) (by linarith)
  --> C : ℝ
  --> b1 : ∀ (a : Space) (R : ℝ), 0 < R → ∃ b, Tst b ∧ (∀ (y : Space), 0 ≤ b y) ∧ (∀ (y : Space), ‖y - a‖ ≤ (1 - 2 * d) * R → b y = 1) ∧ (∀ (y : Space), b y ≠ 0 → ‖y - a‖ ≤ (1 - d) * R) ∧ (∀ (y : Space), g3 b y ≤ C ^ 2 / R ^ 2) ∧ 0 < ∫ (y : Space), b y ^ 2 ∧ ∫ (y : Space), g3 b y ≤ w✝ / R ^ 2 * ∫ (y : Space), b y ^ 2
  obtain ⟨_, T, b2⟩ := bump (half_pos d0) (half_lt_self d0)
  --> b1 : ∀ (a : Space) (R : ℝ), 0 < R → ∃ b, Tst b ∧ (∀ (y : Space), 0 ≤ b y) ∧ … ∧ … ∧ … ∧ 0 < ∫ (y : Space), b y ^ 2 ∧ ∫ (y : Space), g3 b y ≤ w✝¹ / R ^ 2 * ∫ (y : Space), b y ^ 2
  --> T : ℝ
  --> b2 : ∀ (a : Space) (R : ℝ), 0 < R → ∃ b, Tst b ∧ (∀ (y : Space), 0 ≤ b y) ∧ (∀ (y : Space), ‖y - a‖ ≤ d / 2 * R → b y = 1) ∧ (∀ (y : Space), b y ≠ 0 → ‖y - a‖ ≤ d * R) ∧ (∀ (y : Space), g3 b y ≤ w✝ ^ 2 / R ^ 2) ∧ 0 < ∫ (y : Space), b y ^ 2 ∧ ∫ (y : Space), g3 b y ≤ T / R ^ 2 * ∫ (y : Space), b y ^ 2
  let f : ContDiffBump (0 : ℝ) := ⟨1 / 2, 1, by norm_num, by norm_num⟩
  have fs : Sm f := f.contDiff
  obtain ⟨L, hL⟩ := (fs.continuous_deriv (by simp)).bounded_above_of_compact_support f.hasCompactSupport.deriv
  --> L : ℝ;  hL : ∀ (x : ℝ), ‖deriv (↑f) x‖ ≤ L
  have s0 : 0 < Real.sin 1 := Real.sin_pos_of_pos_of_le_one one_pos le_rfl
  set B := L ^ 2 / 2 * (N * C ^ 2)
  have key : ∀ᶠ R in atTop, 0 < R ∧ ∃ S : Cfg N → ℝ, (∀ x, (∀ j, ‖x j - ax 0‖ ∉ Set.Ico (d * R) (2 * R)) → S x = Real.sin 1) ∧ ∀ ψ, Tst ψ → Anti (fun j => sp (i.succAbove j)) ψ →
      ∃ I, HI volume (fun x => (S x * ψ x) ^ 2) I ∧ γ / R * I ≤ En Z ψ + (B / R ^ 2 - E') * Nm ψ := by
    filter_upwards [ev, eventually_gt_atTop 0, eventually_ge_atTop (6 / d), eventually_ge_atTop (T / 2 / γ)] with R e R0 R1 R2
    --> R : ℝ;  e : 2 * γ + (↑N / (1 - 3 * d) - Z / (1 + 2 * d)) ≤ (E - E') * R;  R0 : 0 < R;  R1 : 6 / d ≤ R
    --> R2 : T / 2 / γ ≤ R
    rw [div_le_iff₀ (by assumption)] at R1 R2
    --> R1 : 6 ≤ R * d;  R2 : T / 2 ≤ R * γ
    obtain ⟨b, tb, bn, bi, bo, bg, -⟩ := b1 (ax R) R R0
    --> b : Space → ℝ;  tb : Tst b;  bn : ∀ (y : Space), 0 ≤ b y
    --> bi : ∀ (y : Space), ‖y - ax R‖ ≤ (1 - 2 * d) * R → b y = 1
    --> bo : ∀ (y : Space), b y ≠ 0 → ‖y - ax R‖ ≤ (1 - d) * R;  bg : ∀ (y : Space), g3 b y ≤ C ^ 2 / R ^ 2
    obtain ⟨u, tu, -, -, uo, -, up, ug⟩ := b2 (ax R) R R0
    --> u : Space → ℝ;  tu : Tst u;  uo : ∀ (y : Space), u y ≠ 0 → ‖y - ax R‖ ≤ d * R
    --> up : 0 < ∫ (y : Space), u y ^ 2;  ug : ∫ (y : Space), g3 u y ≤ T / R ^ 2 * ∫ (y : Space), u y ^ 2
    have dR := mul_lt_mul_of_pos_right d1 R0
    --> dR : d * R < 1 / 4 * R
    have nr : ∀ y z, |z| ≤ 6 → |‖y - ax z‖ - (R - z)| ≤ ‖y - ax R‖ := fun y z l => by
      --> y : Space;  z : ℝ;  l : |z| ≤ 6  ⊢ |‖y - ax z‖ - (R - z)| ≤ ‖y - ax R‖
      have := abs_norm_sub_norm_le (y - ax z) (ax R - ax z)
      --> this : |‖y - ax z‖ - ‖ax R - ax z‖| ≤ ‖y - ax z - (ax R - ax z)‖
      rwa [ax_d, abs_of_pos (a := R - z) (by linarith [le_abs_self z]), sub_sub_sub_cancel_right] at this
    refine ⟨R0, fun x => Real.sin (f (SW b x)), fun x l => ?_, fun ψ t an => ?_⟩
    --> x : Cfg N;  l : ∀ (j : Fin N), ‖x j - ax 0‖ ∉ Set.Ico (d * R) (2 * R)
    --> ⊢ (fun x => Real.sin (↑f (SW b x))) x = Real.sin 1
    · have : SW b x = 0 := sum_eq_zero fun j _ => by
        --> j : Fin N;  x✝ : j ∈ univ  ⊢ b (x j) = 0
        by_contra c
        --> c : ¬b (x j) = 0  ⊢ False
        have := abs_le.1 ((nr (x j) 0 (by simp)).trans (bo _ c))
        --> this : -((1 - d) * R) ≤ ‖x j - ax 0‖ - (R - 0) ∧ ‖x j - ax 0‖ - (R - 0) ≤ (1 - d) * R
        exact l j ⟨by linarith, by linarith⟩
      simp only [this, f.one_of_mem_closedBall (Metric.mem_closedBall_self f.rIn_pos.le)]
    --> ψ : Cfg N → ℝ;  t : Tst ψ;  an : Anti (fun j => sp (i.succAbove j)) ψ
    --> ⊢ ∃ I, HI volume (fun x => ((fun x => Real.sin (↑f (SW b x))) x * ψ x) ^ 2) I ∧ …
    have ws := SW_sm (N := N) tb.sm
    --> ws : ContDiff ℝ (↑⊤) (SW b)
    have t1 : Tst fun x => Real.sin (f (SW b x)) * ψ x := t.mul (fs.comp ws).sin
    have t2 : Tst fun x => Real.cos (f (SW b x)) * ψ x := t.mul (fs.comp ws).cos
    refine ⟨_, t1.nm, ?_⟩
    --> ⊢ (γ / R * Nm fun x => Real.sin (↑f (SW b x)) * ψ x) ≤ En Z ψ + (B / R ^ 2 - E') * Nm ψ
    have k2 := h' _ t2 (an.mul (SW_sy b) fun t => Real.cos (f t))
    --> k2 : (E' * Nm fun x => Real.cos (↑f (SW b x)) * ψ x) ≤ En Z fun x => Real.cos (↑f (SW b x)) * ψ x
    have k1 := h.add i t1 (an.mul (SW_sy b) fun t => Real.sin (f t)) tu (ax R) (r2 := (1 - 2 * d) * R) (c := (N / (1 - 3 * d) - Z / (1 + 2 * d)) / R) (by linarith) uo
      (fun x n j => by
        --> x : Cfg N;  n : Real.sin (↑f (SW b x)) * ψ x ≠ 0;  j : Fin N  ⊢ (1 - 2 * d) * R ≤ ‖x j - ax R‖
        contrapose! n
        --> n : ‖x j - ax R‖ < (1 - 2 * d) * R  ⊢ Real.sin (↑f (SW b x)) * ψ x = 0
        have : 1 ≤ SW b x := (bi _ n.le).ge.trans (single_le_sum (f := fun j => b (x j)) (fun _ _ => bn _) (mem_univ j))
        simp [f.zero_of_le_dist (x := SW b x) (this.trans (by simp [le_abs_self]))])
      (fun y n => by
        --> y : Space;  n : u y ≠ 0
        --> ⊢ ↑N / ((1 - 2 * d) * R - d * R) - Z * vn y ≤ (↑N / (1 - 3 * d) - Z / (1 + 2 * d)) / R
        have v : ∀ z, |z| ≤ 6 → 1 / ((1 + 2 * d) * R) ≤ 1 / ‖y - ax z‖ := fun z l => by
          --> z : ℝ;  l : |z| ≤ 6  ⊢ 1 / ((1 + 2 * d) * R) ≤ 1 / ‖y - ax z‖
          have := abs_le.1 ((nr y z l).trans (uo _ n))
          --> this : -(d * R) ≤ ‖y - ax z‖ - (R - z) ∧ ‖y - ax z‖ - (R - z) ≤ d * R
          have := abs_le.1 l
          --> this : -6 ≤ z ∧ z ≤ 6
          exact one_div_le_one_div_of_le (by linarith) (by linarith)
        have : 1 / ((1 + 2 * d) * R) ≤ vn y := by
          unfold vn
          --> ⊢ 1 / ((1 + 2 * d) * R) ≤ 4 / 9 * (1 / ‖y - ax 2.266‖) + 3 / 9 * (1 / ‖y - ax (-2.683)‖) + 1 / 9 * (1 / ‖y - ax (-5.932)‖) + 1 / 9 * (1 / ‖y - ax 4.916‖)
          linarith [v 2.266 (by norm_num), v (-2.683) (by norm_num), v (-5.932) (by norm_num), v 4.916 (by norm_num)]
        rw [sub_div, div_div, div_div, div_eq_mul_one_div Z, show (1 - 2 * d) * R - d * R = (1 - 3 * d) * R by ring]
        --> ⊢ ↑N / ((1 - 3 * d) * R) - Z * vn y ≤ ↑N / ((1 - 3 * d) * R) - Z * (1 / ((1 + 2 * d) * R))
        gcongr) up ug
    --> k1 : ((E - (↑N / (1 - 3 * d) - Z / (1 + 2 * d)) / R - T / R ^ 2 / 2) * Nm fun x => Real.sin (↑f (SW b x)) * ψ x) ≤ En Z fun x => Real.sin (↑f (SW b x)) * ψ x
    have k3 := (((t1.en Z).add (t2.en Z)).sub ((t1.nm.add t2.nm).mul E')).le ((t.en Z).add (t.nm.mul (B / R ^ 2 - E'))) fun x => by
      --> x : Cfg N
      --> ⊢ ed Z (fun x => Real.sin (↑f (SW b x)) * ψ x) x + ed Z (fun x => Real.cos (↑f (SW b x)) * ψ x) x - E' * ((Real.sin (↑f (SW b x)) * ψ x) ^ 2 + (Real.cos (↑f (SW b x)) * ψ x) ^ 2) ≤ ed Z ψ x + (B / R ^ 2 - E') * ψ x ^ 2
      have df := (smd fs (SW b x)).hasDerivAt
      --> df : HasDerivAt (↑f) (deriv (↑f) (SW b x)) (SW b x)
      rw [ed_mul t.sm ws df.sin, ed_mul t.sm ws df.cos]
      have g : GG (SW b) x ≤ N * (C ^ 2 / R ^ 2) := by
        simpa [GG, G, SW_d tb.sm, g3] using sum_le_sum (s := univ) fun j _ => bg (x j)
      have l : deriv f (SW b x) ^ 2 ≤ L ^ 2 := sq_le_sq.2 ((hL _).trans (le_abs_self L))
      have g0 := GG_nn (SW b) x
      --> g0 : 0 ≤ GG (SW b) x  ⊢ (long)
      have : deriv f (SW b x) ^ 2 / 2 * GG (SW b) x * ψ x ^ 2 ≤ L ^ 2 / 2 * (N * (C ^ 2 / R ^ 2)) * ψ x ^ 2 := by gcongr
      simp only [mul_pow, Real.cos_sq', B]
      linear_combination this
    --> k3 : ((En Z fun x => Real.sin (↑f (SW b x)) * ψ x) + En Z fun x => Real.cos (↑f (SW b x)) * ψ x) - E' * ((Nm fun x => Real.sin (↑f (SW b x)) * ψ x) + Nm fun x => Real.cos (↑f (SW b x)) * ψ x) ≤ En Z ψ + (B / R ^ 2 - E') * Nm ψ
    have : γ / R ≤ E - E' - (N / (1 - 3 * d) - Z / (1 + 2 * d)) / R - T / R ^ 2 / 2 := by
      generalize (N / (1 - 3 * d) - Z / (1 + 2 * d) : ℝ) = κ at e
      --> κ : ℝ;  e : 2 * γ + κ ≤ (E - E') * R  ⊢ γ / R ≤ E - E' - κ / R - T / R ^ 2 / 2
      field_simp; /-> ⊢ γ * R * 2 ≤ R * (R * (E - E') - κ) * 2 - T -/ nlinarith
    linarith [mul_le_mul_of_nonneg_right this (Nm_nn fun x => Real.sin (f (SW b x)) * ψ x)]
  obtain ⟨R0, key⟩ := eventually_atTop.1 key
  --> R0 : ℝ
  --> key : ∀ (b : ℝ), R0 ≤ b → 0 < b ∧ ∃ S, (∀ (x : Cfg N), (∀ (j : Fin N), ‖x j - ax 0‖ ∉ Set.Ico (d * b) (2 * b)) → S x = Real.sin 1) ∧ ∀ (ψ : Cfg N → ℝ), Tst ψ → … → ∃ I, … ∧ γ / b * I ≤ En Z ψ + (B / b ^ 2 - E') * Nm ψ
  have q1 : 1 ≤ 2 / d := by rw [le_div_iff₀ d0]; /-> ⊢ 1 * d ≤ 2 -/ linarith
  set c := γ / (2 / d) ^ N * Real.sin 1 ^ 2 / (N + 1) with hc
  have c0 : 0 < c := by positivity
  obtain ⟨R, R1, R2⟩ := ((eventually_ge_atTop R0).and (eventually_gt_atTop (B / c))).exists
  --> R : ℝ;  R1 : R0 ≤ R;  R2 : B / c < R
  have Rp := (key R R1).1
  --> Rp : 0 < R
  have Rk : ∀ k : ℕ, R ≤ R * (2 / d) ^ k := fun k => le_mul_of_one_le_right Rp.le (one_le_pow₀ q1)
  choose S S1 S2 using fun k : Fin (N + 1) => (key _ (R1.trans (Rk k))).2
  --> S : Fin (N + 1) → Cfg N → ℝ
  --> S1 : ∀ (k : Fin (N + 1)) (x : Cfg N), (∀ (j : Fin N), ‖x j - ax 0‖ ∉ Set.Ico (d * (R * (2 / d) ^ ↑k)) (2 * (R * (2 / d) ^ ↑k))) → S k x = Real.sin 1
  --> S2 : ∀ (k : Fin (N + 1)) (ψ : Cfg N → ℝ), Tst ψ → Anti (fun j => sp (i.succAbove j)) ψ → ∃ I, HI volume (fun x => (S k x * ψ x) ^ 2) I ∧ γ / (R * (2 / d) ^ ↑k) * I ≤ En Z ψ + (B / (R * (2 / d) ^ ↑k) ^ 2 - E') * Nm ψ
  refine ⟨c / R - B / R ^ 2, by rw [div_lt_iff₀ c0] at R2; rw [gt_iff_lt, sub_pos]; field_simp; linarith, fun ψ t an => ?_⟩
  --> ψ : Cfg N → ℝ;  t : Tst ψ;  an : Anti (fun j => sp (i.succAbove j)) ψ
  --> ⊢ (E' + (c / R - B / R ^ 2)) * Nm ψ ≤ En Z ψ
  choose I I1 I2 using fun k => S2 k ψ t an
  --> I : Fin (N + 1) → ℝ;  I1 : ∀ (k : Fin (N + 1)), HI volume (fun x => (S k x * ψ x) ^ 2) (I k)
  --> I2 : ∀ (k : Fin (N + 1)), γ / (R * (2 / d) ^ ↑k) * I k ≤ En Z ψ + (B / (R * (2 / d) ^ ↑k) ^ 2 - E') * Nm ψ
  have k1 := (t.nm.mul (Real.sin 1 ^ 2)).le (HI.sum univ I1) fun x => by
    --> x : Cfg N  ⊢ Real.sin 1 ^ 2 * ψ x ^ 2 ≤ ∑ i, (S i x * ψ x) ^ 2
    obtain ⟨k, hk⟩ : ∃ k, S k x = Real.sin 1 := by
      by_contra! n
      --> n : ∀ (k : Fin (N + 1)), S k x ≠ Real.sin 1  ⊢ False
      choose j hj using fun k => not_forall_not.1 (mt (S1 k x) (n k))
      --> j : Fin (N + 1) → Fin N
      --> hj : ∀ (k : Fin (N + 1)), ‖x (j k) - ax 0‖ ∈ Set.Ico (d * (R * (2 / d) ^ ↑k)) (2 * (R * (2 / d) ^ ↑k))
      refine absurd (Fintype.card_le_of_injective j (.of_lt_imp_ne fun k l lt e => ?_)) (by simp)
      --> k l : Fin (N + 1);  lt : k < l;  e : j k = j l
      refine (hj k).2.not_ge (le_trans ?_ (e ▸ (hj l).1))
      --> ⊢ 2 * (R * (2 / d) ^ ↑k) ≤ d * (R * (2 / d) ^ ↑l)
      calc _ = d * (R * (2 / d) ^ (k.val + 1)) := by rw [pow_succ]; /-> ⊢ 2 * (R * (2 / d) ^ ↑k) = d * (R * ((2 / d) ^ ↑k * (2 / d))) -/ field_simp
        _ ≤ _ := by gcongr; /-> ⊢ ↑k + 1 ≤ ↑l -/ exact lt
    rw [← mul_pow, ← hk]
    --> ⊢ (S k x * ψ x) ^ 2 ≤ ∑ i, (S i x * ψ x) ^ 2
    exact single_le_sum (f := fun k => (S k x * ψ x) ^ 2) (fun _ _ => sq_nonneg _) (mem_univ k)
  --> k1 : Real.sin 1 ^ 2 * Nm ψ ≤ ∑ i, I i
  have k2 : ∑ k, γ / (R * (2 / d) ^ N) * I k ≤ ∑ k : Fin (N + 1), (En Z ψ + (B / R ^ 2 - E') * Nm ψ) := sum_le_sum fun k _ => by
    --> k : Fin (N + 1);  x✝ : k ∈ univ  ⊢ γ / (R * (2 / d) ^ N) * I k ≤ En Z ψ + (B / R ^ 2 - E') * Nm ψ
    have := (I1 k).nn fun _ => sq_nonneg _
    --> this : 0 ≤ I k
    have := Nm_nn ψ
    --> this : 0 ≤ Nm ψ
    have := Rk k
    --> this : R ≤ R * (2 / d) ^ ↑k
    have := k.is_le
    --> this : ↑k ≤ N
    refine le_trans ?_ ((I2 k).trans ?_) <;> gcongr
  rw [← mul_sum, sum_const, card_univ, Fintype.card_fin, nsmul_eq_mul] at k2
  --> k2 : γ / (R * (2 / d) ^ N) * ∑ i, I i ≤ ↑(N + 1) * (En Z ψ + (B / R ^ 2 - E') * Nm ψ)
  have : c / R * Nm ψ ≤ En Z ψ + (B / R ^ 2 - E') * Nm ψ := by
    refine le_of_mul_le_mul_left (le_trans (le_of_eq ?_) ((mul_le_mul_of_nonneg_left k1 (by positivity)).trans k2)) (by positivity)
    --> ⊢ ↑(N + 1) * (c / R * Nm ψ) = γ / (R * (2 / d) ^ N) * (Real.sin 1 ^ 2 * Nm ψ)
    rw [hc]; push_cast; /-> ⊢ (↑N + 1) * (γ / (2 / d) ^ N * Real.sin 1 ^ 2 / (↑N + 1) / R * Nm ψ) = … -/ field_simp
  linarith

lemma lieb {sp : Fin (N + 1) → Prop} (hZ : 0 ≤ Z) {W : Cfg (N + 1) → ℝ} (hW : ContDiff ℝ (⊤ : ℕ∞) W) (sy : Sy W) (W0 : ∀ x, 0 < W x) {E : ℝ}
    (h : ∀ ψ, Tst ψ → Anti sp ψ → ∃ I, 0 ≤ I ∧ HI volume (fun x => W x * (ed Z ψ x - E * ψ x ^ 2) + ψ x * cr W ψ x / 2) I) : LB Z sp E := by
  intro φ tφ aφ
  --> φ : Cfg (N + 1) → ℝ;  tφ : Tst φ;  aφ : Anti sp φ  ⊢ E * Nm φ ≤ En Z φ
  by_contra! lt
  --> lt : En Z φ < E * Nm φ  ⊢ False
  let S := {e | ∃ ψ, Tst ψ ∧ Anti sp ψ ∧ tsupport ψ ⊆ tsupport φ ∧ En Z ψ < e * Nm ψ}
  obtain ⟨E1, h1⟩ := LB_ex hZ sp
  --> E1 : ℝ;  h1 : LB Z sp E1
  have bd : BddBelow S := ⟨E1, fun e ⟨ψ, t, a, _, l⟩ => (lt_of_mul_lt_mul_right ((h1 ψ t a).trans_lt l) (Nm_nn ψ)).le⟩
  have op : ∀ e ∈ S, sInf S < e := fun e ⟨ψ, t, a, s, l⟩ => by
    --> e : ℝ;  x✝ : e ∈ S;  ψ : Cfg (N + 1) → ℝ;  t : Tst ψ;  a : Anti sp ψ;  s : tsupport ψ ⊆ tsupport φ
    --> l : En Z ψ < e * Nm ψ  ⊢ sInf S < e
    obtain ⟨e', l1, l2⟩ := (((continuous_mul_const (Nm ψ)).tendsto e).eventually_const_lt l).exists_lt
    --> e' : ℝ;  l1 : e' < e;  l2 : En Z ψ < e' * Nm ψ
    exact (csInf_le bd ⟨ψ, t, a, s, l2⟩).trans_lt l1
  have mE : E ∈ S := ⟨φ, tφ, aφ, le_rfl, lt⟩
  have g0 := sub_pos.2 (op E mE)
  --> g0 : 0 < E - sInf S
  obtain ⟨m, m0, hm⟩ := tφ.cs.exists_forall_le' hW.continuous.continuousOn fun x _ => W0 x
  --> m : ℝ;  m0 : 0 < m;  hm : ∀ b ∈ tsupport φ, m ≤ W b
  set γ := (E - sInf S) * m / 2 with hγ
  have γ0 : 0 < γ := by positivity
  have cW := hW.continuous
  --> cW : Continuous W
  obtain ⟨T, T0, hT⟩ := (tφ.cs.bddAbove_image (f := fun x => W x + 1 + GG W x / γ) (Continuous.continuousOn (by fun_prop))).exists_ge 1
  --> T : ℝ;  T0 : 1 ≤ T;  hT : ∀ y ∈ (fun x => W x + 1 + GG W x / γ) '' tsupport φ, y ≤ T
  obtain ⟨e, ⟨ψ, t, a, s, l⟩, le⟩ := exists_lt_of_csInf_lt ⟨E, mE⟩ (lt_add_of_pos_right (sInf S) (show 0 < γ / T by positivity))
  --> e : ℝ;  le : e < sInf S + γ / T;  ψ : Cfg (N + 1) → ℝ;  t : Tst ψ;  a : Anti sp ψ
  --> s : tsupport ψ ⊆ tsupport φ;  l : En Z ψ < e * Nm ψ
  have hT : ∀ x ∈ tsupport ψ, W x + 1 + GG W x / γ ≤ T := fun x k => hT _ ⟨x, s k, rfl⟩
  have ps : ∀ x ∈ tsupport ψ, 0 < T - W x := fun x k => by linarith [hT x k, div_nonneg (GG_nn W x) γ0.le]
  have t1 : Tst fun x => √(T - W x) * ψ x := ⟨contDiff_iff_contDiffAt.2 fun x => by
    --> x : Cfg (N + 1)  ⊢ ContDiffAt ℝ (↑⊤) (fun x => √(T - W x) * ψ x) x
    by_cases k : x ∈ tsupport ψ
    --> k : x ∈ tsupport ψ
    · exact ((contDiff_const.sub hW).contDiffAt.sqrt (ps x k).ne').mul t.sm.contDiffAt
    --> k : x ∉ tsupport ψ
    · exact contDiffAt_const.congr_of_eventuallyEq (notMem_tsupport_iff_eventuallyEq.1 fun c => k (tsupport_mul_subset_right c)), t.cs.mul_left⟩
  have k1 := not_lt.1 fun c => (op (sInf S) ⟨_, t1, a.mul sy fun t => √(T - t), tsupport_mul_subset_right.trans s, c⟩).false
  --> k1 : (sInf S * Nm fun x => √(T - W x) * ψ x) ≤ En Z fun x => √(T - W x) * ψ x
  obtain ⟨I, I0, hI⟩ := h ψ t a
  --> I : ℝ;  I0 : 0 ≤ I;  hI : HI volume (fun x => W x * (ed Z ψ x - E * ψ x ^ 2) + ψ x * cr W ψ x / 2) I
  have k2 := (((t1.en Z).sub (t1.nm.mul (sInf S))).add hI).le ((((t.en Z).sub (t.nm.mul (sInf S))).mul T).sub (t.nm.mul γ)) fun x => by
    --> x : Cfg (N + 1)
    --> ⊢ ed Z (fun x => √(T - W x) * ψ x) x - sInf S * (√(T - W x) * ψ x) ^ 2 + (W x * (ed Z ψ x - E * ψ x ^ 2) + ψ x * cr W ψ x / 2) ≤ T * (ed Z ψ x - sInf S * ψ x ^ 2) - γ * ψ x ^ 2
    by_cases k : x ∈ tsupport ψ
    --> k : x ∈ tsupport ψ
    · have p := ps x k
      --> p : 0 < T - W x
      have q := Real.sqrt_pos.2 p
      --> q : 0 < √(T - W x)
      rw [ed_mul t.sm hW (((hasDerivAt_id' (W x)).const_sub T).sqrt p.ne'), show √(T - W x) * (-1 / (2 * √(T - W x))) = -1 / 2 by field_simp]
      --> ⊢ √(T - W x) ^ 2 * ed Z ψ x + -1 / 2 * ψ x * cr W ψ x + (-1 / (2 * √(T - W x))) ^ 2 / 2 * GG W x * ψ x ^ 2 - sInf S * (√(T - W x) * ψ x) ^ 2 + … ≤ …
      have : (-1 / (2 * √(T - W x))) ^ 2 / 2 * GG W x ≤ (E - sInf S) * W x - γ := by
        refine le_trans (b := γ) ?_ (by nlinarith [hm x (s k)])
        --> ⊢ (-1 / (2 * √(T - W x))) ^ 2 / 2 * GG W x ≤ γ
        have := (div_le_iff₀ γ0).1 (show GG W x / γ ≤ T - W x by linarith [hT x k])
        --> this : GG W x ≤ (T - W x) * γ
        rw [div_pow, mul_pow, Real.sq_sqrt p.le]; field_simp; /-> ⊢ GG W x ≤ 2 ^ 3 * (T - W x) * γ -/ linarith [GG_nn W x]
      rw [mul_pow, Real.sq_sqrt p.le]
      --> ⊢ (T - W x) * ed Z ψ x + -1 / 2 * ψ x * cr W ψ x + … - sInf S * ((T - W x) * ψ x ^ 2) + … ≤ …
      linarith [mul_le_mul_of_nonneg_right this (sq_nonneg (ψ x))]
    --> k : x ∉ tsupport ψ
    · have k' : x ∉ tsupport fun x => √(T - W x) * ψ x := fun c => k (tsupport_mul_subset_right c)
      simp [ed, GG, G, D, Dv_zero k, Dv_zero k', image_eq_zero_of_notMem_tsupport k]
  --> k2 : ((En Z fun x => √(T - W x) * ψ x) - sInf S * Nm fun x => √(T - W x) * ψ x) + I ≤ T * (En Z ψ - sInf S * Nm ψ) - γ * Nm ψ
  have Tp : 0 < T := by linarith
  have := (lt_div_iff₀ Tp).1 (sub_lt_iff_lt_add'.2 le)
  --> this : (e - sInf S) * T < γ
  nlinarith [mul_lt_mul_of_pos_left l Tp, mul_le_mul_of_nonneg_right this.le (Nm_nn ψ)]

lemma zh1 {sp : Fin (N + 1) → Prop} {E E' : ℝ} (hZ : 0 ≤ Z) (h : LB Z sp E) (i : Fin (N + 1)) (h' : LB Z (fun j => sp (i.succAbove j)) E') :
    LB Z (fun j => sp (i.succAbove j)) E := by
  by_contra n
  --> n : ¬LB Z (fun j => sp (i.succAbove j)) E  ⊢ False
  let S := {e | LB Z (fun j => sp (i.succAbove j)) e}
  have lt : ∀ e ∈ S, e < E := fun e l => not_le.1 fun c => n fun ψ t a => (mul_le_mul_of_nonneg_right c (Nm_nn ψ)).trans (l ψ t a)
  have bd : BddAbove S := ⟨E, fun e l => (lt e l).le⟩
  have cl : IsClosed S := by
    simp only [S, LB, Set.setOf_forall]
    --> ⊢ IsClosed (⋂ i_1, ⋂ (_ : Tst i_1), ⋂ (_ : Anti (fun j => sp (i.succAbove j)) i_1), {x | x * Nm i_1 ≤ En Z i_1})
    exact isClosed_iInter fun _ => isClosed_iInter fun _ => isClosed_iInter fun _ => isClosed_le (by fun_prop) (by fun_prop)
  have m := cl.csSup_mem ⟨E', h'⟩ bd
  --> m : sSup S ∈ S
  obtain ⟨η, p, l⟩ := zhis (d := 1 / 5) hZ h i m (by norm_num) (by norm_num) one_pos
    ((tendsto_id.const_mul_atTop (sub_pos.2 (lt _ m))).eventually_ge_atTop _)
  --> η : ℝ;  p : η > 0;  l : LB Z (fun j => sp (i.succAbove j)) (sSup S + η)
  linarith [le_csSup bd l]

abbrev up (N k : ℕ) : Fin N → Prop := fun i => i.val < k
lemma z98 {E} (hZ : 0 ≤ Z) (h : LB Z (up 9 5) E) : LB Z (up 8 4) E :=
  (zh1 hZ h 0 (LB_ex hZ _).choose_spec).perm 1 (by decide)
lemma z109 {E} (hZ : 0 ≤ Z) (h : LB Z (up 10 5) E) : LB Z (up 9 5) E :=
  (zh1 hZ h 9 (LB_ex hZ _).choose_spec).perm 1 (by decide)
lemma LB_ne (hZ : 0 ≤ Z) : ∀ N (sp : Fin N → Prop), ¬ LB Z sp 1
  | 0, sp => fun h => by
    --> ⊢ False
    have := h (fun _ => 1) ⟨contDiff_const, .of_compactSpace _⟩ fun i => i.elim0
    --> this : (1 * Nm fun x => 1) ≤ En Z fun x => 1
    simp [En, Nm, ed, GG, pot, Measure.real, volume_pi] at this
    --> this : 1 ≤ 0
    linarith
  | 1, sp => fun h => LB_ne hZ 0 _ (zh1 hZ h 0 (E' := 0) fun ψ _ _ => by simp [En, ed, GG, pot])
  | N + 2, sp => fun h => LB_ne hZ (N + 1) _ (zh1 hZ h 0 (LB_ex hZ _).choose_spec)
lemma LB9 {E} (h : LB Z (up 9 5) E) (i : Fin 10) : LB Z (fun j => up 10 5 (i.succAbove j)) E := by
  by_cases c : i.val < 5
  --> c : ↑i < 5
  · exact h.perm Fin.revPerm (by revert i; /-> ⊢ ∀ (i : Fin 10), ↑i < 5 → ∀ (i_1 j : Fin 9), (up 9 5 (Fin.revPerm i_1) ↔ up 9 5 (Fin.revPerm j)) → (up 10 5 (i.succAbove i_1) ↔ up 10 5 (i.succAbove j)) -/ decide)
  --> c : ¬↑i < 5
  · exact h.perm 1 (by revert i; /-> ⊢ ∀ (i : Fin 10), ¬↑i < 5 → ∀ (i_1 j : Fin 9), (up 9 5 (1 i_1) ↔ up 9 5 (1 j)) → (up 10 5 (i.succAbove i_1) ↔ up 10 5 (i.succAbove j)) -/ decide)

lemma final {L U : ℝ} (hU : 9 < U) (h : ∀ Z E, 0 < Z → Z < L → LB Z (up 9 5) E → LB Z (up 10 5) E) : Claim L ∧ ¬ Claim U := by
  have iff := fun N Z (hZ : 0 < Z) => LB_iff (N := N) hZ.le ⟨1, LB_ne hZ.le _ _⟩
  --> iff : ∀ (N : ℕ) (Z : ℝ), 0 < Z → ∀ (E : ℝ), LB Z (fun i => ↑i < 5) E ↔ E ≤ E0 (N + 1) Z
  obtain ⟨Z, z1, z2⟩ := exists_between hU
  --> Z : ℝ;  z1 : 9 < Z;  z2 : Z < U
  have z0 : 0 < Z := by linarith
  have m : Z ∈ {Z : ℝ | 0 < Z ∧ (molecule 10 5 (scaled Z)).groundEnergy < (molecule 9 5 (scaled Z)).groundEnergy} := by
    refine ⟨z0, not_le.1 fun c => ?_⟩
    --> c : (molecule 9 5 (scaled Z)).groundEnergy ≤ (molecule 10 5 (scaled Z)).groundEnergy  ⊢ False
    have ct : ContinuousAt (fun d : ℝ => 9 / (1 - 3 * d) - Z / (1 + 2 * d)) 0 := by fun_prop (disch := norm_num)
    obtain ⟨d, d0, d1, d2⟩ := ((eventually_lt_nhds (show (0 : ℝ) < 1 / 4 by norm_num)).and (ct.eventually_lt_const (u := 0) (by simpa))).exists_gt
    --> d : ℝ;  d0 : 0 < d;  d1 : d < 1 / 4;  d2 : 9 / (1 - 3 * d) - Z / (1 + 2 * d) < 0
    obtain ⟨η, p, l⟩ := zhis z0.le ((iff 9 Z z0 (E0 9 Z)).2 (sub_le_sub_right c _)) 9 (LB9 ((iff 8 Z z0 _).2 le_rfl) 9) d0 d1 (half_pos (neg_pos.2 d2))
      (.of_forall fun R => by push_cast; /-> R : ℝ  ⊢ 2 * (-(9 / (1 - 3 * d) - Z / (1 + 2 * d)) / 2) + (9 / (1 - 3 * d) - Z / (1 + 2 * d)) ≤ (E0 9 Z - E0 9 Z) * R -/ linarith)
    --> η : ℝ;  p : η > 0;  l : LB Z (fun j => ↑(Fin.succAbove 9 j) < 5) (E0 (8 + 1) Z + η)
    linarith [(iff 8 Z z0 _).1 (l.perm 1 (by decide))]
  refine ⟨le_csInf ⟨Z, m⟩ fun Z ⟨p, l⟩ => not_lt.1 fun c => ?_, not_le.2 ((csInf_le ⟨0, fun _ k => k.1.le⟩ m).trans_lt z2)⟩
  --> z1 : 9 < Z✝;  z2 : Z✝ < U;  z0 : 0 < Z✝
  --> m : Z✝ ∈ {Z | 0 < Z ∧ (molecule 10 5 (scaled Z)).groundEnergy < (molecule 9 5 (scaled Z)).groundEnergy}
  --> p : 0 < Z;  l : (molecule 10 5 (scaled Z)).groundEnergy < (molecule 9 5 (scaled Z)).groundEnergy
  --> c : Z < L  ⊢ False
  exact l.not_ge ((sub_le_sub_iff_right _).1 ((iff 9 Z p _).1 (h Z _ p c ((iff 8 Z p _).2 le_rfl))))
end PartB

section PartC1
variable {N : ℕ} {ψ : Cfg N → ℝ} {Z : ℝ}
section
open scoped Real
def hat (t : ℝ) : ℝ := max 0 (1 - |t|)
@[fun_prop] lemma hat_c : Continuous hat := by unfold hat; fun_prop
lemma hat_nn (t) : 0 ≤ hat t := le_max_left _ _
lemma hat0 {t : ℝ} (h : 1 ≤ t ∨ t ≤ -1) : hat t = 0 := max_eq_left (by rcases h with h | h <;> linarith [le_abs_self t, neg_le_abs t])
lemma hat1 {t : ℝ} (h : 0 ≤ t) (k : t ≤ 1) : hat t = 1 - t := by rw [hat, abs_of_nonneg h, max_eq_right (by linarith)]
lemma hat2 {t : ℝ} (h : -1 ≤ t) (k : t ≤ 0) : hat t = 1 + t := by rw [hat, abs_of_nonpos k, max_eq_right (by linarith)]; /-> ⊢ 1 - -t = 1 + t -/ ring
abbrev V3 := Fin 3 → ℝ
def wt (d : Fin 3) (t : ℝ) : ℝ := if d = 2 then 1 / (2 * π) else hat t
@[fun_prop] lemma wt_c (d) : Continuous (wt d) := by unfold wt; /-> ⊢ Continuous fun t => if d = 2 then 1 / (2 * π) else hat t -/ split_ifs <;> fun_prop
lemma wt_nn (d t) : 0 ≤ wt d t := by unfold wt; split_ifs; positivity; /-> h✝ : ¬d = 2  ⊢ 0 ≤ hat t -/ exact hat_nn t
def wm (d : Fin 3) : Measure ℝ := (volume.restrict (Set.Icc (-π) π)).withDensity fun t => .ofReal (wt d t)
def Bx : Set V3 := Set.univ.pi fun _ => Set.Icc (-π) π
def PM : Measure V3 := (volume.restrict Bx).withDensity fun x => .ofReal (∏ d, wt d (x d))
lemma wd_hi {X : Type} [MeasurableSpace X] {μ : Measure X} {w f : X → ℝ} (m : Measurable w) (n : ∀ x, 0 ≤ w x)
    (h : Integrable (fun x => w x * f x) μ) : HI (μ.withDensity fun x => .ofReal (w x)) f (∫ x, w x * f x ∂μ) := by
  constructor
  --> ⊢ Integrable f (μ.withDensity fun x => ENNReal.ofReal (w x))
  · rw [integrable_withDensity_iff_integrable_smul' m.ennreal_ofReal (by simp)]; /-> ⊢ Integrable (fun x => (ENNReal.ofReal (w x)).toReal • f x) μ -/ simpa [n] using h
  --> ⊢ (∫ (x : X), f x ∂μ.withDensity fun x => ENNReal.ofReal (w x)) = ∫ (x : X), w x * f x ∂μ
  · rw [integral_withDensity_eq_integral_toReal_smul m.ennreal_ofReal (by simp)]; /-> ⊢ ∫ (x : X), (ENNReal.ofReal (w x)).toReal • f x ∂μ = ∫ (x : X), w x * f x ∂μ -/ simp [n]
lemma wm_hi (d) {f : ℝ → ℝ} (h : Continuous f) : HI (wm d) f (∫ t in Set.Icc (-π) π, wt d t * f t) :=
  wd_hi (wt_c d).measurable (wt_nn d) (Continuous.integrableOn_Icc (by fun_prop))
lemma Bx_i {f : V3 → ℝ} (h : Continuous f) : IntegrableOn f Bx :=
  h.continuousOn.integrableOn_compact (isCompact_univ_pi fun _ => isCompact_Icc)
lemma PM_hi {f : V3 → ℝ} (h : Continuous f) : HI PM f (∫ x in Bx, (∏ d, wt d (x d)) * f x) :=
  wd_hi (Continuous.measurable (by fun_prop)) (fun x => prod_nonneg fun d _ => wt_nn _ _) (Bx_i (by fun_prop))
lemma wi (d) (f : ℝ → ℝ) (h : Continuous f := by fun_prop) : HI (wm d) f (∫ t, f t ∂wm d) := hi (wm_hi d h).i
lemma pmi (f : V3 → ℝ) (h : Continuous f := by fun_prop) : HI PM f (∫ t, f t ∂PM) := hi (PM_hi h).i
lemma wm_e (d) {f : ℝ → ℝ} (h : Continuous f) : ∫ t, f t ∂wm d = ∫ t in -π..π, wt d t * f t := by
  rw [(wm_hi d h).e, integral_Icc_eq_integral_Ioc, intervalIntegral.integral_of_le (by linarith [Real.pi_pos])]
lemma wm_2 {f : ℝ → ℝ} (h : Continuous f) : ∫ t, f t ∂wm 2 = (π - -π)⁻¹ * ∫ t in -π..π, f t := by
  rw [wm_e 2 h]; simp only [wt, if_true, intervalIntegral.integral_const_mul]; /-> ⊢ 1 / (2 * π) * ∫ (x : ℝ) in -π..π, f x = (π - -π)⁻¹ * ∫ (x : ℝ) in -π..π, f x -/ ring
def U1 : Measure ℝ := volume.restrict (Set.Ioc 0 1)
lemma U1_e (f : ℝ → ℝ) : ∫ t, f t ∂U1 = ∫ t in (0:ℝ)..1, f t := (intervalIntegral.integral_of_le zero_le_one).symm
lemma ui (f : ℝ → ℝ) (h : Continuous f := by fun_prop) : HI U1 f (∫ t in (0:ℝ)..1, f t) := ⟨h.integrableOn_Ioc, U1_e f⟩
lemma wm_h {d} (hd : d ≠ 2) {f : ℝ → ℝ} (h : Continuous f) : ∫ t, f t ∂wm d = ∫ t in (0:ℝ)..1, (1 - t) * (f t + f (-t)) := by
  rw [wm_e d h]; simp only [wt, hd, if_false]
  --> ⊢ ∫ (t : ℝ) in -π..π, hat t * f t = ∫ (t : ℝ) in 0..1, (1 - t) * (f t + f (-t))
  have i (a b) : IntervalIntegrable (fun t => hat t * f t) volume a b := Continuous.intervalIntegrable (by fun_prop) _ _
  have s (a b c) := (intervalIntegral.integral_add_adjacent_intervals (i a b) (i b c)).symm
  --> s : ∀ (a b c : ℝ), ∫ (x : ℝ) in a..c, hat x * f x = (∫ (x : ℝ) in a..b, hat x * f x) + ∫ (x : ℝ) in b..c, hat x * f x
  have g (a b : ℝ) (g : ℝ → ℝ) (ab : a ≤ b) (h : ∀ t, a ≤ t → t ≤ b → hat t = g t) : ∫ t in a..b, hat t * f t = ∫ t in a..b, g t * f t :=
    intervalIntegral.integral_congr fun t k => by rw [Set.uIcc_of_le ab] at k; /-> a b : ℝ;  g : ℝ → ℝ;  ab : a ≤ b;  h : ∀ (t : ℝ), a ≤ t → t ≤ b → hat t = g t;  t : ℝ;  k : t ∈ Set.Icc a b  ⊢ hat t * f t = g t * f t -/ simp only [h t k.1 k.2]
  have := Real.two_le_pi
  --> this : 2 ≤ π
  rw [s _ (-1), s (-1) 0, s 0 1, g (-π) (-1) (fun _ => 0) (by linarith) fun t _ k => hat0 (.inr k),
    g 1 π (fun _ => 0) (by linarith) fun t k _ => hat0 (.inl k), g (-1) 0 _ (by simp) fun t => hat2, g 0 1 _ (by simp) fun t => hat1]
  --> ⊢ (∫ (t : ℝ) in -π..-1, 0 * f t) + ((∫ (t : ℝ) in -1..0, (1 + t) * f t) + ((∫ (t : ℝ) in 0..1, (1 - t) * f t) + ∫ (t : ℝ) in 1..π, 0 * f t)) = …
  have n := intervalIntegral.integral_comp_neg (a := 0) (b := 1) fun t => (1 + t) * f t
  --> n : ∫ (x : ℝ) in 0..1, (1 + -x) * f (-x) = ∫ (x : ℝ) in -1..-0, (1 + x) * f x
  rw [neg_zero] at n
  --> n : ∫ (x : ℝ) in 0..1, (1 + -x) * f (-x) = ∫ (x : ℝ) in -1..0, (1 + x) * f x
  rw [← n]; simp only [zero_mul, intervalIntegral.integral_zero, zero_add, add_zero]
  --> ⊢ (∫ (x : ℝ) in 0..1, (1 + -x) * f (-x)) + ∫ (t : ℝ) in 0..1, (1 - t) * f t = …
  exact ((ui fun t => (1 + -t) * f (-t)).add (ui fun t => (1 - t) * f t)).eq (ui _) fun t => by ring
instance wm_p (d) : IsProbabilityMeasure (wm d) := by
  have : ∫ t, (1:ℝ) ∂wm d = 1 := by
    by_cases h : d = 2
    --> h : d = 2
    · rw [h, wm_2 continuous_const]; /-> ⊢ (π - -π)⁻¹ * ∫ (t : ℝ) in -π..π, 1 = 1 -/ simp [Real.pi_ne_zero]
    --> h : ¬d = 2
    · rw [wm_h h continuous_const, intervalIntegral.integral_mul_const, intervalIntegral.integral_comp_sub_left (fun t => t)]; /-> ⊢ (∫ (x : ℝ) in 1 - 1..1 - 0, x) * (1 + 1) = 1 -/ norm_num
  exact ⟨by simpa [Measure.real, ENNReal.toReal_eq_one_iff] using this⟩
lemma PM_pi : Measure.pi wm = PM := by
  refine Measure.pi_eq fun s hs => ?_
  --> s : Fin 3 → Set ℝ;  hs : ∀ (i : Fin 3), MeasurableSet (s i)  ⊢ PM (Set.univ.pi s) = ∏ i, (wm i) (s i)
  have e (d) : wm d (s d) = .ofReal (∫ t in s d, wt d t ∂volume.restrict (Set.Icc (-π) π)) := by
    rw [wm, withDensity_apply _ (hs d), ofReal_integral_eq_lintegral_ofReal (Integrable.restrict (wt_c d).integrableOn_Icc) (.of_forall (wt_nn d))]
  simp only [e]
  --> ⊢ PM (Set.univ.pi s) = ∏ x, ENNReal.ofReal (∫ (t : ℝ) in s x, wt x t ∂volume.restrict (Set.Icc (-π) π))
  rw [PM, withDensity_apply _ (.univ_pi hs), ← ofReal_integral_eq_lintegral_ofReal (Integrable.restrict (Bx_i (by fun_prop)))
    (.of_forall fun x => prod_nonneg fun d _ => wt_nn _ _), ← ENNReal.ofReal_prod_of_nonneg fun d _ => integral_nonneg (wt_nn d),
    Bx, volume_pi, Measure.restrict_pi_pi, Measure.restrict_pi_pi, integral_fintype_prod_eq_prod]
instance : IsProbabilityMeasure PM := by rw [← PM_pi]; /-> ⊢ IsProbabilityMeasure (Measure.pi wm) -/ infer_instance
lemma hic {X : Type} [MeasurableSpace X] (μ : Measure X) [IsProbabilityMeasure μ] (c : ℝ) : HI μ (fun _ => c) c := ⟨by simp, by simp⟩
def Av (d : Fin 3) (F : V3 → ℝ) (x : V3) : ℝ := ∫ t, F (update x d t) ∂wm d
lemma Av_c (d) {F} (h : Continuous F) : Continuous (Av d F) := by
  refine (continuous_parametric_integral_of_continuous (μ := volume) (f := fun (x : V3) t => wt d t * F (update x d t))
    (by unfold uncurry; fun_prop) (isCompact_Icc (a := -π) (b := π))).congr fun x => (wm_hi d (by fun_prop)).e.symm
lemma Av_hi (d) {F} (h : Continuous F) : HI PM (Av d F) (∫ x, F x ∂PM) := by
  refine ⟨(pmi _ (Av_c d h)).i, ?_⟩
  --> ⊢ ∫ (x : V3), Av d F x ∂PM = ∫ (x : V3), F x ∂PM
  have m : MeasurePreserving (fun p : V3 × ℝ => update p.1 d p.2) (PM.prod (wm d)) PM := by
    rw [← PM_pi]
    --> ⊢ MeasurePreserving (fun p => update p.1 d p.2) ((Measure.pi wm).prod (wm d)) (Measure.pi wm)
    refine ⟨measurable_update', (Measure.pi_eq fun s hs => ?_).symm⟩
    --> s : Fin 3 → Set ℝ;  hs : ∀ (i : Fin 3), MeasurableSet (s i)
    --> ⊢ (Measure.map (fun p => update p.1 d p.2) ((Measure.pi wm).prod (wm d))) (Set.univ.pi s) = ∏ i, (wm i) (s i)
    have : (fun p : V3 × ℝ => update p.1 d p.2) ⁻¹' Set.univ.pi s = (Set.univ.pi (update s d Set.univ)) ×ˢ s d := by
      ext p; /-> p : V3 × ℝ  ⊢ p ∈ (fun p => update p.1 d p.2) ⁻¹' Set.univ.pi s ↔ p ∈ Set.univ.pi (update s d Set.univ) ×ˢ s d -/ fin_cases d <;> simp [Fin.forall_fin_succ] <;> tauto
    rw [Measure.map_apply measurable_update' (.univ_pi hs), this, Measure.prod_prod, Measure.pi_pi]
    --> ⊢ (∏ i, (wm i) (update s d Set.univ i)) * (wm d) (s d) = ∏ i, (wm i) (s i)
    fin_cases d <;> simp [Fin.prod_univ_three] <;> ring
  refine (integral_prod _ (m.integrable_comp_of_integrable (pmi F).i)).symm.trans ?_
  --> ⊢ ∫ (z : V3 × ℝ), (F ∘ fun p => update p.1 d p.2) z ∂PM.prod (wm d) = ∫ (x : V3), F x ∂PM
  conv_rhs => rw [← m.map_eq]
  --> ⊢ … = ∫ (x : V3), F x ∂Measure.map (fun p => update p.1 d p.2) (PM.prod (wm d))
  exact (integral_map m.aemeasurable h.aestronglyMeasurable).symm
lemma slc (d) {F G : V3 → ℝ} (k : ∀ x, ∫ t, F (update x d t) ∂wm d ≤ ∫ t, G (update x d t) ∂wm d)
    (hF : Continuous F := by fun_prop) (hG : Continuous G := by fun_prop) : ∫ x, F x ∂PM ≤ ∫ x, G x ∂PM := (Av_hi d hF).le (Av_hi d hG) k
lemma var_e {X : Type} [MeasurableSpace X] {μ : Measure X} [IsProbabilityMeasure μ] {f : X → ℝ} {a b : ℝ} (h : HI μ f a)
    (k : HI μ (fun x => f x ^ 2) b) (c : ℝ) : HI μ (fun x => (f x - c) ^ 2) (b - a ^ 2 + (a - c) ^ 2) :=
  (((k.sub (h.mul (2 * c))).add (hic μ (c ^ 2))).cg fun x => by ring).cv (by ring)
lemma jen (d) {f g : ℝ → ℝ} (h : Continuous f) (k : Continuous g) : (∫ t, f t ∂wm d - ∫ t, g t ∂wm d) ^ 2 ≤ ∫ t, (f t - g t) ^ 2 ∂wm d := by
  linarith [(var_e ((wi d f).sub (wi d g)) (wi d fun t => (f t - g t) ^ 2) (∫ t, f t ∂wm d - ∫ t, g t ∂wm d)).nn fun _ => sq_nonneg _]
lemma ftl {a b : ℝ} (ab : a ≤ b) {F F' g : ℝ → ℝ} (h : ∀ x, a ≤ x → x ≤ b → HasDerivAt F (F' x) x) (k : ∀ x, a ≤ x → x ≤ b → F' x ≤ g x)
    (c : Continuous g := by fun_prop) : F b - F a ≤ ∫ x in a..b, g x :=
  intervalIntegral.sub_le_integral_of_hasDeriv_right_of_le ab (fun x m => (h x m.1 m.2).continuousAt.continuousWithinAt)
    (fun x m => (h x m.1.le m.2.le).hasDerivWithinAt) c.integrableOn_Icc fun x m => k x m.1.le m.2.le
structure CD (f f' : ℝ → ℝ) : Prop where
  d : ∀ x, HasDerivAt f (f' x) x
  c' : Continuous f'
variable {f f' : ℝ → ℝ}
lemma CD.c (h : CD f f') : Continuous f := continuous_iff_continuousAt.2 fun x => (h.d x).continuousAt
lemma CD.sub (h : CD f f') (c) : CD (fun t => f t - c) f' := ⟨fun x => (h.d x).sub_const c, h.c'⟩
lemma CD.sh (h : CD f f') (c) : CD (fun t => f (t - c)) fun t => f' (t - c) := ⟨fun x => (h.d _).comp_sub_const x c, h.c'.comp (by fun_prop)⟩
lemma CD.neg (h : CD f f') : CD (fun t => f (-t)) fun t => -f' (-t) :=
  ⟨fun x => ((h.d _).comp x (hasDerivAt_neg x)).congr_deriv (by ring), (h.c'.comp continuous_neg).neg⟩
lemma CD.ex (h : Continuous f') : ∃ f, CD f f' := ⟨_, fun x => (h.integral_hasStrictDerivAt 0 x).hasDerivAt, h⟩
lemma poi0 (h : CD f f') (z : f 0 = 0) : ∃ I, 0 ≤ I ∧ HI U1 (fun t => (1 - t) * (3 / 16 * f' t ^ 2 - f t ^ 2)) I := by
  have c := h.c; have c' := h.c'
  --> c : Continuous f;  c' : Continuous f'
  refine ⟨_, ?_, ui _⟩
  --> ⊢ 0 ≤ ∫ (t : ℝ) in 0..1, (1 - t) * (3 / 16 * f' t ^ 2 - f t ^ 2)
  have y (x : ℝ) := ((hasDerivAt_id' x).const_sub 1).fun_pow 2
  --> y : ∀ (x : ℝ), HasDerivAt (fun i => (1 - i) ^ 2) (↑2 * (1 - x) ^ (2 - 1) * -1) x
  have up (x : ℝ) (a : 0 ≤ x) (b : x ≤ 1) : 0 < 1 - 4 / 3 * (1 - x) ^ 2 + 4 / 9 * ((1 - x) ^ 2) ^ 2 - 16 / 243 * ((1 - x) ^ 2) ^ 3 := by
    have : 0 ≤ 1 - (1 - x) ^ 2 := by nlinarith
    linarith [pow_nonneg this 2, pow_nonneg this 3]
  refine le_trans ?_ (ftl zero_le_one (fun x a b => (((((y x).const_mul (1 / 2)).fun_sub (((y x).fun_pow 2).const_mul (1 / 3))).fun_add
    (((y x).fun_pow 3).const_mul (2 / 27))).fun_mul ((h.d x).fun_pow 2)).fun_div (((((y x).const_mul (4 / 3)).const_sub 1).fun_add
    (((y x).fun_pow 2).const_mul (4 / 9))).fun_sub (((y x).fun_pow 3).const_mul (16 / 243))) (up x a b).ne') fun x a b => ?_)
  --> ⊢ 0 ≤ (1 / 2 * (1 - 1) ^ 2 - 1 / 3 * ((1 - 1) ^ 2) ^ 2 + 2 / 27 * ((1 - 1) ^ 2) ^ 3) * f 1 ^ 2 / (1 - 4 / 3 * (1 - 1) ^ 2 + 4 / 9 * ((1 - 1) ^ 2) ^ 2 - 16 / 243 * ((1 - 1) ^ 2) ^ 3) - (1 / 2 * (1 - 0) ^ 2 - 1 / 3 * ((1 - 0) ^ 2) ^ 2 + 2 / 27 * ((1 - 0) ^ 2) ^ 3) * f 0 ^ 2 / (1 - 4 / 3 * (1 - 0) ^ 2 + 4 / 9 * ((1 - 0) ^ 2) ^ 2 - 16 / 243 * ((1 - 0) ^ 2) ^ 3)
  · simp [z]
  --> x : ℝ;  a : 0 ≤ x;  b : x ≤ 1  ⊢ (long)
  have u := up x a b
  --> u : 0 < 1 - 4 / 3 * (1 - x) ^ 2 + 4 / 9 * ((1 - x) ^ 2) ^ 2 - 16 / 243 * ((1 - x) ^ 2) ^ 3  ⊢ (long)
  have y0 := sub_nonneg.2 b
  --> y0 : 0 ≤ 1 - x  ⊢ (long)
  rw [div_le_iff₀ (pow_pos u 2)]
  generalize 1 - x = y at u y0 ⊢
  --> y : ℝ;  u : 0 < 1 - 4 / 3 * y ^ 2 + 4 / 9 * (y ^ 2) ^ 2 - 16 / 243 * (y ^ 2) ^ 3;  y0 : 0 ≤ y
  --> ⊢ (long)
  push_cast
  linarith [mul_nonneg (mul_nonneg (pow_nonneg y0 7) u.le) (sq_nonneg (f x)), mul_nonneg y0 (sq_nonneg
    (f' x * (1 - 4 / 3 * y ^ 2 + 4 / 9 * y ^ 4 - 16 / 243 * y ^ 6) - f x * (8 / 3 * y - 16 / 9 * y ^ 3 + 32 / 81 * y ^ 5)))]
lemma poi1 {d} (hd : d ≠ 2) (h : CD f f') {g : ℝ → ℝ} (k : Continuous g) :
    ∫ t, (f t - ∫ s, g s ∂wm d) ^ 2 ∂wm d ≤ ∫ t, 3 / 16 * f' t ^ 2 + (f t - g t) ^ 2 ∂wm d := by
  have c := h.c; have c' := h.c'
  --> c : Continuous f;  c' : Continuous f'
  have : ∫ t, (f t - f 0) ^ 2 ∂wm d ≤ ∫ t, 3 / 16 * f' t ^ 2 ∂wm d := by
    rw [wm_h hd (by fun_prop), wm_h hd (by fun_prop), ← sub_nonneg]
    --> ⊢ 0 ≤ (∫ (t : ℝ) in 0..1, (1 - t) * (3 / 16 * f' t ^ 2 + 3 / 16 * f' (-t) ^ 2)) - ∫ (t : ℝ) in 0..1, (1 - t) * ((f t - f 0) ^ 2 + (f (-t) - f 0) ^ 2)
    obtain ⟨I, i, a⟩ := poi0 (h.sub (f 0)) (by simp)
    --> I : ℝ;  i : 0 ≤ I;  a : HI U1 (fun t => (1 - t) * (3 / 16 * f' t ^ 2 - (f t - f 0) ^ 2)) I
    obtain ⟨J, j, b⟩ := poi0 (h.neg.sub (f 0)) (by simp)
    --> J : ℝ;  j : 0 ≤ J;  b : HI U1 (fun t => (1 - t) * (3 / 16 * (-f' (-t)) ^ 2 - (f (-t) - f 0) ^ 2)) J
    exact (add_nonneg i j).trans_eq ((a.add b).eq ((ui _).sub (ui _)) fun t => by ring)
  have v := fun x => (var_e (wi d f) (wi d fun t => f t ^ 2) x).e
  --> v : ∀ (x : ℝ), ∫ (x_1 : ℝ), (f x_1 - x) ^ 2 ∂wm d = ∫ (t : ℝ), f t ^ 2 ∂wm d - (∫ (t : ℝ), f t ∂wm d) ^ 2 + (∫ (t : ℝ), f t ∂wm d - x) ^ 2
  rw [v] at this ⊢
  --> this : ∫ (t : ℝ), f t ^ 2 ∂wm d - (∫ (t : ℝ), f t ∂wm d) ^ 2 + (∫ (t : ℝ), f t ∂wm d - f 0) ^ 2 ≤ ∫ (t : ℝ), 3 / 16 * f' t ^ 2 ∂wm d
  --> ⊢ ∫ (t : ℝ), f t ^ 2 ∂wm d - (∫ (t : ℝ), f t ∂wm d) ^ 2 + (∫ (t : ℝ), f t ∂wm d - ∫ (s : ℝ), g s ∂wm d) ^ 2 ≤ …
  rw [((wi d fun t => 3 / 16 * f' t ^ 2).add (wi d fun t => (f t - g t) ^ 2)).e]
  --> ⊢ … ≤ ∫ (t : ℝ), 3 / 16 * f' t ^ 2 ∂wm d + ∫ (t : ℝ), (f t - g t) ^ 2 ∂wm d
  linarith [jen d c k, sq_nonneg (∫ t, f t ∂wm d - f 0)]
lemma poi3 {v : V3 → ℝ} {w : Fin 3 → V3 → ℝ} (c : Continuous v) (c' : ∀ d, Continuous (w d))
    (h : ∀ d x, CD (fun t => v (update x d t)) fun t => w d (update x d t)) :
    ∃ m, ∫ x, (Av 2 v x - m) ^ 2 ∂PM ≤ 3 / 16 * (∫ x, w 0 x ^ 2 ∂PM + ∫ x, w 1 x ^ 2 ∂PM) := by
  have k (d) (hd : d ≠ 2) (g) (cg : Continuous g) : ∫ x, (v x - Av d g x) ^ 2 ∂PM ≤ 3 / 16 * ∫ x, w d x ^ 2 ∂PM + ∫ x, (v x - g x) ^ 2 ∂PM := by
    have := Av_c d cg
    --> this : Continuous (Av d g)
    rw [← (((pmi fun x => w d x ^ 2).mul (3 / 16)).add (pmi fun x => (v x - g x) ^ 2)).e]
    --> ⊢ ∫ (x : V3), (v x - Av d g x) ^ 2 ∂PM ≤ ∫ (x : V3), 3 / 16 * w d x ^ 2 + (v x - g x) ^ 2 ∂PM
    refine slc d fun x => ?_
    --> x : Fin 3 → ℝ
    --> ⊢ ∫ (t : ℝ), (v (update x d t) - Av d g (update x d t)) ^ 2 ∂wm d ≤ ∫ (t : ℝ), 3 / 16 * w d (update x d t) ^ 2 + (v (update x d t) - g (update x d t)) ^ 2 ∂wm d
    simp only [Av, update_idem]
    --> ⊢ ∫ (t : ℝ), (v (update x d t) - ∫ (t : ℝ), g (update x d t) ∂wm d) ^ 2 ∂wm d ≤ …
    exact poi1 hd (h d x) (by fun_prop)
  have c0 := Av_c 0 c; have c1 := Av_c 1 c0; have c2 := Av_c 2 c
  --> c0 : Continuous (Av 0 v);  c1 : Continuous (Av 1 (Av 0 v));  c2 : Continuous (Av 2 v)
  have a := k 0 (by decide) v c
  --> a : ∫ (x : V3), (v x - Av 0 v x) ^ 2 ∂PM ≤ 3 / 16 * ∫ (x : V3), w 0 x ^ 2 ∂PM + ∫ (x : V3), (v x - v x) ^ 2 ∂PM
  have b := k 1 (by decide) _ c0
  --> b : ∫ (x : V3), (v x - Av 1 (Av 0 v) x) ^ 2 ∂PM ≤ 3 / 16 * ∫ (x : V3), w 1 x ^ 2 ∂PM + ∫ (x : V3), (v x - Av 0 v x) ^ 2 ∂PM
  simp only [sub_self, zero_pow two_ne_zero, integral_zero] at a
  --> a : ∫ (x : V3), (v x - Av 0 v x) ^ 2 ∂PM ≤ 3 / 16 * ∫ (x : V3), w 0 x ^ 2 ∂PM + 0
  refine ⟨Av 2 (Av 1 (Av 0 v)) 0, le_trans ((pmi _).le (Av_hi 2 (F := fun x => (v x - Av 1 (Av 0 v) x) ^ 2) (by fun_prop)) fun x => ?_) (by linarith)⟩
  --> x : V3  ⊢ (Av 2 v x - Av 2 (Av 1 (Av 0 v)) 0) ^ 2 ≤ Av 2 (fun x => (v x - Av 1 (Av 0 v) x) ^ 2) x
  have e (x : V3) (a b c) : update (update (update x 2 a) 1 b) 0 c = ![c, b, a] := by ext i; /-> i : Fin 3  ⊢ update (update (update x 2 a) 1 b) 0 c i = ![c, b, a] i -/ fin_cases i <;> simp
  rw [show Av 2 (Av 1 (Av 0 v)) 0 = Av 2 (Av 1 (Av 0 v)) x by simp only [Av, e]]
  --> ⊢ (Av 2 v x - Av 2 (Av 1 (Av 0 v)) x) ^ 2 ≤ Av 2 (fun x => (v x - Av 1 (Av 0 v) x) ^ 2) x
  exact jen 2 (by fun_prop) (by fun_prop)
lemma wirt (h : CD f f') (p : f π = f (-π)) (z : ∫ t, f t ∂wm 2 = 0) : ∫ t, f t ^ 2 ∂wm 2 ≤ ∫ t, f' t ^ 2 ∂wm 2 := by
  have c := h.c; have c' := h.c'
  --> c : Continuous f;  c' : Continuous f'
  have ab : -π < π := by linarith [Real.pi_pos]
  have k {g : ℝ → ℝ} (c : Continuous g) : HasSum (fun i => ‖fourierCoeffOn ab (fun x => (g x : ℂ)) i‖ ^ 2) (∫ t, g t ^ 2 ∂wm 2) := by
    rw [wm_2 (by fun_prop)]
    --> ⊢ HasSum (fun i => ‖fourierCoeffOn ab (fun x => ↑(g x)) i‖ ^ 2) ((π - -π)⁻¹ * ∫ (t : ℝ) in -π..π, g t ^ 2)
    simpa using hasSum_sq_fourierCoeffOn (f := fun x => (g x : ℂ)) ab ((memLp_two_iff_integrable_sq_norm
      (Continuous.aestronglyMeasurable (by fun_prop))).2 (Continuous.integrableOn_Ioc (by fun_prop)))
  refine hasSum_le (fun n => pow_le_pow_left₀ (norm_nonneg _) ?_ 2) (k c) (k c')
  --> n : ℤ  ⊢ ‖fourierCoeffOn ab (fun x => ↑(f x)) n‖ ≤ ‖fourierCoeffOn ab (fun x => ↑(f' x)) n‖
  by_cases n0 : n = 0
  --> n0 : n = 0
  · rw [wm_2 c] at z
    --> z : (π - -π)⁻¹ * ∫ (t : ℝ) in -π..π, f t = 0
    have z : ∫ t in -π..π, f t = 0 := by simpa [Real.pi_ne_zero] using z
    rw [fourierCoeffOn_eq_integral]; /-> ⊢ ‖(1 / (π - -π)) • ∫ (x : ℝ) in -π..π, (fourier (-n)) ↑x • ↑(f x)‖ ≤ ‖fourierCoeffOn ab (fun x => ↑(f' x)) n‖ -/ simp [n0, intervalIntegral.integral_ofReal, z]
  --> n0 : ¬n = 0
  rw [fourierCoeffOn_of_hasDerivAt ab n0 (fun x _ => (h.d x).ofReal_comp) (Continuous.intervalIntegrable (by fun_prop) _ _)]
  --> ⊢ ‖1 / (-2 * ↑π * Complex.I * ↑n) * ((fourier (-n)) ↑(-π) * (↑(f π) - ↑(f (-π))) - (↑π - ↑(-π)) * …)‖ ≤ ‖fourierCoeffOn ab (fun x => ↑(f' x)) n‖
  generalize fourierCoeffOn ab (fun x => (f' x : ℂ)) n = w
  --> w : ℂ
  --> ⊢ ‖1 / (-2 * ↑π * Complex.I * ↑n) * ((fourier (-n)) ↑(-π) * (↑(f π) - ↑(f (-π))) - (↑π - ↑(-π)) * w)‖ ≤ ‖w‖
  have n1 : (1:ℝ) ≤ |(n:ℝ)| := by exact_mod_cast Int.one_le_abs n0
  refine le_trans (le_of_eq ?_) (div_le_self (norm_nonneg w) n1)
  --> ⊢ … = ‖w‖ / |↑n|
  simp [p, ← two_mul]; /-> ⊢ |↑n|⁻¹ * (|π|⁻¹ * 2⁻¹) * (2 * |π| * ‖w‖) = ‖w‖ / |↑n| -/ field_simp
def kdd (g : ℝ → ℝ) : ℝ := ∫ t in (0:ℝ)..1, (1 - t) ^ 2 * (g t ^ 2 + g (-t) ^ 2)
def kbr (g : ℝ → ℝ) : ℝ := ∫ t in (0:ℝ)..1, t * (1 - t) * g t ^ 2
lemma kdd_nn (g) : 0 ≤ kdd g := intervalIntegral.integral_nonneg zero_le_one fun _ _ => by positivity
lemma kbr_nn (g) : 0 ≤ kbr g := intervalIntegral.integral_nonneg zero_le_one fun _ h => mul_nonneg (mul_nonneg h.1 (sub_nonneg.2 h.2)) (sq_nonneg _)
lemma ksp {d} (hd : d ≠ 2) (c : Continuous f) : HI (wm d) (fun t => f t ^ 2) (kdd f + kbr f + kbr fun t => f (-t)) := by
  refine (wi d _).cv ?_
  --> ⊢ ∫ (t : ℝ), f t ^ 2 ∂wm d = kdd f + kbr f + kbr fun t => f (-t)
  rw [wm_h hd (by fun_prop)]
  --> ⊢ ∫ (t : ℝ) in 0..1, (1 - t) * (f t ^ 2 + f (-t) ^ 2) = kdd f + kbr f + kbr fun t => f (-t)
  exact (ui _).eq (((ui _).add (ui _)).add (ui _)) fun t => by ring
lemma kbr_e (g : ℝ → ℝ) : (kbr fun t => g (t - 1)) = kbr fun t => g (-t) := by
  have := intervalIntegral.integral_comp_sub_left (a := 0) (b := 1) (fun t => t * (1 - t) * g (-t) ^ 2) 1
  --> this : ∫ (x : ℝ) in 0..1, (1 - x) * (1 - (1 - x)) * g (-(1 - x)) ^ 2 = ∫ (x : ℝ) in 1 - 1..1 - 0, x * (1 - x) * g (-x) ^ 2
  simp only [sub_self, sub_zero, sub_sub_cancel, neg_sub] at this
  --> this : ∫ (x : ℝ) in 0..1, (1 - x) * x * g (x - 1) ^ 2 = ∫ (x : ℝ) in 0..1, x * (1 - x) * g (-x) ^ 2
  rw [kbr, kbr, ← this]; congr 1; ext t; /-> t : ℝ  ⊢ t * (1 - t) * g (t - 1) ^ 2 = (1 - t) * t * g (t - 1) ^ 2 -/ ring
lemma kedge {d} (hd : d ≠ 2) (h : CD f f') :
    ∫ t, (f t - f (t - 1)) ^ 2 ∂wm d ≤ 1 / 2 * kdd f' + 1 / 2 * (kdd fun t => f' (t - 1)) + (kbr fun t => f' (t - 1)) + kbr fun t => f' (-t) := by
  have c := h.c; have c' := h.c'
  --> c : Continuous f;  c' : Continuous f'
  obtain ⟨A, a⟩ := CD.ex (f' := fun t => f' t ^ 2) (by fun_prop)
  --> A : ℝ → ℝ;  a : CD A fun t => f' t ^ 2
  obtain ⟨B, b⟩ := CD.ex a.c
  --> B : ℝ → ℝ;  b : CD B A
  have k (t) : (f t - f (t - 1)) ^ 2 ≤ A t - A (t - 1) := by
    have := monotone_of_hasDerivAt_nonneg (fun x => ((a.d x).fun_sub ((h.d x).const_mul (2 * (f t - f (t - 1))))).fun_add
      ((hasDerivAt_id' x).const_mul ((f t - f (t - 1)) ^ 2))) (fun x => by dsimp; linarith [sq_nonneg (f' x - (f t - f (t - 1)))]) (show t - 1 ≤ t by simp)
    --> this : (fun i => A i - 2 * (f t - f (t - 1)) * f i + (f t - f (t - 1)) ^ 2 * i) (t - 1) ≤ (fun i => A i - 2 * (f t - f (t - 1)) * f i + (f t - f (t - 1)) ^ 2 * i) t
    dsimp at this; /-> this : A (t - 1) - 2 * (f t - f (t - 1)) * f (t - 1) + (f t - f (t - 1)) ^ 2 * (t - 1) ≤ A t - 2 * (f t - f (t - 1)) * f t + (f t - f (t - 1)) ^ 2 * t -/ linarith
  rw [wm_h hd (by fun_prop), ← sub_nonneg]
  --> ⊢ 0 ≤ (… + kbr fun t => f' (-t)) - ∫ (t : ℝ) in 0..1, (1 - t) * ((f t - f (t - 1)) ^ 2 + (f (-t) - f (-t - 1)) ^ 2)
  refine le_of_le_of_eq ?_ ((U1_e _).symm.trans (((((((ui _).mul (1 / 2)).add ((ui _).mul (1 / 2))).add (ui _)).add (ui _)).sub (ui _)).e))
  --> ⊢ 0 ≤ ∫ (t : ℝ) in 0..1, 1 / 2 * ((1 - t) ^ 2 * (f' t ^ 2 + f' (-t) ^ 2)) + 1 / 2 * ((1 - t) ^ 2 * ((fun t => f' (t - 1)) t ^ 2 + (fun t => f' (t - 1)) (-t) ^ 2)) + t * (1 - t) * (fun t => f' (t - 1)) t ^ 2 + t * (1 - t) * (fun t => f' (-t)) t ^ 2 - …
  have y (x : ℝ) := (hasDerivAt_id' x).const_sub 1
  --> y : ∀ (x : ℝ), HasDerivAt (fun x => 1 - x) (-1) x
  refine le_trans ?_ (ftl zero_le_one (fun x _ _ => (((((y x).fun_pow 2).div_const 2).fun_mul ((((a.d x).fun_sub ((a.sh 1).d x)).fun_add (a.neg.d x)).fun_sub
    ((a.sh 1).neg.d x))).fun_add ((y x).fun_mul (((a.sh 1).d x).fun_sub (a.neg.d x)))).fun_add (((b.sh 1).d x).fun_add (b.neg.d x))) fun x _ x1 => ?_)
  --> ⊢ 0 ≤ (1 - 1) ^ 2 / 2 * (A 1 - A (1 - 1) + A (-1) - A (-1 - 1)) + (1 - 1) * (A (1 - 1) - A (-1)) + (B (1 - 1) + B (-1)) - ((1 - 0) ^ 2 / 2 * (A 0 - A (0 - 1) + A (-0) - A (-0 - 1)) + (1 - 0) * (A (0 - 1) - A (-0)) + (B (0 - 1) + B (-0)))
  · norm_num; /-> ⊢ 1 / 2 * (A 0 - A (-1) + A 0 - A (-1)) + (A (-1) - A 0) + (B (-1) + B 0) ≤ B 0 + B (-1) -/ linarith
  --> x : ℝ;  x✝ : 0 ≤ x;  x1 : x ≤ 1  ⊢ (long)
  push_cast
  linarith [mul_le_mul_of_nonneg_left (add_le_add (k x) (k (-x))) (sub_nonneg.2 x1)]
end
end PartC1
open Numerics

section PartNF

lemma f_n (H : Facts) :   (∀ c : ℕ, c < (2 : ℕ) → (((0 : ℕ) < (Numerics.n1 c)) ∧ (((0 : ℕ) < (Numerics.n2 c)) ∧ (((100000 : ℝ) ≤ (Numerics.RR c)) ∧ ((0 : ℝ) ≤ (Numerics.lc c)))))) := H.1
lemma f_node (H : Facts) :   (∀ c : ℕ, c < (2 : ℕ) → (∀ p : ℕ, p < (Numerics.nn c) → (((0 : ℝ) < (Numerics.Mm c p)) ∧ (((0 : ℝ) ≤ (Numerics.Vv c p)) ∧ (((0 : ℝ) ≤ (Numerics.VT c p)) ∧ (((0 : ℝ) < (Numerics.Ww c p)) ∧ (((0 : ℝ) ≤ (Numerics.oo c p)) ∧ (((Numerics.oo c p) < (1 : ℝ)) ∧ (((0 : ℝ) < (Numerics.sg c p)) ∧ (((0 : ℝ) ≤ (Numerics.k3 c p)) ∧ (((Numerics.k3 c p) ≤ (Numerics.C3 c p)) ∧ (((Numerics.ac c p) = (0 : ℕ)) ∨ (((0 : ℝ) ≤ (Numerics.ep c p)) ∧ ((((1 : ℝ) - (Numerics.ep c p)) ≤ (Numerics.lo c p)) ∧ ((1 : ℝ) ≤ ((Numerics.ih c p) * ((1 : ℝ) + (Numerics.ep c p)))))))))))))))))) := H.2.1
lemma f_edge (H : Facts) :   (∀ c : ℕ, c < (2 : ℕ) → (∀ d : ℕ, d < (2 : ℕ) → (∀ p : ℕ, p < ((Numerics.nn c) + (Numerics.off c d)) → (((0 : ℝ) ≤ (Numerics.CB c d p)) ∧ (((Numerics.CB c d p) ≤ (Numerics.CC c d p)) ∧ (((0 : ℝ) ≤ (Numerics.km c d p)) ∧ (((0 : ℝ) ≤ (Numerics.kp c d p)) ∧ ((((Numerics.CB c d p) ^ (2 : ℕ)) ≤ ((Numerics.km c d p) * (Numerics.kp c d p))) ∧ (((p < (Numerics.nn c)) ∧ ((0 : ℕ) < (Numerics.ix c d p))) ∨ (((Numerics.CC c d p) = (0 : ℝ)) ∧ ((Numerics.kp c d p) = (0 : ℝ)))))))))))) := H.2.2.1
lemma f_cond (H : Facts) :   (∀ c : ℕ, c < (2 : ℕ) → (∀ d : ℕ, d < (2 : ℕ) → (∀ p : ℕ, p < (Numerics.nn c) → ((((Numerics.CC c d p) + (Numerics.CC c d (p + (Numerics.off c d)))) ≤ ((2 : ℝ) * (Numerics.N1 c d p))) ∧ (((2 : ℝ) * (Numerics.CC c d p)) ≤ ((Numerics.N1 c d p) + (Numerics.N1 c d (p - (Numerics.off c d))))))))) := H.2.2.2.1
lemma f_rk (H : Facts) :   (∀ c : ℕ, c < (2 : ℕ) → (∀ p : ℕ, p < (Numerics.nn c) → (∀ m : ℕ, m < (5 : ℕ) → (((Numerics.rk c p m) ≤ (26 : ℕ)) ∧ (∀ r : ℕ, r < (26 : ℕ) → ((r < (Numerics.rk c p m)) ∨ ((Numerics.gg c p m r) = (0 : ℝ)))))))) := H.2.2.2.2.1
lemma f_inst (H : Facts) :   (∀ j : ℕ, j < (9 : ℕ) → (((0 : ℝ) ≤ (Numerics.ZZ j)) ∧ (((Numerics.ZZ j) ≤ (8 : ℝ)) ∧ (∀ k : ℕ, k < (Numerics.nr (j / (8 : ℕ))) → ((∑ p ∈ Finset.range (Numerics.nn (j / (8 : ℕ))), ((Numerics.rb j k p) ^ (2 : ℕ))) ≤ (1 : ℝ)))))) := H.2.2.2.2.2.1
lemma f_bar (H : Facts) :   (∀ j : ℕ, j < (9 : ℕ) → (∀ p : ℕ, p < (Numerics.nn (j / (8 : ℕ))) → (((0 : ℝ) ≤ (Numerics.Nn j p)) ∧ ((((0 : ℝ) < (Numerics.lo (j / (8 : ℕ)) p)) ∨ ((0 : ℝ) ≤ (Numerics.P1 j p))) ∧ (((0 : ℝ) < (Numerics.bv j p)) ∧ ((∑ d ∈ Finset.range (2 : ℕ), (((Numerics.CF (j / (8 : ℕ)) d p) * (Numerics.bv j (p - (Numerics.off (j / (8 : ℕ)) d)))) + ((Numerics.CF (j / (8 : ℕ)) d (p + (Numerics.off (j / (8 : ℕ)) d))) * (Numerics.bv j (p + (Numerics.off (j / (8 : ℕ)) d)))))) ≤ (((Numerics.Dg j p) + ((Numerics.C3 (j / (8 : ℕ)) p) - (Numerics.k3 (j / (8 : ℕ)) p))) * (Numerics.bv j p)))))))) := H.2.2.2.2.2.2.1
lemma f_end (H : Facts) :   (∀ j : ℕ, j < (9 : ℕ) → (Numerics.psd (Numerics.mm j) fun u v : ℕ => ((Numerics.Sd j (Numerics.n1 (j / (8 : ℕ))) u v) + (if (v = u) then (if (u < (Numerics.n2 (j / (8 : ℕ)))) then (0.0 : ℝ) else (1.0 : ℝ)) else (0.0 : ℝ))))) := H.2.2.2.2.2.2.2.1
lemma f_blk (H : Facts) :   (∀ j : ℕ, j < (9 : ℕ) → (∀ i : ℕ, i < (Numerics.n1 (j / (8 : ℕ))) → (Numerics.psd ((Numerics.mm j) + (Numerics.mm j)) fun u v : ℕ => (((Numerics.S2 j i u v) + (if (u < (Numerics.n2 (j / (8 : ℕ)))) then (Numerics.rt j ((i * (Numerics.n2 (j / (8 : ℕ)))) + u) u v) else (0 : ℝ))) + ((10000000 : ℝ) * (∑ k ∈ Finset.range (Numerics.nr (j / (8 : ℕ))), ((Numerics.lk j i k u) * (Numerics.lk j i k v)))))))) := H.2.2.2.2.2.2.2.2.1
lemma f_ct (H : Facts) :   (∀ c : ℕ, c < (2 : ℕ) → (∀ d : ℕ, d < (2 : ℕ) → (∀ i : ℕ, i < ((Numerics.nd c d) + (2 : ℕ)) → ((Numerics.ct c d i) < (Numerics.ct c d (i + (1 : ℕ))))))) := H.2.2.2.2.2.2.2.2.2.1
lemma f_sp (H : Facts) :   (∀ c : ℕ, c < (2 : ℕ) → (((Numerics.sp c (0 : ℕ) (0 : ℕ) (0 : ℕ)) = (0 : ℝ)) ∧ (((Numerics.sp c (1 : ℕ) (0 : ℕ) (0 : ℕ)) = (-(1 : ℝ))) ∧ (((Numerics.sp c (1 : ℕ) ((Numerics.n2 c) + (1 : ℕ)) (0 : ℕ)) = (1 : ℝ)) ∧ ((((Numerics.RR c) + (1 : ℝ)) ≤ ((1.2 : ℝ) * (Numerics.sp c (0 : ℕ) (Numerics.n1 c) (0 : ℕ)))) ∧ ((Numerics.oo c ((Numerics.nn c) - (1 : ℕ))) = (0 : ℝ))))))) := H.2.2.2.2.2.2.2.2.2.2.1
lemma f_cs (H : Facts) :   (∀ f : ℕ, f < (3 : ℕ) → (∀ k : ℕ, k < (20 : ℕ) → (((0 : ℝ) < (Numerics.cs f k)) ∧ ((((0 : ℕ) < f) ∨ ((Numerics.cs f k) ≤ (1 : ℝ))) ∧ ((|(Numerics.ca f k)|) ≤ (100 : ℝ)))))) := H.2.2.2.2.2.2.2.2.2.2.2.1
lemma f_far (H : Facts) :   (∀ c : ℕ, c < (2 : ℕ) → (((Numerics.sw c) ≤ (0 : ℝ)) ∧ ((((100 : ℝ) * (Real.exp (((2 : ℝ) * (Numerics.w0 c)) + ((Numerics.sw c) * (Real.log (Numerics.RR c)))))) ≤ (Numerics.lc c)) ∧ (((∑ k ∈ Finset.range (Numerics.nw c), (|(Numerics.wp k)|)) ≤ (50 : ℝ)) ∧ (∀ k : ℕ, k < (Numerics.nw c) → (((1000 : ℝ) * ((|(Numerics.ca (1 : ℕ) k)|) + (Numerics.cs (1 : ℕ) k))) ≤ (Numerics.RR c))))))) := H.2.2.2.2.2.2.2.2.2.2.2.2.1
lemma f_out (H : Facts) :   (∀ c : ℕ, c < (2 : ℕ) → (∀ a : ℕ, a < ((4 : ℕ) + c) → (((0 : ℝ) ≤ (Numerics.F2 (((8 : ℕ) * c) + a))) ∧ (((0 : ℝ) ≤ (((Numerics.F2 (((8 : ℕ) * c) + a)) * (Numerics.RR c)) + (Numerics.F3 (((8 : ℕ) * c) + a)))) ∧ (((Numerics.Fp (((8 : ℕ) * c) + a) ((Numerics.nn c) - (1 : ℕ))) + (∑ k ∈ Finset.range (20 : ℕ), (((2 : ℝ) / (Numerics.RR c)) * (|(Numerics.Fc (((8 : ℕ) * c) + a) k)|)))) ≤ ((Numerics.RR c) * (((Numerics.F2 (((8 : ℕ) * c) + a)) * (Numerics.RR c)) + (Numerics.F3 (((8 : ℕ) * c) + a))))))))) := H.2.2.2.2.2.2.2.2.2.2.2.2.2.1
lemma f_ga (H : Facts) :   (∀ a : ℕ, a < (Numerics.nG) → ((0 : ℝ) < (Numerics.ga a))) := H.2.2.2.2.2.2.2.2.2.2.2.2.2.2.1
lemma f_ip (H : Facts) :   (∀ s : ℕ, s < (2 : ℕ) → (((0 : ℝ) < (Numerics.ip0 s (0 : ℕ) (0 : ℕ))) ∧ (((0 : ℝ) < (Numerics.ip1 s (1 : ℕ) (1 : ℕ))) ∧ (((0 : ℝ) < (Numerics.ip2 s (2 : ℕ) (2 : ℕ))) ∧ ((0 : ℝ) < (Numerics.ip3 s (3 : ℕ) (3 : ℕ))))))) := H.2.2.2.2.2.2.2.2.2.2.2.2.2.2.2.1
lemma f_na (H : Facts) :   (∀ a : ℕ, a < (4 : ℕ) → (((0 : ℝ) ≤ (Numerics.sl a)) ∧ (((((Numerics.na a) + (Numerics.TT - ((Numerics.ZL) * Numerics.TV))) + ((9 : ℝ) * (Numerics.lc (0 : ℕ)))) ≤ (Numerics.cst a)) ∧ ((((Numerics.na a) - ((Numerics.sl a) * ((Numerics.ZL) - (Numerics.Z2 a)))) ≤ (Numerics.n4 a)) ∧ (((Numerics.Z2 a) < (Numerics.ZL)) ∧ (((((Numerics.n4 a) + (Numerics.TT - ((Numerics.Z2 a) * Numerics.TV))) + ((9 : ℝ) * (Numerics.lc (0 : ℕ)))) ≤ (Numerics.cst (a + (4 : ℕ)))) ∧ (∀ p : ℕ, p < (Numerics.nn (0 : ℕ)) → ((Numerics.n4 a) ≤ ((9 : ℝ) * (Numerics.Fp a p)))))))))) := H.2.2.2.2.2.2.2.2.2.2.2.2.2.2.2.2.1
lemma f_th (H : Facts) :   (∀ p : ℕ, p < (Numerics.nn (1 : ℕ)) → ((∀ a : ℕ, a < (4 : ℕ) → ((0 : ℝ) ≤ (Numerics.th1 a p))) ∧ (((∑ a ∈ Finset.range (4 : ℕ), (Numerics.th1 a p)) ≤ ((Numerics.Ww (1 : ℕ) p) * (Numerics.oo (1 : ℕ) p))) ∧ (((∑ a ∈ Finset.range (4 : ℕ), ((Numerics.sl a) * (Numerics.th1 a p))) ≤ ((((((4 : ℝ) / (9 : ℝ)) * (Numerics.vz p (2.266 : ℝ))) + (((3 : ℝ) / (9 : ℝ)) * (Numerics.vz p (-(2.683 : ℝ))))) + (((1 : ℝ) / (9 : ℝ)) * (Numerics.vz p (-(5.932 : ℝ))))) + (((1 : ℝ) / (9 : ℝ)) * (Numerics.vz p (4.916 : ℝ))))) ∧ ((-(Numerics.tD)) ≤ (Numerics.Fp (9 : ℕ) p)))))) := H.2.2.2.2.2.2.2.2.2.2.2.2.2.2.2.2.2.1
lemma f_fin (H : Facts) :   (((0 : ℝ) < (Numerics.tc)) ∧ (((0 : ℝ) ≤ (Numerics.tk)) ∧ (((Numerics.tk) ≤ (1 : ℝ)) ∧ ((((Numerics.tk) * (Numerics.tD)) ≤ (0.311 : ℝ)) ∧ ((((Numerics.sl (0 : ℕ)) * (Numerics.tk)) ≤ (0.86 : ℝ)) ∧ ((((Numerics.tk) * (∑ k ∈ Finset.range (20 : ℕ), ((|(Numerics.Fu (0 : ℕ) k)|) * ((1 : ℝ) + (((|(Numerics.ca (2 : ℕ) k)|) + (1 : ℝ)) / (Numerics.cs (2 : ℕ) k)))))) ≤ ((0.311 : ℝ) * (Numerics.tA))) ∧ ((((Numerics.F2v) + (Numerics.lc (1 : ℕ))) ≤ ((Numerics.tc) * (((5.9697 : ℝ) + ((Numerics.tk) * (Numerics.na (0 : ℕ)))) - (Numerics.ZL)))) ∧ ((((Numerics.F3v) + ((Numerics.tc) * (((13.14 : ℝ) * (Numerics.tA)) + (60 : ℝ)))) ≤ (0 : ℝ)) ∧ (((1000000 : ℝ) * (Numerics.tc)) ≤ (Numerics.cst (8 : ℕ))))))))))) := H.2.2.2.2.2.2.2.2.2.2.2.2.2.2.2.2.2.2.1
lemma f_Z (H : Facts) :   ((6.751000000 : ℝ) ≤ (Numerics.ZL)) := H.2.2.2.2.2.2.2.2.2.2.2.2.2.2.2.2.2.2.2.1
lemma f_cor (H : Facts) :   (∀ c : ℕ, c < (2 : ℕ) → (∀ I : ℕ, I < ((Numerics.n1 c) + (1 : ℕ)) → (∀ J : ℕ, J < ((Numerics.n2 c) + (1 : ℕ)) → (∀ e : ℕ, e < (4 : ℕ) → (((Numerics.lo c (Numerics.cn c I J e)) ≤ (Numerics.cl c I J)) ∧ (((Numerics.ih c (Numerics.cn c I J e)) ≤ (Numerics.ci c I J)) ∧ (((I < (Numerics.n1 c)) ∨ ((Numerics.cl c I J) = (0 : ℝ))) ∧ (((0 : ℝ) < (Numerics.cH c I J)) ∧ (((Numerics.cB c I J) ≤ (((1 : ℝ) - ((Numerics.oo c (Numerics.cn c I J e)) ^ (2 : ℕ))) * ((Numerics.sg c (Numerics.cn c I J e)) - ((Numerics.cH c I J) / (2 : ℝ))))) ∧ (∀ f : ℕ, f < (4 : ℕ) → (((((Numerics.ro c (Numerics.cn c I J e)) - (Numerics.ro c (Numerics.cn c I J f))) ^ (2 : ℕ)) + (((Numerics.zz c (Numerics.cn c I J e)) - (Numerics.zz c (Numerics.cn c I J f))) ^ (2 : ℕ))) ≤ (Numerics.cH c I J)))))))))))) := H.2.2.2.2.2.2.2.2.2.2.2.2.2.2.2.2.2.2.2.2.1
lemma f_ms (H : Facts) :   (∀ c : ℕ, c < (2 : ℕ) → (∀ d : ℕ, d < (2 : ℕ) → (∀ i : ℕ, i < ((Numerics.nd c d) + (1 : ℕ)) → ((0 : ℕ) < (Numerics.ms c d i))))) := H.2.2.2.2.2.2.2.2.2.2.2.2.2.2.2.2.2.2.2.2.2.1
lemma f_cell (H : Facts) :   (∀ c : ℕ, c < (2 : ℕ) → (∀ I : ℕ, I < ((Numerics.n1 c) + (1 : ℕ)) → (∀ J : ℕ, J < ((Numerics.n2 c) + (1 : ℕ)) → (∀ a : ℕ, a < (Numerics.ms c (0 : ℕ) I) → (∀ b : ℕ, b < (Numerics.ms c (1 : ℕ) J) → ((Numerics.cell c I J ((((2 : ℝ) * ((Nat.cast a : ℝ))) + (1 : ℝ)) / ((2 : ℝ) * ((Nat.cast (Numerics.ms c (0 : ℕ) I) : ℝ)))) ((1 : ℝ) / ((2 : ℝ) * ((Nat.cast (Numerics.ms c (0 : ℕ) I) : ℝ)))) ((((2 : ℝ) * ((Nat.cast b : ℝ))) + (1 : ℝ)) / ((2 : ℝ) * ((Nat.cast (Numerics.ms c (1 : ℕ) J) : ℝ)))) ((1 : ℝ) / ((2 : ℝ) * ((Nat.cast (Numerics.ms c (1 : ℕ) J) : ℝ))))) = (1 : ℕ))))))) := H.2.2.2.2.2.2.2.2.2.2.2.2.2.2.2.2.2.2.2.2.2.2.1
lemma f_pair (H : Facts) :   (∀ c : ℕ, c < (2 : ℕ) → (∀ q : ℕ, q < (Numerics.nn c) → ((Numerics.row c q) = (1 : ℕ)))) := H.2.2.2.2.2.2.2.2.2.2.2.2.2.2.2.2.2.2.2.2.2.2.2.1
end PartNF

section PartD
variable {N : ℕ} {ψ : Cfg N → ℝ} {Z : ℝ}
section
structure Pt where
  (c I J : ℕ)
  (t u : ℝ)
def Pt.nd (P : Pt) (e : ℕ) : ℕ := cn P.c P.I P.J e
def Pt.bil (P : Pt) (F : ℕ → ℝ) : ℝ := blc (F (P.nd 0)) (F (P.nd 1)) (F (P.nd 2)) (F (P.nd 3)) P.t P.u
structure Eps where
  (x y : ℝ)
  (hx : |x| ≤ 1)
  (hy : |y| ≤ 1)
def AA (ε : Eps) (v c a b e : ℝ) : Prop := |v - (c + a * ε.x + b * ε.y)| ≤ e
lemma ite10 {p : Prop} {d : Decidable p} (h : @ite ℕ p d 1 0 = 1) : p := by
  by_contra k; simp [k] at h
lemma abm {x y a b : ℝ} (h : |x| ≤ a) (k : |y| ≤ b) : |x * y| ≤ a * b := by
  rw [abs_mul]; exact mul_le_mul h k (abs_nonneg _) ((abs_nonneg _).trans h)
lemma aba {x y a b : ℝ} (h : |x| ≤ a) (k : |y| ≤ b) : |x + y| ≤ a + b := (abs_add_le _ _).trans (add_le_add h k)
lemma abc {x y a : ℝ} (h : |x| ≤ a) (k : x = y) : |y| ≤ a := k ▸ h
variable {ε : Eps} {v c a b e v' c' a' b' e' : ℝ}
lemma Eps.l (ε : Eps) (a b : ℝ) : |a * ε.x + b * ε.y| ≤ |a| + |b| := by
  simpa using aba (abm (le_refl |a|) ε.hx) (abm (le_refl |b|) ε.hy)
lemma AA.r (h : AA ε v c a b e) : |v - c| ≤ rad a b e := abc (aba (ε.l a b) h) (by ring)
lemma AA.v1 (h : v = c + a * ε.x) : AA ε v c a 0.0 0.0 := by norm_num [AA, h]
lemma AA.v2 (h : v = c + a * ε.y) : AA ε v c 0.0 a 0.0 := by norm_num [AA, h]
lemma AA.addc (h : AA ε v c a b e) (k : ℝ) : AA ε (v + k) (c + k) a b e := abc h (by ring)
lemma AA.add (h : AA ε v c a b e) (k : AA ε v' c' a' b' e') : AA ε (v + v') (c + c') (a + a') (b + b') (e + e') :=
  abc (aba h k) (by ring)
lemma AA.sub (h : AA ε v c a b e) (k : AA ε v' c' a' b' e') : AA ε (v - v') (c - c') (a - a') (b - b') (e + e') :=
  abc (aba h ((abs_neg _).trans_le k)) (by ring)
lemma AA.mulc (h : AA ε v c a b e) (k : ℝ) : AA ε (v * k) (c * k) (a * k) (b * k) (e * |k|) :=
  abc (abm h le_rfl) (by ring)
lemma AA.mul (h : AA ε v c a b e) (k : AA ε v' c' a' b' e') :
    AA ε (v * v') (c * c') (c * a' + c' * a) (c * b' + c' * b) (|c| * e' + |c'| * e + rad a b e * rad a' b' e') :=
  abc (aba (aba (abm le_rfl k) (abm le_rfl h)) (abm h.r k.r)) (by ring)
lemma AA.nl (h : AA ε v c a b e) {w V d m : ℝ} (k : |w - V - d * (v - c)| ≤ m) : AA ε w V (d * a) (d * b) (|d| * e + m) :=
  abc (aba (abm le_rfl h) k) (by ring)
lemma AA.ps (h : AA ε v c a b e) (k : rad a b e < c) : 0 < c ∧ 0 < v ∧ (v - c) ^ 2 / (c * v) ≤ mr c (rad a b e) := by
  have r := abs_le.1 h.r
  --> r : -rad a b e ≤ v - c ∧ v - c ≤ rad a b e
  have c0 : 0 < c := by linarith
  refine ⟨c0, by linarith, div_le_div₀ (mul_self_nonneg _) (by nlinarith) (mul_pos c0 (by linarith)) (by nlinarith)⟩
lemma AA.inv (h : AA ε v c a b e) (k : rad a b e < c) : AA ε (1 / v) (1 / c) (-(1 / c * (1 / c)) * a) (-(1 / c * (1 / c)) * b)
    (|-(1 / c * (1 / c))| * e + 1 / c * mr c (rad a b e)) := by
  obtain ⟨c0, v0, m⟩ := h.ps k
  --> c0 : 0 < c;  v0 : 0 < v;  m : (v - c) ^ 2 / (c * v) ≤ mr c (rad a b e)
  exact h.nl (abc (abm (abs_of_nonneg (by positivity)).le ((abs_of_nonneg (by positivity)).trans_le m)) (by field_simp; /-> ⊢ (v - c) ^ 2 = c * (c - v) - -(v * (v - c)) -/ ring))
lemma AA.log (h : AA ε v c a b e) (k : rad a b e < c) : AA ε (Real.log v) (Real.log c) (1 / c * a) (1 / c * b)
    (|1 / c| * e + mr c (rad a b e)) := by
  obtain ⟨c0, v0, m⟩ := h.ps k
  --> c0 : 0 < c;  v0 : 0 < v;  m : (v - c) ^ 2 / (c * v) ≤ mr c (rad a b e)
  have h1 := Real.log_le_sub_one_of_pos (div_pos c0 v0)
  --> h1 : Real.log (c / v) ≤ c / v - 1
  have h2 := Real.log_le_sub_one_of_pos (div_pos v0 c0)
  --> h2 : Real.log (v / c) ≤ v / c - 1
  rw [Real.log_div (by positivity) (by positivity)] at h1 h2
  --> h1 : Real.log c - Real.log v ≤ c / v - 1;  h2 : Real.log v - Real.log c ≤ v / c - 1
  have : (v - c) ^ 2 / (c * v) = c / v + v / c - 2 := by field_simp; /-> ⊢ (v - c) ^ 2 = c ^ 2 + v ^ 2 - v * c * 2 -/ ring
  have : 1 / c * (v - c) = v / c - 1 := by field_simp
  exact h.nl (abs_le.2 ⟨by linarith, by linarith⟩)
lemma AA.rsq (h : AA ε v c a b e) (k : rad a b e < c) : AA ε (1 / √v) (1 / √c) (-(1 / √c / 2 / c) * a) (-(1 / √c / 2 / c) * b)
    (|-(1 / √c / 2 / c)| * e + 1 / √c * mr c (rad a b e) / 2) := by
  obtain ⟨c0, v0, m⟩ := h.ps k
  --> c0 : 0 < c;  v0 : 0 < v;  m : (v - c) ^ 2 / (c * v) ≤ mr c (rad a b e)
  refine h.nl (le_trans (b := 1 / √c * ((v - c) ^ 2 / (c * v)) / 2) ?_ (by gcongr))
  --> ⊢ |1 / √v - 1 / √c - -(1 / √c / 2 / c) * (v - c)| ≤ 1 / √c * ((v - c) ^ 2 / (c * v)) / 2
  obtain ⟨s, s0, rfl⟩ : ∃ s, 0 < s ∧ s ^ 2 = v := ⟨√v, by positivity, Real.sq_sqrt v0.le⟩
  --> ⊢ |1 / √(s ^ 2) - 1 / √c - -(1 / √c / 2 / c) * (s ^ 2 - c)| ≤ 1 / √c * ((s ^ 2 - c) ^ 2 / (c * s ^ 2)) / 2
  obtain ⟨t, t0, rfl⟩ : ∃ s, 0 < s ∧ s ^ 2 = c := ⟨√c, by positivity, Real.sq_sqrt c0.le⟩
  --> ⊢ |1 / √(s ^ 2) - 1 / √(t ^ 2) - -(1 / √(t ^ 2) / 2 / t ^ 2) * (s ^ 2 - t ^ 2)| ≤ 1 / √(t ^ 2) * ((s ^ 2 - t ^ 2) ^ 2 / (t ^ 2 * s ^ 2)) / 2
  rw [Real.sqrt_sq s0.le, Real.sqrt_sq t0.le]
  --> ⊢ |1 / s - 1 / t - -(1 / t / 2 / t ^ 2) * (s ^ 2 - t ^ 2)| ≤ 1 / t * ((s ^ 2 - t ^ 2) ^ 2 / (t ^ 2 * s ^ 2)) / 2
  refine abc (x := (s - t) ^ 2 * (s + 2 * t) / (2 * s * t ^ 3)) ?_ (by field_simp; /-> ⊢ (s - t) ^ 2 * (s + t * 2) = t ^ 2 * 2 * (t - s) - -(s * (s ^ 2 - t ^ 2)) -/ ring)
  --> ⊢ |(s - t) ^ 2 * (s + 2 * t) / (2 * s * t ^ 3)| ≤ 1 / t * ((s ^ 2 - t ^ 2) ^ 2 / (t ^ 2 * s ^ 2)) / 2
  rw [abs_of_nonneg (by positivity)]
  --> ⊢ (s - t) ^ 2 * (s + 2 * t) / (2 * s * t ^ 3) ≤ 1 / t * ((s ^ 2 - t ^ 2) ^ 2 / (t ^ 2 * s ^ 2)) / 2
  exact (le_add_of_nonneg_right (b := (s - t) ^ 2 / (2 * s ^ 2 * t)) (by positivity)).trans_eq (by field_simp; /-> ⊢ (s - t) ^ 2 * (s * (s + t * 2) + t ^ 2) = (s ^ 2 - t ^ 2) ^ 2 -/ ring)
lemma AA.exp (h : AA ε v c a b e) (k : rad a b e ≤ 1) : AA ε (Real.exp v) (Real.exp c) (1 * Real.exp c * a) (1 * Real.exp c * b)
    (|1 * Real.exp c| * e + Real.exp c * rad a b e ^ 2) := by
  have r := abs_le.1 h.r
  --> r : -rad a b e ≤ v - c ∧ v - c ≤ rad a b e
  exact h.nl (abc (abm (Real.abs_exp c).le ((Real.abs_exp_sub_one_sub_id_le (h.r.trans k)).trans (sq_le_sq' r.1 r.2)))
    (by rw [Real.exp_sub]; /-> ⊢ Real.exp c * (Real.exp v / Real.exp c - 1 - (v - c)) = Real.exp v - Real.exp c - 1 * Real.exp c * (v - c) -/ field_simp))
lemma AA.sum {n : ℕ} {v c a b e : ℕ → ℝ} (h : ∀ i, i < n → AA ε (v i) (c i) (a i) (b i) (e i)) :
    AA ε (∑ i ∈ range n, v i) (∑ i ∈ range n, c i) (∑ i ∈ range n, a i) (∑ i ∈ range n, b i) (∑ i ∈ range n, e i) := by
  induction n with
  --> h : ∀ i < 0, AA ε (v i) (c i) (a i) (b i) (e i)
  --> ⊢ AA ε (∑ i ∈ range 0, v i) (∑ i ∈ range 0, c i) (∑ i ∈ range 0, a i) (∑ i ∈ range 0, b i) (∑ i ∈ range 0, e i)
  | zero => simp [AA]
  --> ih : (∀ i < n, AA ε (v i) (c i) (a i) (b i) (e i)) → AA ε (∑ i ∈ range n, v i) (∑ i ∈ range n, c i) (∑ i ∈ range n, a i) (∑ i ∈ range n, b i) (∑ i ∈ range n, e i)
  --> h : ∀ i < n + 1, AA ε (v i) (c i) (a i) (b i) (e i)
  --> ⊢ AA ε (∑ i ∈ range (n + 1), v i) (∑ i ∈ range (n + 1), c i) (∑ i ∈ range (n + 1), a i) (∑ i ∈ range (n + 1), b i) (∑ i ∈ range (n + 1), e i)
  | succ n ih => simp only [sum_range_succ]; /-> ⊢ AA ε (∑ i ∈ range n, v i + v n) (∑ i ∈ range n, c i + c n) (∑ i ∈ range n, a i + a n) (∑ i ∈ range n, b i + b n) (∑ i ∈ range n, e i + e n) -/ exact (ih fun i k => h i (by omega)).add (h n (by omega))
lemma AA.bl {t t0 ht u u0 hu : ℝ} (et : t = t0 + ht * ε.x) (eu : u = u0 + hu * ε.y) (x y z w : ℝ) :
    AA ε (blc x y z w t u) (blc x y z w t0 u0) (bla x y z w u0 * ht) (bla x z y w t0 * hu) |(w - z - y + x) * ht * hu| :=
  abc ((abm (le_refl |(w - z - y + x) * ht * hu|) (abm ε.hx ε.hy)).trans_eq (by ring)) (by simp only [blc, bla, et, eu]; /-> ⊢ (w - z - y + x) * ht * hu * (ε.x * ε.y) = x + (z - x + (w - z - y + x) * (u0 + hu * ε.y)) * (t0 + ht * ε.x) + (y - x) * (u0 + hu * ε.y) - (x + (z - x + (w - z - y + x) * u0) * t0 + (y - x) * u0 + (z - x + (w - z - y + x) * u0) * ht * ε.x + (y - x + (w - y - z + x) * t0) * hu * ε.y) -/ ring)
lemma AA.le (h : AA ε v c a b e) (k : AA ε v' c' a' b' e') (l : c - c' + rad (a - a') (b - b') (e + e') ≤ 0) : v ≤ v' := by
  linarith [(abs_le.1 (h.sub k).r).2]
lemma AA.le0 (h : AA ε v c a b e) (k : AA ε v' c' a' b' e') (l : c + rad a b e ≤ 0 ∨ c - c' + rad (a - a') (b - b') (e + e') ≤ 0) :
    0 ≤ v' → v ≤ v' := fun z => l.elim (fun l => by linarith [(abs_le.1 h.r).2]) (h.le k)
lemma AA.sq2 {B : ℝ} (h : AA ε v c a b e) (k : AA ε v' c' a' b' e') (l : (|c| + rad a b e) ^ 2 + (|c'| + rad a' b' e') ^ 2 ≤ B) :
    v ^ 2 + v' ^ 2 ≤ B := by
  have h := abs_le.1 (aba (le_refl |c|) h.r)
  --> h : -(|c| + rad a b e) ≤ c + (v - c) ∧ c + (v - c) ≤ |c| + rad a b e
  have k := abs_le.1 (aba (le_refl |c'|) k.r)
  --> k : -(|c'| + rad a' b' e') ≤ c' + (v' - c') ∧ c' + (v' - c') ≤ |c'| + rad a' b' e'
  linarith [sq_le_sq' h.1 h.2, sq_le_sq' k.1 k.2]
end
end PartD

section PartDG

def Pt.Y (P : Pt) : ℝ := (((P.t * (Numerics.sp P.c 0 P.I 1)) + ((P.t * P.t) * (Numerics.sp P.c 0 P.I 2))) + (Numerics.sp P.c 0 P.I 0))
def Pt.b (P : Pt) : ℝ := (((P.u * (Numerics.sp P.c 1 P.J 1)) + ((P.u * P.u) * (Numerics.sp P.c 1 P.J 2))) + (Numerics.sp P.c 1 P.J 0))
def Pt.iy (P : Pt) : ℝ := (1 / (P.Y + (1 : ℝ)))
def Pt.ib (P : Pt) : ℝ := (1 / ((P.b * P.b) + (1 : ℝ)))
def Pt.mu (P : Pt) : ℝ := ((((P.t * (2 : ℝ)) * (Numerics.sp P.c 0 P.I 2)) + (Numerics.sp P.c 0 P.I 1)) * P.iy)
def Pt.nu (P : Pt) : ℝ := (((((P.u * (2 : ℝ)) * (Numerics.sp P.c 1 P.J 2)) + (Numerics.sp P.c 1 P.J 1)) * P.ib) * (2 : ℝ))
def Pt.xi (P : Pt) : ℝ := (((P.Y + P.iy) + (1 : ℝ)) * (1.23725 : ℝ))
def Pt.et (P : Pt) : ℝ := ((P.b * P.ib) * (2 : ℝ))
def Pt.rh (P : Pt) : ℝ := ((((((P.t * (Numerics.lw P.c 0 P.I 1)) + ((P.t * P.t) * (Numerics.lw P.c 0 P.I 2))) + (Numerics.lw P.c 0 P.I 0)) * (P.iy + (1 : ℝ))) * (1.23725 : ℝ)) * (((((P.u * (Numerics.lw P.c 1 P.J 1)) + ((P.u * P.u) * (Numerics.lw P.c 1 P.J 2))) + (Numerics.lw P.c 1 P.J 0)) * (((P.u * (Numerics.hg P.c 1 P.J 1)) + ((P.u * P.u) * (Numerics.hg P.c 1 P.J 2))) + (Numerics.hg P.c 1 P.J 0))) * P.ib))
def Pt.rho (P : Pt) : ℝ := ((((P.Y - P.iy) + (1 : ℝ)) * (1.23725 : ℝ)) * ((P.ib * (2 : ℝ)) + (-1 : ℝ)))
def Pt.zc (P : Pt) : ℝ := (P.xi * P.et)
def Pt.z (P : Pt) : ℝ := (P.zc + (-0.2085 : ℝ))
def Pt.ce (P : Pt) : ℝ := (P.et * (2.4745 : ℝ))
def Pt.JJ (P : Pt) : ℝ := ((P.xi * P.xi) - (P.ce * P.ce))
def Pt.q (P : Pt) : ℝ := ((((P.xi * P.xi) + (P.ce * P.ce)) + (P.zc * (-0.417 : ℝ))) + (-6.079678 : ℝ))
def Pt.r2 (P : Pt) : ℝ := (P.rho * P.rho)
def Pt.v (P : Pt) : ℝ := (P.rh * (P.mu * P.nu))
def Pt.vol (P : Pt) : ℝ := (P.v * P.JJ)
def Pt.hu (P : Pt) (h : ℕ) : ℝ := (1 / √((P.q + (P.z * (Numerics.ua 0 h))) + (Numerics.ub 0 h)))
def Pt.h2 (P : Pt) (h : ℕ) : ℝ := (((P.hu h) * (P.hu h)) * ((Numerics.cs 0 h) ^ 2))
def Pt.kf (P : Pt) : ℝ := (((∑ h ∈ range (2), (P.h2 h)) * (-0.25 : ℝ)) + (0.5 : ℝ))
def Pt.h3 (P : Pt) (h : ℕ) : ℝ := (((((P.hu h) * (P.h2 h)) * (0.5 : ℝ)) + (P.hu h)) + (P.h2 h))
def Pt.Vv (P : Pt) : ℝ := ((P.v * (((P.xi * (7 : ℝ)) + P.ce) + (P.JJ * (∑ h ∈ range (2), (P.h3 h))))) * (1/9 : ℝ))
def Pt.wu (P : Pt) (k : ℕ) : ℝ := ((P.q + (P.z * (Numerics.ua 1 k))) + (Numerics.ub 1 k))
def Pt.wl (P : Pt) (k : ℕ) : ℝ := (Real.log (P.wu k))
def Pt.wi (P : Pt) (k : ℕ) : ℝ := (1 / (P.wu k))
def Pt.w (P : Pt) : ℝ := (Real.exp (((∑ k ∈ range (nw P.c), ((P.wl k) * (Numerics.wp k))) + (Numerics.w0 P.c)) * (2 : ℝ)))
def Pt.A1 (P : Pt) : ℝ := (∑ k ∈ range (nw P.c), ((P.wi k) * (Numerics.wp k)))
def Pt.wz (P : Pt) (k : ℕ) : ℝ := ((P.wi k) * (P.z + (Numerics.un 1 k)))
def Pt.A2 (P : Pt) : ℝ := (∑ k ∈ range (nw P.c), ((P.wz k) * (Numerics.wp k)))
def Pt.VT (P : Pt) : ℝ := (P.vol * (((P.r2 * (P.A1 * P.A1)) + (P.A2 * P.A2)) * (2 : ℝ)))
def Pt.fu (P : Pt) (f : ℕ) : ℝ := (1 / √((P.q + (P.z * (Numerics.ua 2 f))) + (Numerics.ub 2 f)))
def Pt.s2 (P : Pt) : ℝ := (P.q + (1 : ℝ))
def Pt.s (P : Pt) : ℝ := (P.s2 * (1 / √P.s2))
structure Pt.OK (P : Pt) : Prop where
  k0 : ((P.bil fun p => (Numerics.N0 P.c 0 p)) * P.mu) ≤ ((P.kf * P.rh) * P.nu)
  k1 : ((P.bil fun p => (Numerics.N0 P.c 1 p)) * P.nu) ≤ ((P.kf * P.rh) * P.mu)
  k2 : 0 ≤ (P.vol * P.kf) → ((P.bil fun p => (Numerics.C3 P.c p)) * P.r2) ≤ (P.vol * P.kf)
  v1 : P.Vv ≤ (P.bil fun p => (Numerics.Vv P.c p))
  v2 : P.VT ≤ (P.bil fun p => (Numerics.VT P.c p))
  m1 : (P.vol * (Numerics.cl P.c P.I P.J)) ≤ (P.w * (P.bil fun p => (Numerics.Mm P.c p)))
  m2 : 0 ≤ P.vol → ((P.w * (P.bil fun p => (Numerics.Mm P.c p))) * (Numerics.ci P.c P.I P.J)) ≤ P.vol
  ew : (((P.bil fun p => (Numerics.Mm P.c p) * ((Numerics.Ww P.c p) - (Numerics.Ww P.c (P.nd 0)))) * (1 / (P.bil fun p => (Numerics.Mm P.c p)))) + (Numerics.Ww P.c (P.nd 0))) ≤ P.w
  b0 : ((((P.bil fun p => (Numerics.Mm P.c p) * ((Numerics.ro P.c p) - (Numerics.ro P.c (P.nd 0)))) * (1 / (P.bil fun p => (Numerics.Mm P.c p)))) + (Numerics.ro P.c (P.nd 0))) - P.rho) ^ 2 + ((((P.bil fun p => (Numerics.Mm P.c p) * ((Numerics.zz P.c p) - (Numerics.zz P.c (P.nd 0)))) * (1 / (P.bil fun p => (Numerics.Mm P.c p)))) + (Numerics.zz P.c (P.nd 0))) - P.z) ^ 2 ≤ cB P.c P.I P.J
  b1 : ((((P.bil fun p => ((Numerics.Mm P.c p) * (Numerics.Ww P.c p)) * ((Numerics.ro P.c p) - (Numerics.ro P.c (P.nd 0)))) * (1 / (P.bil fun p => ((Numerics.Mm P.c p) * (Numerics.Ww P.c p))))) + (Numerics.ro P.c (P.nd 0))) - P.rho) ^ 2 + ((((P.bil fun p => ((Numerics.Mm P.c p) * (Numerics.Ww P.c p)) * ((Numerics.zz P.c p) - (Numerics.zz P.c (P.nd 0)))) * (1 / (P.bil fun p => ((Numerics.Mm P.c p) * (Numerics.Ww P.c p))))) + (Numerics.zz P.c (P.nd 0))) - P.z) ^ 2 ≤ cB P.c P.I P.J
  ef : ∀ a, a < 4 + P.c → (((P.bil fun p => (Numerics.Mm P.c p) * ((Numerics.Fp (8 * P.c + a) p) - (Numerics.Fp (8 * P.c + a) (P.nd 0)))) * (1 / (P.bil fun p => (Numerics.Mm P.c p)))) + (Numerics.Fp (8 * P.c + a) (P.nd 0))) ≤ (((∑ f ∈ range (20), ((P.fu f) * (Numerics.Fc (8 * P.c + a) f))) + (P.s2 * (Numerics.F2 (8 * P.c + a)))) + (P.s * (Numerics.F3 (8 * P.c + a))))
  pl : ∀ j, j < 8 - 7 * P.c → 0 ≤ (P.vol * (P.bil fun p => (Numerics.Nn (8 * P.c + j) p))) → (P.w * (∑ r ∈ range (nr P.c), ((P.bil fun p => (Numerics.rr (8 * P.c + j) r p)) * (P.bil fun p => (Numerics.rr (8 * P.c + j) r p))))) ≤ (P.vol * (P.bil fun p => (Numerics.Nn (8 * P.c + j) p)))
lemma cell_ok (P : Pt) (ε : Eps) {t0 ht u0 hu : ℝ} (et : P.t = t0 + ht * ε.x) (eu : P.u = u0 + hu * ε.y)
    (H : cell P.c P.I P.J t0 ht u0 hu = 1) : P.OK := by
  delta cell at H
  extract_lets -merge p0 p1 p2 p3 x0 x1 x2 x3 x4 x5 x6 x7 x8 x9 x10 x11 x12 x13 x14 x15 x16 x17 x18 x19 x20 x21 x22 x23 x24 x25 x26 x27 x28 x29 x30 x31 x32 x33 x34 x35 x36 x37 x38 x39 x40 x41 x42 x43 x44 x45 x46 x47 x48 x49 x50 x51 x52 x53 x54 x55 x56 x57 x58 x59 x60 x61 x62 x63 x64 x65 x66 x67 x68 x69 x70 x71 x72 x73 x74 x75 x76 x77 x78 x79 x80 x81 x82 x83 x84 x85 x86 x87 x88 x89 x90 x91 x92 x93 x94 x95 x96 x97 x98 x99 x100 x101 x102 x103 x104 x105 x106 x107 x108 x109 x110 x111 x112 x113 x114 x115 x116 x117 x118 x119 x120 x121 x122 x123 x124 x125 x126 x127 x128 x129 x130 x131 x132 x133 x134 x … (2639 more characters)
  have H := ite10 H
  have s1 := H.1
  have s2 := H.2.1
  have s3 := H.2.2.1
  have s4 := H.2.2.2.1
  have s5 := H.2.2.2.2.1
  have s6 := H.2.2.2.2.2.1
  have s7 := H.2.2.2.2.2.2.1
  have s8 := H.2.2.2.2.2.2.2.1
  have s9 := H.2.2.2.2.2.2.2.2.1
  have s10 := H.2.2.2.2.2.2.2.2.2.1
  have s11 := H.2.2.2.2.2.2.2.2.2.2.1
  have s12 := H.2.2.2.2.2.2.2.2.2.2.2.1
  have s13 := H.2.2.2.2.2.2.2.2.2.2.2.2.1
  have s14 := H.2.2.2.2.2.2.2.2.2.2.2.2.2.1
  have s15 := H.2.2.2.2.2.2.2.2.2.2.2.2.2.2.1
  have s16 := H.2.2.2.2.2.2.2.2.2.2.2.2.2.2.2.1
  have s17 := H.2.2.2.2.2.2.2.2.2.2.2.2.2.2.2.2.1
  have s18 := H.2.2.2.2.2.2.2.2.2.2.2.2.2.2.2.2.2.1
  have s19 := H.2.2.2.2.2.2.2.2.2.2.2.2.2.2.2.2.2.2.1
  have s20 := H.2.2.2.2.2.2.2.2.2.2.2.2.2.2.2.2.2.2.2.1
  have s21 := H.2.2.2.2.2.2.2.2.2.2.2.2.2.2.2.2.2.2.2.2.1
  have s22 := H.2.2.2.2.2.2.2.2.2.2.2.2.2.2.2.2.2.2.2.2.2
  have h0 : AA ε P.t t0 ht 0.0 0.0 := AA.v1 et
  have h1 : AA ε P.u u0 0.0 hu 0.0 := AA.v2 eu
  have h2 : AA ε (P.t * P.t) x0 x1 x2 x3 := AA.mul (h0) (h0)
  have h3 : AA ε (P.u * P.u) x4 x5 x6 x7 := AA.mul (h1) (h1)
  have h4 : AA ε (P.t * (Numerics.sp P.c 0 P.I 1)) x8 x9 x10 x11 := AA.mulc (h0) _
  have h5 : AA ε ((P.t * P.t) * (Numerics.sp P.c 0 P.I 2)) x12 x13 x14 x15 := AA.mulc (h2) _
  have h6 : AA ε ((P.t * (Numerics.sp P.c 0 P.I 1)) + ((P.t * P.t) * (Numerics.sp P.c 0 P.I 2))) x16 x17 x18 x19 := AA.add (h4) (h5)
  have h7 : AA ε P.Y x20 x17 x18 x19 := AA.addc (h6) _
  have h8 : AA ε (P.u * (Numerics.sp P.c 1 P.J 1)) x21 x22 x23 x24 := AA.mulc (h1) _
  have h9 : AA ε ((P.u * P.u) * (Numerics.sp P.c 1 P.J 2)) x25 x26 x27 x28 := AA.mulc (h3) _
  have h10 : AA ε ((P.u * (Numerics.sp P.c 1 P.J 1)) + ((P.u * P.u) * (Numerics.sp P.c 1 P.J 2))) x29 x30 x31 x32 := AA.add (h8) (h9)
  have h11 : AA ε P.b x33 x30 x31 x32 := AA.addc (h10) _
  have h12 : AA ε (P.Y + (1 : ℝ)) x34 x17 x18 x19 := AA.addc (h7) _
  have h13 : AA ε P.iy x35 x37 x38 x39 := AA.inv (h12) (s1)
  have h14 : AA ε (P.b * P.b) x40 x41 x42 x43 := AA.mul (h11) (h11)
  have h15 : AA ε ((P.b * P.b) + (1 : ℝ)) x44 x41 x42 x43 := AA.addc (h14) _
  have h16 : AA ε P.ib x45 x47 x48 x49 := AA.inv (h15) (s2)
  have h17 : AA ε (P.t * (2 : ℝ)) x50 x51 x52 x53 := AA.mulc (h0) _
  have h18 : AA ε ((P.t * (2 : ℝ)) * (Numerics.sp P.c 0 P.I 2)) x54 x55 x56 x57 := AA.mulc (h17) _
  have h19 : AA ε (((P.t * (2 : ℝ)) * (Numerics.sp P.c 0 P.I 2)) + (Numerics.sp P.c 0 P.I 1)) x58 x55 x56 x57 := AA.addc (h18) _
  have h20 : AA ε P.mu x59 x60 x61 x62 := AA.mul (h19) (h13)
  have h21 : AA ε (P.u * (2 : ℝ)) x63 x64 x65 x66 := AA.mulc (h1) _
  have h22 : AA ε ((P.u * (2 : ℝ)) * (Numerics.sp P.c 1 P.J 2)) x67 x68 x69 x70 := AA.mulc (h21) _
  have h23 : AA ε (((P.u * (2 : ℝ)) * (Numerics.sp P.c 1 P.J 2)) + (Numerics.sp P.c 1 P.J 1)) x71 x68 x69 x70 := AA.addc (h22) _
  have h24 : AA ε ((((P.u * (2 : ℝ)) * (Numerics.sp P.c 1 P.J 2)) + (Numerics.sp P.c 1 P.J 1)) * P.ib) x72 x73 x74 x75 := AA.mul (h23) (h16)
  have h25 : AA ε P.nu x76 x77 x78 x79 := AA.mulc (h24) _
  have h26 : AA ε (P.Y + P.iy) x80 x81 x82 x83 := AA.add (h7) (h13)
  have h27 : AA ε ((P.Y + P.iy) + (1 : ℝ)) x84 x81 x82 x83 := AA.addc (h26) _
  have h28 : AA ε P.xi x85 x86 x87 x88 := AA.mulc (h27) _
  have h29 : AA ε (P.b * P.ib) x89 x90 x91 x92 := AA.mul (h11) (h16)
  have h30 : AA ε P.et x93 x94 x95 x96 := AA.mulc (h29) _
  have h31 : AA ε (P.t * (Numerics.lw P.c 0 P.I 1)) x97 x98 x99 x100 := AA.mulc (h0) _
  have h32 : AA ε ((P.t * P.t) * (Numerics.lw P.c 0 P.I 2)) x101 x102 x103 x104 := AA.mulc (h2) _
  have h33 : AA ε ((P.t * (Numerics.lw P.c 0 P.I 1)) + ((P.t * P.t) * (Numerics.lw P.c 0 P.I 2))) x105 x106 x107 x108 := AA.add (h31) (h32)
  have h34 : AA ε (((P.t * (Numerics.lw P.c 0 P.I 1)) + ((P.t * P.t) * (Numerics.lw P.c 0 P.I 2))) + (Numerics.lw P.c 0 P.I 0)) x109 x106 x107 x108 := AA.addc (h33) _
  have h35 : AA ε (P.iy + (1 : ℝ)) x110 x37 x38 x39 := AA.addc (h13) _
  have h36 : AA ε ((((P.t * (Numerics.lw P.c 0 P.I 1)) + ((P.t * P.t) * (Numerics.lw P.c 0 P.I 2))) + (Numerics.lw P.c 0 P.I 0)) * (P.iy + (1 : ℝ))) x111 x112 x113 x114 := AA.mul (h34) (h35)
  have h37 : AA ε (((((P.t * (Numerics.lw P.c 0 P.I 1)) + ((P.t * P.t) * (Numerics.lw P.c 0 P.I 2))) + (Numerics.lw P.c 0 P.I 0)) * (P.iy + (1 : ℝ))) * (1.23725 : ℝ)) x115 x116 x117 x118 := AA.mulc (h36) _
  have h38 : AA ε (P.u * (Numerics.lw P.c 1 P.J 1)) x119 x120 x121 x122 := AA.mulc (h1) _
  have h39 : AA ε ((P.u * P.u) * (Numerics.lw P.c 1 P.J 2)) x123 x124 x125 x126 := AA.mulc (h3) _
  have h40 : AA ε ((P.u * (Numerics.lw P.c 1 P.J 1)) + ((P.u * P.u) * (Numerics.lw P.c 1 P.J 2))) x127 x128 x129 x130 := AA.add (h38) (h39)
  have h41 : AA ε (((P.u * (Numerics.lw P.c 1 P.J 1)) + ((P.u * P.u) * (Numerics.lw P.c 1 P.J 2))) + (Numerics.lw P.c 1 P.J 0)) x131 x128 x129 x130 := AA.addc (h40) _
  have h42 : AA ε (P.u * (Numerics.hg P.c 1 P.J 1)) x132 x133 x134 x135 := AA.mulc (h1) _
  have h43 : AA ε ((P.u * P.u) * (Numerics.hg P.c 1 P.J 2)) x136 x137 x138 x139 := AA.mulc (h3) _
  have h44 : AA ε ((P.u * (Numerics.hg P.c 1 P.J 1)) + ((P.u * P.u) * (Numerics.hg P.c 1 P.J 2))) x140 x141 x142 x143 := AA.add (h42) (h43)
  have h45 : AA ε (((P.u * (Numerics.hg P.c 1 P.J 1)) + ((P.u * P.u) * (Numerics.hg P.c 1 P.J 2))) + (Numerics.hg P.c 1 P.J 0)) x144 x141 x142 x143 := AA.addc (h44) _
  have h46 : AA ε ((((P.u * (Numerics.lw P.c 1 P.J 1)) + ((P.u * P.u) * (Numerics.lw P.c 1 P.J 2))) + (Numerics.lw P.c 1 P.J 0)) * (((P.u * (Numerics.hg P.c 1 P.J 1)) + ((P.u * P.u) * (Numerics.hg P.c 1 P.J 2))) + (Numerics.hg P.c 1 P.J 0))) x145 x146 x147 x148 := AA.mul (h41) (h45)
  have h47 : AA ε (((((P.u * (Numerics.lw P.c 1 P.J 1)) + ((P.u * P.u) * (Numerics.lw P.c 1 P.J 2))) + (Numerics.lw P.c 1 P.J 0)) * (((P.u * (Numerics.hg P.c 1 P.J 1)) + ((P.u * P.u) * (Numerics.hg P.c 1 P.J 2))) + (Numerics.hg P.c 1 P.J 0))) * P.ib) x149 x150 x151 x152 := AA.mul (h46) (h16)
  have h48 : AA ε P.rh x153 x154 x155 x156 := AA.mul (h37) (h47)
  have h49 : AA ε (P.Y - P.iy) x157 x158 x159 x160 := AA.sub (h7) (h13)
  have h50 : AA ε ((P.Y - P.iy) + (1 : ℝ)) x161 x158 x159 x160 := AA.addc (h49) _
  have h51 : AA ε (((P.Y - P.iy) + (1 : ℝ)) * (1.23725 : ℝ)) x162 x163 x164 x165 := AA.mulc (h50) _
  have h52 : AA ε (P.ib * (2 : ℝ)) x166 x167 x168 x169 := AA.mulc (h16) _
  have h53 : AA ε ((P.ib * (2 : ℝ)) + (-1 : ℝ)) x170 x167 x168 x169 := AA.addc (h52) _
  have h54 : AA ε P.rho x171 x172 x173 x174 := AA.mul (h51) (h53)
  have h55 : AA ε P.zc x175 x176 x177 x178 := AA.mul (h28) (h30)
  have h56 : AA ε P.z x179 x176 x177 x178 := AA.addc (h55) _
  have h57 : AA ε P.ce x180 x181 x182 x183 := AA.mulc (h30) _
  have h58 : AA ε (P.xi * P.xi) x184 x185 x186 x187 := AA.mul (h28) (h28)
  have h59 : AA ε (P.ce * P.ce) x188 x189 x190 x191 := AA.mul (h57) (h57)
  have h60 : AA ε P.JJ x192 x193 x194 x195 := AA.sub (h58) (h59)
  have h61 : AA ε ((P.xi * P.xi) + (P.ce * P.ce)) x196 x197 x198 x199 := AA.add (h58) (h59)
  have h62 : AA ε (P.zc * (-0.417 : ℝ)) x200 x201 x202 x203 := AA.mulc (h55) _
  have h63 : AA ε (((P.xi * P.xi) + (P.ce * P.ce)) + (P.zc * (-0.417 : ℝ))) x204 x205 x206 x207 := AA.add (h61) (h62)
  have h64 : AA ε P.q x208 x205 x206 x207 := AA.addc (h63) _
  have h65 : AA ε P.r2 x209 x210 x211 x212 := AA.mul (h54) (h54)
  have h66 : AA ε (P.mu * P.nu) x213 x214 x215 x216 := AA.mul (h20) (h25)
  have h67 : AA ε P.v x217 x218 x219 x220 := AA.mul (h48) (h66)
  have h68 : AA ε P.vol x221 x222 x223 x224 := AA.mul (h67) (h60)
  have h69 : ∀ h, h < 2 → AA ε (P.z * (Numerics.ua 0 h)) (x225 h) (x226 h) (x227 h) (x228 h) := fun h h_h => AA.mulc (h56) _
  have h70 : ∀ h, h < 2 → AA ε (P.q + (P.z * (Numerics.ua 0 h))) (x229 h) (x230 h) (x231 h) (x232 h) := fun h h_h => AA.add (h64) (h69 h h_h)
  have h71 : ∀ h, h < 2 → AA ε ((P.q + (P.z * (Numerics.ua 0 h))) + (Numerics.ub 0 h)) (x233 h) (x230 h) (x231 h) (x232 h) := fun h h_h => AA.addc (h70 h h_h) _
  have h72 : ∀ h, h < 2 → AA ε (P.hu h) (x234 h) (x236 h) (x237 h) (x238 h) := fun h h_h => AA.rsq (h71 h h_h) (s3 h h_h)
  have h73 : ∀ h, h < 2 → AA ε ((P.hu h) * (P.hu h)) (x239 h) (x240 h) (x241 h) (x242 h) := fun h h_h => AA.mul (h72 h h_h) (h72 h h_h)
  have h74 : ∀ h, h < 2 → AA ε (P.h2 h) (x243 h) (x244 h) (x245 h) (x246 h) := fun h h_h => AA.mulc (h73 h h_h) _
  have h75 : AA ε (∑ h ∈ range (2), (P.h2 h)) x247 x248 x249 x250 := AA.sum fun h h_h => (h74 h h_h)
  have h76 : AA ε ((∑ h ∈ range (2), (P.h2 h)) * (-0.25 : ℝ)) x251 x252 x253 x254 := AA.mulc (h75) _
  have h77 : AA ε P.kf x255 x252 x253 x254 := AA.addc (h76) _
  have h78 : ∀ h, h < 2 → AA ε ((P.hu h) * (P.h2 h)) (x256 h) (x257 h) (x258 h) (x259 h) := fun h h_h => AA.mul (h72 h h_h) (h74 h h_h)
  have h79 : ∀ h, h < 2 → AA ε (((P.hu h) * (P.h2 h)) * (0.5 : ℝ)) (x260 h) (x261 h) (x262 h) (x263 h) := fun h h_h => AA.mulc (h78 h h_h) _
  have h80 : ∀ h, h < 2 → AA ε ((((P.hu h) * (P.h2 h)) * (0.5 : ℝ)) + (P.hu h)) (x264 h) (x265 h) (x266 h) (x267 h) := fun h h_h => AA.add (h79 h h_h) (h72 h h_h)
  have h81 : ∀ h, h < 2 → AA ε (P.h3 h) (x268 h) (x269 h) (x270 h) (x271 h) := fun h h_h => AA.add (h80 h h_h) (h74 h h_h)
  have h82 : AA ε (P.xi * (7 : ℝ)) x272 x273 x274 x275 := AA.mulc (h28) _
  have h83 : AA ε ((P.xi * (7 : ℝ)) + P.ce) x276 x277 x278 x279 := AA.add (h82) (h57)
  have h84 : AA ε (∑ h ∈ range (2), (P.h3 h)) x280 x281 x282 x283 := AA.sum fun h h_h => (h81 h h_h)
  have h85 : AA ε (P.JJ * (∑ h ∈ range (2), (P.h3 h))) x284 x285 x286 x287 := AA.mul (h60) (h84)
  have h86 : AA ε (((P.xi * (7 : ℝ)) + P.ce) + (P.JJ * (∑ h ∈ range (2), (P.h3 h)))) x288 x289 x290 x291 := AA.add (h83) (h85)
  have h87 : AA ε (P.v * (((P.xi * (7 : ℝ)) + P.ce) + (P.JJ * (∑ h ∈ range (2), (P.h3 h))))) x292 x293 x294 x295 := AA.mul (h67) (h86)
  have h88 : AA ε P.Vv x296 x297 x298 x299 := AA.mulc (h87) _
  have h89 : ∀ k, k < nw P.c → AA ε (P.z * (Numerics.ua 1 k)) (x300 k) (x301 k) (x302 k) (x303 k) := fun k h_k => AA.mulc (h56) _
  have h90 : ∀ k, k < nw P.c → AA ε (P.q + (P.z * (Numerics.ua 1 k))) (x304 k) (x305 k) (x306 k) (x307 k) := fun k h_k => AA.add (h64) (h89 k h_k)
  have h91 : ∀ k, k < nw P.c → AA ε (P.wu k) (x308 k) (x305 k) (x306 k) (x307 k) := fun k h_k => AA.addc (h90 k h_k) _
  have h92 : ∀ k, k < nw P.c → AA ε (P.wl k) (x309 k) (x311 k) (x312 k) (x313 k) := fun k h_k => AA.log (h91 k h_k) (s4 k h_k)
  have h93 : ∀ k, k < nw P.c → AA ε (P.wi k) (x314 k) (x316 k) (x317 k) (x318 k) := fun k h_k => AA.inv (h91 k h_k) (s5 k h_k)
  have h94 : ∀ k, k < nw P.c → AA ε ((P.wl k) * (Numerics.wp k)) (x319 k) (x320 k) (x321 k) (x322 k) := fun k h_k => AA.mulc (h92 k h_k) _
  have h95 : AA ε (∑ k ∈ range (nw P.c), ((P.wl k) * (Numerics.wp k))) x323 x324 x325 x326 := AA.sum fun k h_k => (h94 k h_k)
  have h96 : AA ε ((∑ k ∈ range (nw P.c), ((P.wl k) * (Numerics.wp k))) + (Numerics.w0 P.c)) x327 x324 x325 x326 := AA.addc (h95) _
  have h97 : AA ε (((∑ k ∈ range (nw P.c), ((P.wl k) * (Numerics.wp k))) + (Numerics.w0 P.c)) * (2 : ℝ)) x328 x329 x330 x331 := AA.mulc (h96) _
  have h98 : AA ε P.w x332 x334 x335 x336 := AA.exp (h97) (s6)
  have h99 : ∀ k, k < nw P.c → AA ε ((P.wi k) * (Numerics.wp k)) (x337 k) (x338 k) (x339 k) (x340 k) := fun k h_k => AA.mulc (h93 k h_k) _
  have h100 : AA ε P.A1 x341 x342 x343 x344 := AA.sum fun k h_k => (h99 k h_k)
  have h101 : ∀ k, k < nw P.c → AA ε (P.z + (Numerics.un 1 k)) (x345 k) x176 x177 x178 := fun k h_k => AA.addc (h56) _
  have h102 : ∀ k, k < nw P.c → AA ε (P.wz k) (x346 k) (x347 k) (x348 k) (x349 k) := fun k h_k => AA.mul (h93 k h_k) (h101 k h_k)
  have h103 : ∀ k, k < nw P.c → AA ε ((P.wz k) * (Numerics.wp k)) (x350 k) (x351 k) (x352 k) (x353 k) := fun k h_k => AA.mulc (h102 k h_k) _
  have h104 : AA ε P.A2 x354 x355 x356 x357 := AA.sum fun k h_k => (h103 k h_k)
  have h105 : AA ε (P.A1 * P.A1) x358 x359 x360 x361 := AA.mul (h100) (h100)
  have h106 : AA ε (P.r2 * (P.A1 * P.A1)) x362 x363 x364 x365 := AA.mul (h65) (h105)
  have h107 : AA ε (P.A2 * P.A2) x366 x367 x368 x369 := AA.mul (h104) (h104)
  have h108 : AA ε ((P.r2 * (P.A1 * P.A1)) + (P.A2 * P.A2)) x370 x371 x372 x373 := AA.add (h106) (h107)
  have h109 : AA ε (((P.r2 * (P.A1 * P.A1)) + (P.A2 * P.A2)) * (2 : ℝ)) x374 x375 x376 x377 := AA.mulc (h108) _
  have h110 : AA ε P.VT x378 x379 x380 x381 := AA.mul (h68) (h109)
  have h111 : ∀ f, f < 20 → AA ε (P.z * (Numerics.ua 2 f)) (x382 f) (x383 f) (x384 f) (x385 f) := fun f h_f => AA.mulc (h56) _
  have h112 : ∀ f, f < 20 → AA ε (P.q + (P.z * (Numerics.ua 2 f))) (x386 f) (x387 f) (x388 f) (x389 f) := fun f h_f => AA.add (h64) (h111 f h_f)
  have h113 : ∀ f, f < 20 → AA ε ((P.q + (P.z * (Numerics.ua 2 f))) + (Numerics.ub 2 f)) (x390 f) (x387 f) (x388 f) (x389 f) := fun f h_f => AA.addc (h112 f h_f) _
  have h114 : ∀ f, f < 20 → AA ε (P.fu f) (x391 f) (x393 f) (x394 f) (x395 f) := fun f h_f => AA.rsq (h113 f h_f) (s7 f h_f)
  have h115 : AA ε P.s2 x396 x205 x206 x207 := AA.addc (h64) _
  have h116 : AA ε (1 / √P.s2) x397 x399 x400 x401 := AA.rsq (h115) (s8)
  have h117 : AA ε P.s x402 x403 x404 x405 := AA.mul (h115) (h116)
  have h118 : AA ε (P.kf * P.rh) x406 x407 x408 x409 := AA.mul (h77) (h48)
  have h119 : AA ε (P.bil fun p => (Numerics.N0 P.c 0 p)) x414 x415 x416 x417 := AA.bl et eu x410 x411 x412 x413
  have h120 : AA ε ((P.bil fun p => (Numerics.N0 P.c 0 p)) * P.mu) x418 x419 x420 x421 := AA.mul (h119) (h20)
  have h121 : AA ε ((P.kf * P.rh) * P.nu) x422 x423 x424 x425 := AA.mul (h118) (h25)
  have h122 : AA ε (P.bil fun p => (Numerics.N0 P.c 1 p)) x430 x431 x432 x433 := AA.bl et eu x426 x427 x428 x429
  have h123 : AA ε ((P.bil fun p => (Numerics.N0 P.c 1 p)) * P.nu) x434 x435 x436 x437 := AA.mul (h122) (h25)
  have h124 : AA ε ((P.kf * P.rh) * P.mu) x438 x439 x440 x441 := AA.mul (h118) (h20)
  have h125 : AA ε (P.bil fun p => (Numerics.C3 P.c p)) x446 x447 x448 x449 := AA.bl et eu x442 x443 x444 x445
  have h126 : AA ε ((P.bil fun p => (Numerics.C3 P.c p)) * P.r2) x450 x451 x452 x453 := AA.mul (h125) (h65)
  have h127 : AA ε (P.vol * P.kf) x454 x455 x456 x457 := AA.mul (h68) (h77)
  have h128 : AA ε (P.bil fun p => (Numerics.Vv P.c p)) x462 x463 x464 x465 := AA.bl et eu x458 x459 x460 x461
  have h129 : AA ε (P.bil fun p => (Numerics.VT P.c p)) x470 x471 x472 x473 := AA.bl et eu x466 x467 x468 x469
  have h130 : AA ε (P.bil fun p => (Numerics.Mm P.c p)) x478 x479 x480 x481 := AA.bl et eu x474 x475 x476 x477
  have h131 : AA ε (P.w * (P.bil fun p => (Numerics.Mm P.c p))) x482 x483 x484 x485 := AA.mul (h98) (h130)
  have h132 : AA ε (P.vol * (Numerics.cl P.c P.I P.J)) x486 x487 x488 x489 := AA.mulc (h68) _
  have h133 : AA ε ((P.w * (P.bil fun p => (Numerics.Mm P.c p))) * (Numerics.ci P.c P.I P.J)) x490 x491 x492 x493 := AA.mulc (h131) _
  have h134 : AA ε (1 / (P.bil fun p => (Numerics.Mm P.c p))) x494 x496 x497 x498 := AA.inv (h130) (s16)
  have h135 : AA ε (P.bil fun p => ((Numerics.Mm P.c p) * (Numerics.Ww P.c p))) x503 x504 x505 x506 := AA.bl et eu x499 x500 x501 x502
  have h136 : AA ε (1 / (P.bil fun p => ((Numerics.Mm P.c p) * (Numerics.Ww P.c p)))) x507 x509 x510 x511 := AA.inv (h135) (s17)
  have h137 : AA ε (P.bil fun p => (Numerics.Mm P.c p) * ((Numerics.Ww P.c p) - (Numerics.Ww P.c (P.nd 0)))) x516 x517 x518 x519 := AA.bl et eu x512 x513 x514 x515
  have h138 : AA ε ((P.bil fun p => (Numerics.Mm P.c p) * ((Numerics.Ww P.c p) - (Numerics.Ww P.c (P.nd 0)))) * (1 / (P.bil fun p => (Numerics.Mm P.c p)))) x520 x521 x522 x523 := AA.mul (h137) (h134)
  have h139 : AA ε (((P.bil fun p => (Numerics.Mm P.c p) * ((Numerics.Ww P.c p) - (Numerics.Ww P.c (P.nd 0)))) * (1 / (P.bil fun p => (Numerics.Mm P.c p)))) + (Numerics.Ww P.c (P.nd 0))) x524 x521 x522 x523 := AA.addc (h138) _
  have h140 : AA ε (P.bil fun p => (Numerics.Mm P.c p) * ((Numerics.ro P.c p) - (Numerics.ro P.c (P.nd 0)))) x529 x530 x531 x532 := AA.bl et eu x525 x526 x527 x528
  have h141 : AA ε ((P.bil fun p => (Numerics.Mm P.c p) * ((Numerics.ro P.c p) - (Numerics.ro P.c (P.nd 0)))) * (1 / (P.bil fun p => (Numerics.Mm P.c p)))) x533 x534 x535 x536 := AA.mul (h140) (h134)
  have h142 : AA ε (((P.bil fun p => (Numerics.Mm P.c p) * ((Numerics.ro P.c p) - (Numerics.ro P.c (P.nd 0)))) * (1 / (P.bil fun p => (Numerics.Mm P.c p)))) + (Numerics.ro P.c (P.nd 0))) x537 x534 x535 x536 := AA.addc (h141) _
  have h143 : AA ε ((((P.bil fun p => (Numerics.Mm P.c p) * ((Numerics.ro P.c p) - (Numerics.ro P.c (P.nd 0)))) * (1 / (P.bil fun p => (Numerics.Mm P.c p)))) + (Numerics.ro P.c (P.nd 0))) - P.rho) x538 x539 x540 x541 := AA.sub (h142) (h54)
  have h144 : AA ε (P.bil fun p => (Numerics.Mm P.c p) * ((Numerics.zz P.c p) - (Numerics.zz P.c (P.nd 0)))) x546 x547 x548 x549 := AA.bl et eu x542 x543 x544 x545
  have h145 : AA ε ((P.bil fun p => (Numerics.Mm P.c p) * ((Numerics.zz P.c p) - (Numerics.zz P.c (P.nd 0)))) * (1 / (P.bil fun p => (Numerics.Mm P.c p)))) x550 x551 x552 x553 := AA.mul (h144) (h134)
  have h146 : AA ε (((P.bil fun p => (Numerics.Mm P.c p) * ((Numerics.zz P.c p) - (Numerics.zz P.c (P.nd 0)))) * (1 / (P.bil fun p => (Numerics.Mm P.c p)))) + (Numerics.zz P.c (P.nd 0))) x554 x551 x552 x553 := AA.addc (h145) _
  have h147 : AA ε ((((P.bil fun p => (Numerics.Mm P.c p) * ((Numerics.zz P.c p) - (Numerics.zz P.c (P.nd 0)))) * (1 / (P.bil fun p => (Numerics.Mm P.c p)))) + (Numerics.zz P.c (P.nd 0))) - P.z) x555 x556 x557 x558 := AA.sub (h146) (h56)
  have h148 : AA ε (P.bil fun p => ((Numerics.Mm P.c p) * (Numerics.Ww P.c p)) * ((Numerics.ro P.c p) - (Numerics.ro P.c (P.nd 0)))) x563 x564 x565 x566 := AA.bl et eu x559 x560 x561 x562
  have h149 : AA ε ((P.bil fun p => ((Numerics.Mm P.c p) * (Numerics.Ww P.c p)) * ((Numerics.ro P.c p) - (Numerics.ro P.c (P.nd 0)))) * (1 / (P.bil fun p => ((Numerics.Mm P.c p) * (Numerics.Ww P.c p))))) x567 x568 x569 x570 := AA.mul (h148) (h136)
  have h150 : AA ε (((P.bil fun p => ((Numerics.Mm P.c p) * (Numerics.Ww P.c p)) * ((Numerics.ro P.c p) - (Numerics.ro P.c (P.nd 0)))) * (1 / (P.bil fun p => ((Numerics.Mm P.c p) * (Numerics.Ww P.c p))))) + (Numerics.ro P.c (P.nd 0))) x571 x568 x569 x570 := AA.addc (h149) _
  have h151 : AA ε ((((P.bil fun p => ((Numerics.Mm P.c p) * (Numerics.Ww P.c p)) * ((Numerics.ro P.c p) - (Numerics.ro P.c (P.nd 0)))) * (1 / (P.bil fun p => ((Numerics.Mm P.c p) * (Numerics.Ww P.c p))))) + (Numerics.ro P.c (P.nd 0))) - P.rho) x572 x573 x574 x575 := AA.sub (h150) (h54)
  have h152 : AA ε (P.bil fun p => ((Numerics.Mm P.c p) * (Numerics.Ww P.c p)) * ((Numerics.zz P.c p) - (Numerics.zz P.c (P.nd 0)))) x580 x581 x582 x583 := AA.bl et eu x576 x577 x578 x579
  have h153 : AA ε ((P.bil fun p => ((Numerics.Mm P.c p) * (Numerics.Ww P.c p)) * ((Numerics.zz P.c p) - (Numerics.zz P.c (P.nd 0)))) * (1 / (P.bil fun p => ((Numerics.Mm P.c p) * (Numerics.Ww P.c p))))) x584 x585 x586 x587 := AA.mul (h152) (h136)
  have h154 : AA ε (((P.bil fun p => ((Numerics.Mm P.c p) * (Numerics.Ww P.c p)) * ((Numerics.zz P.c p) - (Numerics.zz P.c (P.nd 0)))) * (1 / (P.bil fun p => ((Numerics.Mm P.c p) * (Numerics.Ww P.c p))))) + (Numerics.zz P.c (P.nd 0))) x588 x585 x586 x587 := AA.addc (h153) _
  have h155 : AA ε ((((P.bil fun p => ((Numerics.Mm P.c p) * (Numerics.Ww P.c p)) * ((Numerics.zz P.c p) - (Numerics.zz P.c (P.nd 0)))) * (1 / (P.bil fun p => ((Numerics.Mm P.c p) * (Numerics.Ww P.c p))))) + (Numerics.zz P.c (P.nd 0))) - P.z) x589 x590 x591 x592 := AA.sub (h154) (h56)
  have h156 : ∀ a, a < 4 + P.c → AA ε (P.bil fun p => (Numerics.Mm P.c p) * ((Numerics.Fp (8 * P.c + a) p) - (Numerics.Fp (8 * P.c + a) (P.nd 0)))) (x597 a) (x598 a) (x599 a) (x600 a) := fun a h_a => AA.bl et eu (x593 a) (x594 a) (x595 a) (x596 a)
  have h157 : ∀ a, a < 4 + P.c → AA ε ((P.bil fun p => (Numerics.Mm P.c p) * ((Numerics.Fp (8 * P.c + a) p) - (Numerics.Fp (8 * P.c + a) (P.nd 0)))) * (1 / (P.bil fun p => (Numerics.Mm P.c p)))) (x601 a) (x602 a) (x603 a) (x604 a) := fun a h_a => AA.mul (h156 a h_a) (h134)
  have h158 : ∀ a, a < 4 + P.c → AA ε (((P.bil fun p => (Numerics.Mm P.c p) * ((Numerics.Fp (8 * P.c + a) p) - (Numerics.Fp (8 * P.c + a) (P.nd 0)))) * (1 / (P.bil fun p => (Numerics.Mm P.c p)))) + (Numerics.Fp (8 * P.c + a) (P.nd 0))) (x605 a) (x602 a) (x603 a) (x604 a) := fun a h_a => AA.addc (h157 a h_a) _
  have h159 : ∀ a, a < 4 + P.c → ∀ f, f < 20 → AA ε ((P.fu f) * (Numerics.Fc (8 * P.c + a) f)) (x606 a f) (x607 a f) (x608 a f) (x609 a f) := fun a h_a f h_f => AA.mulc (h114 f h_f) _
  have h160 : ∀ a, a < 4 + P.c → AA ε (∑ f ∈ range (20), ((P.fu f) * (Numerics.Fc (8 * P.c + a) f))) (x610 a) (x611 a) (x612 a) (x613 a) := fun a h_a => AA.sum fun f h_f => (h159 a h_a f h_f)
  have h161 : ∀ a, a < 4 + P.c → AA ε (P.s2 * (Numerics.F2 (8 * P.c + a))) (x614 a) (x615 a) (x616 a) (x617 a) := fun a h_a => AA.mulc (h115) _
  have h162 : ∀ a, a < 4 + P.c → AA ε ((∑ f ∈ range (20), ((P.fu f) * (Numerics.Fc (8 * P.c + a) f))) + (P.s2 * (Numerics.F2 (8 * P.c + a)))) (x618 a) (x619 a) (x620 a) (x621 a) := fun a h_a => AA.add (h160 a h_a) (h161 a h_a)
  have h163 : ∀ a, a < 4 + P.c → AA ε (P.s * (Numerics.F3 (8 * P.c + a))) (x622 a) (x623 a) (x624 a) (x625 a) := fun a h_a => AA.mulc (h117) _
  have h164 : ∀ a, a < 4 + P.c → AA ε (((∑ f ∈ range (20), ((P.fu f) * (Numerics.Fc (8 * P.c + a) f))) + (P.s2 * (Numerics.F2 (8 * P.c + a)))) + (P.s * (Numerics.F3 (8 * P.c + a)))) (x626 a) (x627 a) (x628 a) (x629 a) := fun a h_a => AA.add (h162 a h_a) (h163 a h_a)
  have h165 : ∀ j, j < 8 - 7 * P.c → ∀ r, r < nr P.c → AA ε (P.bil fun p => (Numerics.rr (8 * P.c + j) r p)) (x634 j r) (x635 j r) (x636 j r) (x637 j r) := fun j h_j r h_r => AA.bl et eu (x630 j r) (x631 j r) (x632 j r) (x633 j r)
  have h166 : ∀ j, j < 8 - 7 * P.c → ∀ r, r < nr P.c → AA ε ((P.bil fun p => (Numerics.rr (8 * P.c + j) r p)) * (P.bil fun p => (Numerics.rr (8 * P.c + j) r p))) (x638 j r) (x639 j r) (x640 j r) (x641 j r) := fun j h_j r h_r => AA.mul (h165 j h_j r h_r) (h165 j h_j r h_r)
  have h167 : ∀ j, j < 8 - 7 * P.c → AA ε (∑ r ∈ range (nr P.c), ((P.bil fun p => (Numerics.rr (8 * P.c + j) r p)) * (P.bil fun p => (Numerics.rr (8 * P.c + j) r p)))) (x642 j) (x643 j) (x644 j) (x645 j) := fun j h_j => AA.sum fun r h_r => (h166 j h_j r h_r)
  have h168 : ∀ j, j < 8 - 7 * P.c → AA ε (P.w * (∑ r ∈ range (nr P.c), ((P.bil fun p => (Numerics.rr (8 * P.c + j) r p)) * (P.bil fun p => (Numerics.rr (8 * P.c + j) r p))))) (x646 j) (x647 j) (x648 j) (x649 j) := fun j h_j => AA.mul (h98) (h167 j h_j)
  have h169 : ∀ j, j < 8 - 7 * P.c → AA ε (P.bil fun p => (Numerics.Nn (8 * P.c + j) p)) (x654 j) (x655 j) (x656 j) (x657 j) := fun j h_j => AA.bl et eu (x650 j) (x651 j) (x652 j) (x653 j)
  have h170 : ∀ j, j < 8 - 7 * P.c → AA ε (P.vol * (P.bil fun p => (Numerics.Nn (8 * P.c + j) p))) (x658 j) (x659 j) (x660 j) (x661 j) := fun j h_j => AA.mul (h68) (h169 j h_j)
  exact ⟨AA.le (h120) (h121) (s9),
    AA.le (h123) (h124) (s10),
    AA.le0 (h126) (h127) (s11),
    AA.le (h88) (h128) (s12),
    AA.le (h110) (h129) (s13),
    AA.le (h132) (h131) (s14),
    AA.le0 (h133) (h68) (s15),
    AA.le (h139) (h98) (s18),
    AA.sq2 (h143) (h147) (s19),
    AA.sq2 (h151) (h155) (s20),
    fun a h_a => AA.le (h158 a h_a) (h164 a h_a) (s21 a h_a),
    fun j h_j => AA.le0 (h168 j h_j) (h170 j h_j) (s22 j h_j)⟩
end PartDG

section PartC2
variable {N : ℕ} {ψ : Cfg N → ℝ} {Z : ℝ}
section
open scoped Real
variable (H : Facts) {c d j : ℕ}
def gq (δ : ℝ) : ℝ := δ + δ ^ 2 / 2
@[fun_prop] lemma gq_c : Continuous gq := by unfold gq; /-> ⊢ Continuous fun δ => δ + δ ^ 2 / 2 -/ fun_prop
def Qt (j : ℕ) (x : ℕ → ℝ) (p : ℕ) : ℝ :=
  Dg j p * x p ^ 2 - 2 * x p * (CF (j / 8) 0 p * x (p - off (j / 8) 0)) - 2 * x p * (CF (j / 8) 1 p * x (p - off (j / 8) 1))
def Nul (c d p : ℕ) : Prop := CC c d p = 0 ∧ CB c d p = 0 ∧ kp c d p = 0
lemma sum_lt {n m} (h : n ≤ m) (f : ℕ → ℝ) : ∑ u ∈ range m, (if u < n then f u else 0) = ∑ u ∈ range n, f u := by
  rw [← sum_filter]; congr 1; ext; simp; omega
lemma ix_o {p} (h : 0 < ix c d p) : off c d ≤ p := by
  unfold ix at h; unfold off; split_ifs at h ⊢
  --> h✝ : d = 0;  h : 0 < p / n2 c  ⊢ n2 c ≤ p
  · exact (Nat.div_pos_iff.1 h).2
  --> h✝ : ¬d = 0;  h : 0 < p % n2 c  ⊢ 1 ≤ p
  · exact h.trans_le (Nat.mod_le _ _)
lemma psd2 {a b e : ℝ} (ha : 0 ≤ a) (hb : 0 ≤ b) (h : e ^ 2 ≤ a * b) (x y : ℝ) : 2 * e * x * y ≤ a * x ^ 2 + b * y ^ 2 :=
  le_of_sq_le_sq (by nlinarith [sq_nonneg (a * x ^ 2 - b * y ^ 2), mul_le_mul_of_nonneg_right h (sq_nonneg (x * y))]) (by positivity)
structure Fam (c : ℕ) (v : ℕ → V3 → ℝ) (w : ℕ → Fin 3 → V3 → ℝ) : Prop where
  c0 : ∀ p, Continuous (v p)
  c1 : ∀ p d, Continuous (w p d)
  d : ∀ p d x, CD (fun t => v p (update x d t)) fun t => w p d (update x d t)
  per : ∀ p x, v p (update x 2 π) = v p (update x 2 (-π))
  sh : ∀ d : Fin 3, d ≠ 2 → ∀ p, 0 < ix c d (p + off c d) → ∀ x t,
    v p (update x d t) = v (p + off c d) (update x d (t - 1)) ∧ w p d (update x d t) = w (p + off c d) d (update x d (t - 1))
def FL (c : ℕ) (B B1 B2 : ℕ → ℝ → ℝ) (p : ℕ) (α : ℝ) : ℝ :=
  ∑ e ∈ range 4, ke c p e * gq (B (nb c p e) α - B p α) + k3 c p * (B2 p α + B1 p α ^ 2)
include H
lemma val_nul (hc : c < 2) (hd : d < 2) {p} (hp : p < nn c + off c d) : (p < nn c ∧ 0 < ix c d p) ∨ Nul c d p := by
  obtain ⟨a, b, -, -, -, h⟩ := f_edge H c hc d hd p hp
  --> a : 0 ≤ CB c d p;  b : CB c d p ≤ CC c d p;  h : p < nn c ∧ 0 < ix c d p ∨ CC c d p = 0 ∧ kp c d p = 0
  exact h.imp id fun h => ⟨h.1, by linarith [h.1], h.2⟩
lemma shf (hc : c < 2) (hd : d < 2) (a b : ℕ → ℝ) {f : ℕ → ℝ} (e : ∀ p, f p = a p + b p)
    (h1 : ∀ q, q + off c d < nn c → 0 < ix c d (q + off c d) → 0 ≤ a (q + off c d) + b q)
    (h2 : ∀ p < nn c, Nul c d p → 0 ≤ a p) (h3 : ∀ p < nn c, Nul c d (p + off c d) → 0 ≤ b p) : 0 ≤ ∑ p ∈ range (nn c), f p := by
  have : 0 ≤ ∑ p ∈ range (off c d + nn c), ((if p < nn c then a p else 0) + if p < off c d then 0 else b (p - off c d)) := by
    refine sum_nonneg fun p hp => ?_
    --> p : ℕ;  hp : p ∈ range (off c d + nn c)
    --> ⊢ 0 ≤ (if p < nn c then a p else 0) + if p < off c d then 0 else b (p - off c d)
    rw [mem_range] at hp
    --> hp : p < off c d + nn c
    rcases val_nul H hc hd (p := p) (by omega) with h | h
    --> h : p < nn c ∧ 0 < ix c d p
    · obtain ⟨q, rfl⟩ := Nat.exists_eq_add_of_le' (ix_o h.2)
      --> q : ℕ;  hp : q + off c d < off c d + nn c;  h : q + off c d < nn c ∧ 0 < ix c d (q + off c d)
      --> ⊢ 0 ≤ (if q + off c d < nn c then a (q + off c d) else 0) + if q + off c d < off c d then 0 else b (q + off c d - off c d)
      simpa [h.1] using h1 q h.1 h.2
    --> h : Nul c d p
    · apply add_nonneg <;> split_ifs with k
      --> k : p < nn c  ⊢ 0 ≤ a p
      exacts [h2 p k h, le_rfl, le_rfl, h3 _ (by omega) (by rwa [Nat.sub_add_cancel (by omega)])]
  rw [sum_add_distrib, sum_lt (by omega), sum_range_add, sum_eq_zero (s := range (off c d)) fun p h => if_pos (mem_range.1 h)] at this
  --> this : 0 ≤ ∑ u ∈ range (nn c), a u + (0 + ∑ x ∈ range (nn c), if off c d + x < off c d then 0 else b (off c d + x - off c d))
  simpa [e, sum_add_distrib] using this
lemma l_flux (hc : c < 2) (hd : d < 2) (x B : ℕ → ℝ) : 0 ≤ ∑ p ∈ range (nn c), (CC c d p * (x p - x (p - off c d)) ^ 2 +
    (km c d p * gq (B (p - off c d) - B p) + kp c d (p + off c d) * gq (B (p + off c d) - B p) - Dd c d p) * x p ^ 2 + 2 * CF c d p * x p * x (p - off c d)) := by
  have g (δ) : 0 ≤ 1 + gq δ := by unfold gq; /-> ⊢ 0 ≤ 1 + (δ + δ ^ 2 / 2) -/ nlinarith [sq_nonneg (δ + 1)]
  refine shf H hc hd (fun p => CC c d p * x (p - off c d) ^ 2 - 2 * CB c d p * x p * x (p - off c d) + km c d p * (1 + gq (B (p - off c d) - B p)) * x p ^ 2)
    (fun p => (kp c d (p + off c d) * (1 + gq (B (p + off c d) - B p)) - CC c d (p + off c d)) * x p ^ 2) (fun p => by unfold Dd CF; ring) (fun q h _ => ?_) (fun p h k => ?_) fun p h k => by simp [k.1, k.2]
  --> q : ℕ;  h : q + off c d < nn c;  x✝ : 0 < ix c d (q + off c d)
  --> ⊢ 0 ≤ CC c d (q + off c d) * x (q + off c d - off c d) ^ 2 - 2 * CB c d (q + off c d) * x (q + off c d) * x (q + off c d - off c d) + km c d (q + off c d) * (1 + gq (B (q + off c d - off c d) - B (q + off c d))) * x (q + off c d) ^ 2 + (kp c d (q + off c d) * (1 + gq (B (q + off c d) - B q)) - CC c d (q + off c d)) * x q ^ 2
  · obtain ⟨-, -, a, b, e, -⟩ := f_edge H c hc d hd (q + off c d) (by omega)
    --> a : 0 ≤ km c d (q + off c d);  b : 0 ≤ kp c d (q + off c d)
    --> e : CB c d (q + off c d) ^ 2 ≤ km c d (q + off c d) * kp c d (q + off c d)
    simp only [Nat.add_sub_cancel]
    --> ⊢ 0 ≤ CC c d (q + off c d) * x q ^ 2 - … * x q + km c d (q + off c d) * (1 + gq (B q - B (q + off c d))) * x (q + off c d) ^ 2 + …
    generalize q + off c d = p at *
    --> p : ℕ;  h : p < nn c;  x✝ : 0 < ix c d p;  a : 0 ≤ km c d p;  b : 0 ≤ kp c d p
    --> e : CB c d p ^ 2 ≤ km c d p * kp c d p
    --> ⊢ 0 ≤ CC c d p * x q ^ 2 - 2 * CB c d p * x p * x q + km c d p * (1 + gq (B q - B p)) * x p ^ 2 + (kp c d p * (1 + gq (B p - B q)) - CC c d p) * x q ^ 2
    have := psd2 (e := CB c d p) (mul_nonneg a (g (B q - B p))) (mul_nonneg b (g (B p - B q))) (by unfold gq; linarith [mul_nonneg (mul_nonneg a b) (sq_nonneg ((B p - B q) ^ 2))]) (x p) (x q)
    --> this : 2 * CB c d p * x p * x q ≤ km c d p * (1 + gq (B q - B p)) * x p ^ 2 + kp c d p * (1 + gq (B p - B q)) * x q ^ 2
    linarith
  --> p : ℕ;  h : p < nn c;  k : Nul c d p
  --> ⊢ 0 ≤ CC c d p * x (p - off c d) ^ 2 - 2 * CB c d p * x p * x (p - off c d) + km c d p * (1 + gq (B (p - off c d) - B p)) * x p ^ 2
  · simp only [k.1, k.2]
    --> ⊢ 0 ≤ 0 * x (p - off c d) ^ 2 - 2 * 0 * x p * x (p - off c d) + …
    linarith [mul_nonneg (mul_nonneg (f_edge H c hc d hd p (by omega)).2.2.1 (g (B (p - off c d) - B p))) (sq_nonneg (x p))]
lemma l_bar (hj : j < 9) (x : ℕ → ℝ) : 0 ≤ ∑ p ∈ range (nn (j / 8)), (Qt j x p + (C3 (j / 8) p - k3 (j / 8) p) * x p ^ 2) := by
  have hc : j / 8 < 2 := by omega
  have B := fun p h => (f_bar H j hj p h).2.2
  --> B : ∀ p < nn (j / 8), 0 < bv j p ∧ ∑ d ∈ range 2, (CF (j / 8) d p * bv j (p - off (j / 8) d) + CF (j / 8) d (p + off (j / 8) d) * bv j (p + off (j / 8) d)) ≤ (Dg j p + (C3 (j / 8) p - k3 (j / 8) p)) * bv j p
  unfold Qt
  --> ⊢ 0 ≤ ∑ p ∈ range (nn (j / 8)), (Dg j p * x p ^ 2 - 2 * x p * (CF (j / 8) 0 p * x (p - off (j / 8) 0)) - 2 * x p * (CF (j / 8) 1 p * x (p - off (j / 8) 1)) + …)
  generalize j / 8 = c at *
  --> c : ℕ;  hc : c < 2
  --> B : ∀ p < nn c, 0 < bv j p ∧ ∑ d ∈ range 2, (CF c d p * bv j (p - off c d) + CF c d (p + off c d) * bv j (p + off c d)) ≤ (Dg j p + (C3 c p - k3 c p)) * bv j p
  --> ⊢ 0 ≤ ∑ p ∈ range (nn c), (Dg j p * x p ^ 2 - 2 * x p * (CF c 0 p * x (p - off c 0)) - 2 * x p * (CF c 1 p * x (p - off c 1)) + (C3 c p - k3 c p) * x p ^ 2)
  have (d) (hd : d < 2) := shf H hc hd (fun p => CF c d p * (bv j (p - off c d) / bv j p * x p ^ 2 - 2 * x p * x (p - off c d)))
    (fun p => CF c d (p + off c d) * (bv j (p + off c d) / bv j p) * x p ^ 2) (fun _ => rfl) (fun q h _ => by
      --> d : ℕ;  hd : d < 2;  q : ℕ;  h : q + off c d < nn c;  x✝ : 0 < ix c d (q + off c d)
      --> ⊢ 0 ≤ CF c d (q + off c d) * (bv j (q + off c d - off c d) / bv j (q + off c d) * x (q + off c d) ^ 2 - 2 * x (q + off c d) * x (q + off c d - off c d)) + CF c d (q + off c d) * (bv j (q + off c d) / bv j q) * x q ^ 2
      have a := (B q (by omega)).1; have b := (B _ h).1
      --> a : 0 < bv j q;  b : 0 < bv j (q + off c d)
      have e : 0 ≤ CF c d (q + off c d) := sub_nonneg.2 (f_edge H c hc d hd _ (by omega)).2.1
      simp only [Nat.add_sub_cancel]
      --> ⊢ 0 ≤ CF c d (q + off c d) * (bv j q / bv j (q + off c d) * x (q + off c d) ^ 2 - 2 * x (q + off c d) * x q) + …
      generalize q + off c d = p at *
      --> p : ℕ;  h : p < nn c;  x✝ : 0 < ix c d p;  b : 0 < bv j p;  e : 0 ≤ CF c d p
      --> ⊢ 0 ≤ CF c d p * (bv j q / bv j p * x p ^ 2 - 2 * x p * x q) + CF c d p * (bv j p / bv j q) * x q ^ 2
      have : 0 ≤ CF c d p * (bv j q * x p - bv j p * x q) ^ 2 / bv j p / bv j q := by positivity
      exact this.trans_eq (by field_simp; ring)) (fun p _ k => by simp [CF, k.1, k.2]) fun p _ k => by simp [CF, k.1, k.2]
  --> this : ∀ d < 2, 0 ≤ ∑ p ∈ range (nn c), (CF c d p * (bv j (p - off c d) / bv j p * x p ^ 2 - 2 * x p * x (p - off c d)) + CF c d (p + off c d) * (bv j (p + off c d) / bv j p) * x p ^ 2)
  refine (add_nonneg (this 0 (by omega)) (this 1 (by omega))).trans ?_
  --> ⊢ ∑ p ∈ range (nn c), (CF c 0 p * (bv j (p - off c 0) / bv j p * x p ^ 2 - 2 * x p * x (p - off c 0)) + CF c 0 (p + off c 0) * (bv j (p + off c 0) / bv j p) * x p ^ 2) + ∑ p ∈ range (nn c), (CF c 1 p * (bv j (p - off c 1) / bv j p * x p ^ 2 - 2 * x p * x (p - off c 1)) + CF c 1 (p + off c 1) * (bv j (p + off c 1) / bv j p) * x p ^ 2) ≤ …
  rw [← sum_add_distrib]
  --> ⊢ ∑ x_1 ∈ range (nn c), (CF c 0 x_1 * (bv j (x_1 - off c 0) / bv j x_1 * x x_1 ^ 2 - 2 * x x_1 * x (x_1 - off c 0)) + CF c 0 (x_1 + off c 0) * (bv j (x_1 + off c 0) / bv j x_1) * x x_1 ^ 2 + (CF c 1 x_1 * (bv j (x_1 - off c 1) / bv j x_1 * x x_1 ^ 2 - 2 * x x_1 * x (x_1 - off c 1)) + CF c 1 (x_1 + off c 1) * (bv j (x_1 + off c 1) / bv j x_1) * x x_1 ^ 2)) ≤ …
  refine sum_le_sum fun p h => ?_
  --> p : ℕ;  h : p ∈ range (nn c)
  --> ⊢ CF c 0 p * (bv j (p - off c 0) / bv j p * x p ^ 2 - 2 * x p * x (p - off c 0)) + CF c 0 (p + off c 0) * (bv j (p + off c 0) / bv j p) * x p ^ 2 + (CF c 1 p * (bv j (p - off c 1) / bv j p * x p ^ 2 - 2 * x p * x (p - off c 1)) + CF c 1 (p + off c 1) * (bv j (p + off c 1) / bv j p) * x p ^ 2) ≤ … + (C3 c p - k3 c p) * x p ^ 2
  obtain ⟨a, b⟩ := B p (mem_range.1 h)
  --> a : 0 < bv j p
  --> b : ∑ d ∈ range 2, (CF c d p * bv j (p - off c d) + CF c d (p + off c d) * bv j (p + off c d)) ≤ (Dg j p + (C3 c p - k3 c p)) * bv j p
  simp only [sum_range_succ, sum_range_zero] at b
  --> b : 0 + (CF c 0 p * bv j (p - off c 0) + CF c 0 (p + off c 0) * bv j (p + off c 0)) + (CF c 1 p * bv j (p - off c 1) + CF c 1 (p + off c 1) * bv j (p + off c 1)) ≤ …
  linear_combination x p ^ 2 * (div_le_iff₀ a).2 b
lemma l_blk (hj : j < 9) (y : ℕ → ℝ) : 0 ≤ ∑ p ∈ range (nn (j / 8)), Qt j y p + ∑ k ∈ range (nr (j / 8)), (∑ p ∈ range (nn (j / 8)), rr j k p * y p) ^ 2 := by
  have hc : j / 8 < 2 := by omega
  obtain ⟨n, hn⟩ : ∃ n, n2 (j / 8) = n := ⟨_, rfl⟩
  have hm : mm j = n + nr (j / 8) := by rw [mm, hn]
  obtain ⟨Y, hY⟩ : ∃ Y : ℕ → ℕ → ℝ, ∀ i u, Y i u = if u < n then (if i = 0 then 0 else y ((i - 1) * n + u)) else ∑ p ∈ range (i * n), rr j (u - n) p * y p := ⟨_, fun _ _ => rfl⟩
  have S (i) : i ≤ n1 (j / 8) → ∑ u ∈ range (mm j), ∑ v ∈ range (mm j), Y i u * Sd j i u v * Y i v ≤ ∑ p ∈ range (i * n), Qt j y p := by
    induction i with
    --> ⊢ 0 ≤ n1 (j / 8) → ∑ u ∈ range (mm j), ∑ v ∈ range (mm j), Y 0 u * Sd j 0 u v * Y 0 v ≤ ∑ p ∈ range (0 * n), Qt j y p
    | zero => simp [hY]
    | succ i ih =>
    --> ih : i ≤ n1 (j / 8) → ∑ u ∈ range (mm j), ∑ v ∈ range (mm j), Y i u * Sd j i u v * Y i v ≤ ∑ p ∈ range (i * n), Qt j y p
    --> ⊢ i + 1 ≤ n1 (j / 8) → ∑ u ∈ range (mm j), ∑ v ∈ range (mm j), Y (i + 1) u * Sd j (i + 1) u v * Y (i + 1) v ≤ ∑ p ∈ range ((i + 1) * n), Qt j y p
    intro hi
    --> hi : i + 1 ≤ n1 (j / 8)
    obtain ⟨x, hx⟩ : ∃ x : ℕ → ℝ, ∀ u, x u = if u < mm j then Y (i + 1) u else Y i (u - mm j) := ⟨_, fun _ => rfl⟩
    have x1 (u) (h : u < n) : x u = y (i * n + u) := by simp [hx, hY, h, show u < mm j by omega]
    have x2 (u) : x (mm j + u) = Y i u := by simp [hx]
    have P := f_blk H j hj i hi x
    simp only [hn, mul_add, add_mul, sum_add_distrib] at P
    have e1 : ∑ u ∈ range (mm j + mm j), ∑ v ∈ range (mm j + mm j), x u * S2 j i u v * x v = -∑ u ∈ range (mm j), ∑ v ∈ range (mm j), Y (i + 1) u * Sd j (i + 1) u v * Y (i + 1) v + ∑ u ∈ range (mm j), ∑ v ∈ range (mm j), Y i u * Sd j i u v * Y i v := by
      simp only [sum_range_add]; /-> ⊢ ∑ x_1 ∈ range (mm j), (∑ v ∈ range (mm j), x x_1 * S2 j i x_1 v * x v + ∑ x_2 ∈ range (mm j), x x_1 * S2 j i x_1 (mm j + x_2) * x (mm j + x_2)) + ∑ x_1 ∈ range (mm j), (∑ v ∈ range (mm j), x (mm j + x_1) * S2 j i (mm j + x_1) v * x v + ∑ x_2 ∈ range (mm j), x (mm j + x_1) * S2 j i (mm j + x_1) (mm j + x_2) * x (mm j + x_2)) = … -/ simp [Finset.sum_range, S2, hx]
    have e2 : ∑ u ∈ range (mm j + mm j), ∑ v ∈ range (mm j + mm j), x u * (if u < n then rt j (i * n + u) u v else 0) * x v = ∑ u ∈ range n, Qt j y (i * n + u) := by
      rw [← sum_lt (show n ≤ mm j + mm j by omega)]
      --> ⊢ … = ∑ u ∈ range (mm j + mm j), if u < n then Qt j y (i * n + u) else 0
      refine sum_congr rfl fun u _ => ?_
      --> u : ℕ;  x✝ : u ∈ range (mm j + mm j)
      --> ⊢ ∑ v ∈ range (mm j + mm j), (x u * if u < n then rt j (i * n + u) u v else 0) * x v = if u < n then Qt j y (i * n + u) else 0
      split_ifs with h; swap; /-> h : ¬u < n  ⊢ ∑ x_1 ∈ range (mm j + mm j), x u * 0 * x x_1 = 0 -/ simp
      --> h : u < n  ⊢ ∑ x_1 ∈ range (mm j + mm j), x u * rt j (i * n + u) u x_1 * x x_1 = Qt j y (i * n + u)
      have z (d) (hd : d < 2) (k : ix (j / 8) d (i * n + u) = 0) : CF (j / 8) d (i * n + u) = 0 := by
        have := (val_nul H hc hd (p := i * n + u) (by rw [nn, hn]; nlinarith [Nat.zero_le (off (j / 8) d)])).resolve_left (by omega)
        --> this : Nul (j / 8) d (i * n + u)
        simp [CF, this.1, this.2]
      have a : CF (j / 8) 0 (i * n + u) * y (i * n + u - off (j / 8) 0) = CF (j / 8) 0 (i * n + u) * Y i u := by
        rcases i with _ | i
        --> ih : 0 ≤ n1 (j / 8) → ∑ u ∈ range (mm j), ∑ v ∈ range (mm j), Y 0 u * Sd j 0 u v * Y 0 v ≤ ∑ p ∈ range (0 * n), Qt j y p
        --> hi : 0 + 1 ≤ n1 (j / 8);  hx : ∀ (u : ℕ), x u = if u < mm j then Y (0 + 1) u else Y 0 (u - mm j)
        --> x1 : ∀ u < n, x u = y (0 * n + u);  x2 : ∀ (u : ℕ), x (mm j + u) = Y 0 u
        --> e1 : ∑ u ∈ range (mm j + mm j), ∑ v ∈ range (mm j + mm j), x u * S2 j 0 u v * x v = -∑ u ∈ range (mm j), ∑ v ∈ range (mm j), Y (0 + 1) u * Sd j (0 + 1) u v * Y (0 + 1) v + ∑ u ∈ range (mm j), ∑ v ∈ range (mm j), Y 0 u * Sd j 0 u v * Y 0 v
        --> z : ∀ d < 2, ix (j / 8) d (0 * n + u) = 0 → CF (j / 8) d (0 * n + u) = 0
        --> ⊢ CF (j / 8) 0 (0 * n + u) * y (0 * n + u - off (j / 8) 0) = CF (j / 8) 0 (0 * n + u) * Y 0 u
        · rw [z 0 (by omega) (by simp [ix, hn, h])]; /-> ⊢ 0 * y (0 * n + u - off (j / 8) 0) = 0 * Y 0 u -/ simp
        --> ih : i + 1 ≤ n1 (j / 8) → ∑ u ∈ range (mm j), ∑ v ∈ range (mm j), Y (i + 1) u * Sd j (i + 1) u v * Y (i + 1) v ≤ ∑ p ∈ range ((i + 1) * n), Qt j y p
        --> hi : i + 1 + 1 ≤ n1 (j / 8)
        --> hx : ∀ (u : ℕ), x u = if u < mm j then Y (i + 1 + 1) u else Y (i + 1) (u - mm j)
        --> x1 : ∀ u < n, x u = y ((i + 1) * n + u);  x2 : ∀ (u : ℕ), x (mm j + u) = Y (i + 1) u
        --> e1 : ∑ u ∈ range (mm j + mm j), ∑ v ∈ range (mm j + mm j), x u * S2 j (i + 1) u v * x v = -∑ u ∈ range (mm j), ∑ v ∈ range (mm j), Y (i + 1 + 1) u * Sd j (i + 1 + 1) u v * Y (i + 1 + 1) v + …
        --> z : ∀ d < 2, ix (j / 8) d ((i + 1) * n + u) = 0 → CF (j / 8) d ((i + 1) * n + u) = 0
        --> ⊢ CF (j / 8) 0 ((i + 1) * n + u) * y ((i + 1) * n + u - off (j / 8) 0) = CF (j / 8) 0 ((i + 1) * n + u) * Y (i + 1) u
        · simp only [hY, h, off, hn, if_true, Nat.add_one_ne_zero, if_false, Nat.add_sub_cancel]; congr 2; rw [add_mul]; /-> ⊢ i * n + 1 * n + u - n = i * n + u -/ omega
      have b : CF (j / 8) 1 (i * n + u) * y (i * n + u - off (j / 8) 1) = CF (j / 8) 1 (i * n + u) * x (u - 1) := by
        rcases u with _ | u
        --> x✝ : 0 ∈ range (mm j + mm j);  h : 0 < n
        --> z : ∀ d < 2, ix (j / 8) d (i * n + 0) = 0 → CF (j / 8) d (i * n + 0) = 0
        --> a : CF (j / 8) 0 (i * n + 0) * y (i * n + 0 - off (j / 8) 0) = CF (j / 8) 0 (i * n + 0) * Y i 0
        --> ⊢ CF (j / 8) 1 (i * n + 0) * y (i * n + 0 - off (j / 8) 1) = CF (j / 8) 1 (i * n + 0) * x (0 - 1)
        · rw [z 1 (by omega) (by simp [ix, hn])]; /-> ⊢ 0 * y (i * n + 0 - off (j / 8) 1) = 0 * x (0 - 1) -/ simp
        --> x✝ : u + 1 ∈ range (mm j + mm j);  h : u + 1 < n
        --> z : ∀ d < 2, ix (j / 8) d (i * n + (u + 1)) = 0 → CF (j / 8) d (i * n + (u + 1)) = 0
        --> a : CF (j / 8) 0 (i * n + (u + 1)) * y (i * n + (u + 1) - off (j / 8) 0) = CF (j / 8) 0 (i * n + (u + 1)) * Y i (u + 1)
        --> ⊢ CF (j / 8) 1 (i * n + (u + 1)) * y (i * n + (u + 1) - off (j / 8) 1) = CF (j / 8) 1 (i * n + (u + 1)) * x (u + 1 - 1)
        · rw [x1 _ (by omega)]; /-> ⊢ … = CF (j / 8) 1 (i * n + (u + 1)) * y (i * n + (u + 1 - 1)) -/ rfl
      rw [Qt, a, b]
      --> ⊢ … = Dg j (i * n + u) * y (i * n + u) ^ 2 - 2 * y (i * n + u) * (CF (j / 8) 0 (i * n + u) * Y i u) - 2 * y (i * n + u) * (CF (j / 8) 1 (i * n + u) * x (u - 1))
      simp only [rt, mul_sub, sub_mul, sum_sub_distrib, mul_ite, ite_mul, mul_zero, zero_mul, sum_ite_eq', mem_range]
      --> ⊢ (((if u < mm j + mm j then x u * Dg j (i * n + u) * x u else 0) - if mm j + u < mm j + mm j then x u * (2 * CF (j / 8) 0 (i * n + u)) * x (mm j + u) else 0) - if u - 1 < mm j + mm j then x u * (2 * CF (j / 8) 1 (i * n + u)) * x (u - 1) else 0) = …
      rw [if_pos (by omega), if_pos (by omega), if_pos (by omega), x2, x1 u h]; /-> ⊢ y (i * n + u) * Dg j (i * n + u) * y (i * n + u) - y (i * n + u) * (2 * CF (j / 8) 0 (i * n + u)) * Y i u - y (i * n + u) * (2 * CF (j / 8) 1 (i * n + u)) * x (u - 1) = … -/ ring
    have l (k) (hk : k ∈ range (nr (j / 8))) : ∑ v ∈ range (mm j + mm j), lk j i k v * x v = 0 := by
      rw [mem_range] at hk
      --> hk : k < nr (j / 8)
      simp only [lk, hn, show (0.0 : ℝ) = 0 by norm_num, show (1.0 : ℝ) = 1 by norm_num, add_mul, sub_mul, ite_mul, zero_mul, one_mul, sum_add_distrib, sum_sub_distrib, sum_ite_eq', mem_range]
      --> ⊢ (((∑ x_1 ∈ range (mm j + mm j), if x_1 < n then rr j k (i * n + x_1) * x x_1 else 0) + if mm j + (n + k) < mm j + mm j then x (mm j + (n + k)) else 0) - if n + k < mm j + mm j then x (n + k) else 0) = 0
      rw [if_pos (by omega), if_pos (by omega), sum_lt (by omega), x2, hx (n + k), if_pos (by omega), sum_congr rfl fun u h => by rw [x1 u (mem_range.1 h)]]
      --> ⊢ ∑ u ∈ range n, rr j k (i * n + u) * y (i * n + u) + Y i (n + k) - Y (i + 1) (n + k) = 0
      simp [hY, add_mul, sum_range_add]; /-> ⊢ … + ∑ x ∈ range (i * n), rr j k x * y x - (∑ x ∈ range (i * n), rr j k x * y x + ∑ x ∈ range n, rr j k (i * n + x) * y (i * n + x)) = 0 -/ ring
    have e3 (u) : ∑ v ∈ range (mm j + mm j), x u * (10000000 * ∑ k ∈ range (nr (j / 8)), lk j i k u * lk j i k v) * x v = 0 := by
      simp only [mul_sum, sum_mul]; rw [sum_comm]
      --> ⊢ ∑ y ∈ range (nr (j / 8)), ∑ x_1 ∈ range (mm j + mm j), x u * (10000000 * (lk j i y u * lk j i y x_1)) * x x_1 = 0
      exact sum_eq_zero fun k h => by simp only [mul_assoc, ← mul_sum, l k h, mul_zero]
    simp only [e1, e2, e3, sum_const_zero] at P
    --> P : 0 ≤ -∑ u ∈ range (mm j), ∑ v ∈ range (mm j), Y (i + 1) u * Sd j (i + 1) u v * Y (i + 1) v + ∑ u ∈ range (mm j), ∑ v ∈ range (mm j), Y i u * Sd j i u v * Y i v + ∑ u ∈ range n, Qt j y (i * n + u) + 0
    rw [add_mul, one_mul, sum_range_add]
    --> ⊢ … ≤ ∑ x ∈ range (i * n), Qt j y x + ∑ x ∈ range n, Qt j y (i * n + x)
    linarith [ih (by omega)]
  have P := f_end H j hj (Y (n1 (j / 8)))
  simp only [hn, mul_add, add_mul, sum_add_distrib, show (0.0 : ℝ) = 0 by norm_num, show (1.0 : ℝ) = 1 by norm_num] at P
  rw [nn, hn]
  --> ⊢ 0 ≤ ∑ p ∈ range (n1 (j / 8) * n), Qt j y p + ∑ k ∈ range (nr (j / 8)), (∑ p ∈ range (n1 (j / 8) * n), rr j k p * y p) ^ 2
  refine P.trans (add_le_add (S _ le_rfl) (le_of_eq ?_))
  --> ⊢ ∑ x ∈ range (mm j), ∑ x_1 ∈ range (mm j), (Y (n1 (j / 8)) x * if x_1 = x then if x < n then 0 else 1 else 0) * Y (n1 (j / 8)) x_1 = …
  rw [sum_congr rfl fun u h => sum_eq_single_of_mem u h fun v _ k => by simp [k], hm, sum_range_add, sum_eq_zero fun u h => by simp [mem_range.1 h]]
  --> ⊢ 0 + ∑ x ∈ range (nr (j / 8)), (Y (n1 (j / 8)) (n + x) * if n + x = n + x then if n + x < n then 0 else 1 else 0) * Y (n1 (j / 8)) (n + x) = …
  simp [hY, sq]
variable {v : ℕ → V3 → ℝ} {w : ℕ → Fin 3 → V3 → ℝ} {B B1 B2 : ℕ → ℝ → ℝ}
lemma l_kin (hc : c < 2) (F : Fam c v w) (d : Fin 3) (hd : d ≠ 2) :
    0 ≤ ∫ x, ∑ p ∈ range (nn c), (N1 c d p * w p d x ^ 2 - CC c d p * (v p x - v (p - off c d) x) ^ 2) ∂PM := by
  have c0 := F.c0; have c1 := F.c1
  --> c0 : ∀ (p : ℕ), Continuous (v p);  c1 : ∀ (p : ℕ) (d : Fin 3), Continuous (w p d)
  have d2 : d.1 < 2 := by omega
  refine (Av_hi d (by fun_prop)).nn fun x => ?_
  --> x : V3  ⊢ 0 ≤ Av d (fun x => …) x
  rw [Av, (HI.sum _ fun p => ((ksp hd (F.d p d x).c').mul (N1 c d p)).sub ((wi d fun t => (v p (update x d t) - v (p - off c d) (update x d t)) ^ 2).mul (CC c d p))).e]
  --> ⊢ 0 ≤ ∑ i ∈ range (nn c), (N1 c (↑d) i * (((kdd fun t => w i d (update x d t)) + kbr fun t => w i d (update x d t)) + kbr fun t => w i d (update x d (-t))) - CC c (↑d) i * ∫ (t : ℝ), (v i (update x d t) - v (i - off c ↑d) (update x d t)) ^ 2 ∂wm d)
  have C (p h) := (f_edge H c hc d d2 p h).1.trans (f_edge H c hc d d2 p h).2.1
  --> C : ∀ p < nn c + off c ↑d, 0 ≤ CC c (↑d) p
  have K := f_cond H c hc d d2
  --> K : ∀ p < nn c, CC c (↑d) p + CC c (↑d) (p + off c ↑d) ≤ 2 * N1 c (↑d) p ∧ 2 * CC c (↑d) p ≤ N1 c (↑d) p + N1 c (↑d) (p - off c ↑d)
  have n (p) (h : p < nn c) : 0 ≤ N1 c d p := by linarith [(K p h).1, C p (by omega), C (p + off c d) (by omega)]
  refine shf H hc d2 (fun p => CC c d p / 2 * kdd (fun t => w p d (update x d t)) + N1 c d p * kbr (fun t => w p d (update x d (-t))) - CC c d p * ∫ t, (v p (update x d t) - v (p - off c d) (update x d t)) ^ 2 ∂wm d)
    (fun p => (N1 c d p - CC c d p / 2) * kdd (fun t => w p d (update x d t)) + N1 c d p * kbr fun t => w p d (update x d t)) (fun p => by ring) (fun q h k => ?_) (fun p h k => ?_) fun p h k => ?_
  --> q : ℕ;  h : q + off c ↑d < nn c;  k : 0 < ix c (↑d) (q + off c ↑d)
  --> ⊢ 0 ≤ ((CC c (↑d) (q + off c ↑d) / 2 * kdd fun t => w (q + off c ↑d) d (update x d t)) + N1 c (↑d) (q + off c ↑d) * kbr fun t => w (q + off c ↑d) d (update x d (-t))) - CC c (↑d) (q + off c ↑d) * ∫ (t : ℝ), (v (q + off c ↑d) (update x d t) - v (q + off c ↑d - off c ↑d) (update x d t)) ^ 2 ∂wm d + (((N1 c (↑d) q - CC c (↑d) q / 2) * kdd fun t => w q d (update x d t)) + N1 c (↑d) q * kbr fun t => w q d (update x d t))
  · have s := F.sh d hd q k x
    --> s : ∀ (t : ℝ), v q (update x d t) = v (q + off c ↑d) (update x d (t - 1)) ∧ w q d (update x d t) = w (q + off c ↑d) d (update x d (t - 1))
    simp only [Nat.add_sub_cancel, fun t => (s t).1, fun t => (s t).2]
    --> ⊢ 0 ≤ … - CC c (↑d) (q + off c ↑d) * ∫ (t : ℝ), (v (q + off c ↑d) (update x d t) - v (q + off c ↑d) (update x d (t - 1))) ^ 2 ∂wm d + (((N1 c (↑d) q - CC c (↑d) q / 2) * kdd fun t => w (q + off c ↑d) d (update x d (t - 1))) + N1 c (↑d) q * kbr fun t => w (q + off c ↑d) d (update x d (t - 1)))
    have a := mul_le_mul_of_nonneg_left (kedge hd (F.d (q + off c d) d x)) (C (q + off c d) (by omega))
    --> a : CC c (↑d) (q + off c ↑d) * ∫ (t : ℝ), (v (q + off c ↑d) (update x d t) - v (q + off c ↑d) (update x d (t - 1))) ^ 2 ∂wm d ≤ CC c (↑d) (q + off c ↑d) * ((((1 / 2 * kdd fun t => w (q + off c ↑d) d (update x d t)) + 1 / 2 * kdd fun t => w (q + off c ↑d) d (update x d (t - 1))) + kbr fun t => w (q + off c ↑d) d (update x d (t - 1))) + kbr fun t => w (q + off c ↑d) d (update x d (-t)))
    have b := mul_le_mul_of_nonneg_left (K _ h).2 (kbr_nn fun t => w (q + off c d) d (update x d (-t)))
    --> b : (kbr fun t => w (q + off c ↑d) d (update x d (-t))) * (2 * CC c (↑d) (q + off c ↑d)) ≤ (kbr fun t => w (q + off c ↑d) d (update x d (-t))) * (N1 c (↑d) (q + off c ↑d) + N1 c (↑d) (q + off c ↑d - off c ↑d))
    have e := mul_le_mul_of_nonneg_left (K q (by omega)).1 (kdd_nn fun t => w (q + off c d) d (update x d (t - 1)))
    --> e : (kdd fun t => w (q + off c ↑d) d (update x d (t - 1))) * (CC c (↑d) q + CC c (↑d) (q + off c ↑d)) ≤ (kdd fun t => w (q + off c ↑d) d (update x d (t - 1))) * (2 * N1 c (↑d) q)
    simp only [Nat.add_sub_cancel, kbr_e fun t => w (q + off c d) d (update x d t)] at a b ⊢
    --> a : … ≤ CC c (↑d) (q + off c ↑d) * ((… + …) + kbr fun t => w (q + off c ↑d) d (update x d (-t)))
    --> b : … ≤ … * (N1 c (↑d) (q + off c ↑d) + N1 c (↑d) q)
    --> ⊢ 0 ≤ … + (… + N1 c (↑d) q * kbr fun t => w (q + off c ↑d) d (update x d (-t)))
    linarith
  --> p : ℕ;  h : p < nn c;  k : Nul c (↑d) p
  --> ⊢ 0 ≤ ((CC c (↑d) p / 2 * kdd fun t => w p d (update x d t)) + N1 c (↑d) p * kbr fun t => w p d (update x d (-t))) - CC c (↑d) p * ∫ (t : ℝ), (v p (update x d t) - v (p - off c ↑d) (update x d t)) ^ 2 ∂wm d
  · simpa [k.1] using mul_nonneg (n p h) (kbr_nn _)
  --> p : ℕ;  h : p < nn c;  k : Nul c (↑d) (p + off c ↑d)
  --> ⊢ 0 ≤ ((N1 c (↑d) p - CC c (↑d) p / 2) * kdd fun t => w p d (update x d t)) + N1 c (↑d) p * kbr fun t => w p d (update x d t)
  · exact add_nonneg (mul_nonneg (by linarith [(K p h).1, k.1]) (kdd_nn _)) (mul_nonneg (n p h) (kbr_nn _))
lemma l_al (hj : j < 9) {u u' : ℕ → ℝ → ℝ} (h : ∀ p, CD (u p) (u' p)) (per : ∀ p, u p π = u p (-π)) (hB : ∀ p, CD (B1 p) (B2 p)) (pB : ∀ p, B1 p π = B1 p (-π)) :
    0 ≤ ∫ t, ∑ p ∈ range (nn (j / 8)), (Qt j (u · t) p + C3 (j / 8) p * u' p t ^ 2 + k3 (j / 8) p * (B2 p t + B1 p t ^ 2) * u p t ^ 2) ∂wm 2
      + ∑ k ∈ range (nr (j / 8)), (∑ p ∈ range (nn (j / 8)), rr j k p * ∫ t, u p t ∂wm 2) ^ 2 := by
  have c0 (p) := (h p).c; have c1 (p) := (h p).c'; have c2 (p) := (hB p).c; have c3 (p) := (hB p).c'
  --> c0 : ∀ (p : ℕ), Continuous (u p);  c1 : ∀ (p : ℕ), Continuous (u' p)
  --> c2 : ∀ (p : ℕ), Continuous (B1 p);  c3 : ∀ (p : ℕ), Continuous (B2 p)
  let m (p) := ∫ t, u p t ∂wm 2
  have z (p) : HI (wm 2) (fun t => u p t - m p) 0 := ((wi 2 (u p)).sub (hic _ _)).cv (sub_self _)
  have a (p) : HI (wm 2) (fun t => B2 p t * u p t ^ 2 + B1 p t * (2 * u p t * u' p t)) 0 := (wi 2 _).cv (by
    --> p : ℕ  ⊢ ∫ (t : ℝ), B2 p t * u p t ^ 2 + B1 p t * (2 * u p t * u' p t) ∂wm 2 = 0
    rw [wm_2 (by fun_prop), intervalIntegral.integral_eq_sub_of_hasDerivAt (f := fun t => B1 p t * u p t ^ 2) (fun t _ => (((hB p).d t).fun_mul (((h p).d t).fun_pow 2)).congr_deriv (by simp)) (Continuous.intervalIntegrable (by fun_prop) _ _), per, pB]; /-> ⊢ (π - -π)⁻¹ * (B1 p (-π) * u p (-π) ^ 2 - B1 p (-π) * u p (-π) ^ 2) = 0 -/ simp)
  have W (p) := wirt ((h p).sub (m p)) (by simp only [per]) (z p).e
  --> W : ∀ (p : ℕ), ∫ (t : ℝ), (u p t - m p) ^ 2 ∂wm 2 ≤ ∫ (t : ℝ), u' p t ^ 2 ∂wm 2
  have K (p) (h : p ∈ range (nn (j / 8))) := (f_node H (j / 8) (by omega) p (mem_range.1 h)).2.2.2.2.2.2.2
  --> K : ∀ p ∈ range (nn (j / 8)), 0 ≤ k3 (j / 8) p ∧ k3 (j / 8) p ≤ C3 (j / 8) p ∧ (ac (j / 8) p = 0 ∨ 0 ≤ ep (j / 8) p ∧ 1 - ep (j / 8) p ≤ lo (j / 8) p ∧ 1 ≤ ih (j / 8) p * (1 + ep (j / 8) p))
  have cr (d p) := (((z (p - off (j / 8) d)).mul (m p)).add ((z p).mul (m (p - off (j / 8) d)))).mul (2 * CF (j / 8) d p)
  --> cr : ∀ (d p : ℕ), HI (wm 2) (fun x => 2 * CF (j / 8) d p * (m p * (u (p - off (j / 8) d) x - m (p - off (j / 8) d)) + m (p - off (j / 8) d) * (u p x - m p))) (2 * CF (j / 8) d p * (m p * 0 + m (p - off (j / 8) d) * 0))
  have I := HI.sum (range (nn (j / 8))) fun p => (((((hic (wm 2) (Qt j m p)).add ((a p).mul (k3 (j / 8) p))).add ((z p).mul (2 * Dg j p * m p))).sub (cr 0 p)).sub (cr 1 p)).add
    (((wi 2 fun t => u' p t ^ 2).sub (wi 2 fun t => (u p t - m p) ^ 2)).mul (C3 (j / 8) p - k3 (j / 8) p))
  refine (l_blk H hj m).trans (add_le_add (le_trans (sum_le_sum fun p h => ?_) (I.le (wi 2 _ (by unfold Qt; fun_prop)) fun t => ?_)) le_rfl)
  --> p : ℕ;  h : p ∈ range (nn (j / 8))
  --> ⊢ Qt j m p ≤ Qt j m p + k3 (j / 8) p * 0 + 2 * Dg j p * m p * 0 - 2 * CF (j / 8) 0 p * (m p * 0 + m (p - off (j / 8) 0) * 0) - 2 * CF (j / 8) 1 p * (m p * 0 + m (p - off (j / 8) 1) * 0) + (C3 (j / 8) p - k3 (j / 8) p) * (∫ (t : ℝ), u' p t ^ 2 ∂wm 2 - ∫ (t : ℝ), (u p t - m p) ^ 2 ∂wm 2)
  · linarith [mul_nonneg (sub_nonneg.2 (K p h).2.1) (sub_nonneg.2 (W p))]
  --> t : ℝ  ⊢ (long)
  · refine (le_add_of_nonneg_right (l_bar H hj fun p => u p t - m p)).trans ?_
    rw [← sum_add_distrib]
    refine sum_le_sum fun p h => ?_
    --> p : ℕ;  h : p ∈ range (nn (j / 8))  ⊢ (long)
    simp only [Qt]
    linarith [mul_nonneg (K p h).1 (sq_nonneg (u' p t - B1 p t * u p t))]
lemma latt (hj : j < 9) (F : Fam (j / 8) v w) (cB : ∀ p, Continuous (B p)) (hB : ∀ p, CD (B1 p) (B2 p)) (pB : ∀ p, B1 p π = B1 p (-π)) :
    0 ≤ ∑ p ∈ range (nn (j / 8)), ∫ x, N0 (j / 8) 0 p * w p 0 x ^ 2 + N0 (j / 8) 1 p * w p 1 x ^ 2 + C3 (j / 8) p * w p 2 x ^ 2 + (V0 j p + FL (j / 8) B B1 B2 p (x 2)) * v p x ^ 2 ∂PM
      + ∑ k ∈ range (nr (j / 8)), (∑ p ∈ range (nn (j / 8)), rr j k p * ∫ x, v p x ∂PM) ^ 2 := by
  have hc : j / 8 < 2 := by omega
  have c0 := F.c0; have c1 := F.c1; have c2 (p) := (hB p).c; have c3 (p) := (hB p).c'; have c4 (p) := Av_c 2 (c0 p)
  --> c0 : ∀ (p : ℕ), Continuous (v p);  c1 : ∀ (p : ℕ) (d : Fin 3), Continuous (w p d)
  --> c2 : ∀ (p : ℕ), Continuous (B1 p);  c3 : ∀ (p : ℕ), Continuous (B2 p)
  --> c4 : ∀ (p : ℕ), Continuous (Av 2 (v p))
  have A := (Av_hi 2 (F := fun x => ∑ p ∈ range (nn (j / 8)), (Qt j (v · x) p + C3 (j / 8) p * w p 2 x ^ 2 + k3 (j / 8) p * (B2 p (x 2) + B1 p (x 2) ^ 2) * v p x ^ 2)) (by unfold Qt; fun_prop)).add
    (HI.sum (range (nr (j / 8))) fun k => pmi fun x => (∑ p ∈ range (nn (j / 8)), rr j k p * Av 2 (v p) x) ^ 2)
  have A := A.nn fun x => by simpa only [Av, update_self] using l_al H hj (F.d · 2 x) (F.per · x) hB pB
  --> A : 0 ≤ ∫ (x : V3), ∑ p ∈ range (nn (j / 8)), (Qt j (fun x_1 => v x_1 x) p + C3 (j / 8) p * w p 2 x ^ 2 + k3 (j / 8) p * (B2 p (x 2) + B1 p (x 2) ^ 2) * v p x ^ 2) ∂PM + ∑ i ∈ range (nr (j / 8)), ∫ (t : V3), (∑ p ∈ range (nn (j / 8)), rr j i p * Av 2 (v p) t) ^ 2 ∂PM
  choose m hm using fun p => poi3 (c0 p) (c1 p) (F.d p)
  --> m : ℕ → ℝ
  --> hm : ∀ (p : ℕ), ∫ (x : V3), (Av 2 (v p) x - m p) ^ 2 ∂PM ≤ 3 / 16 * (∫ (x : V3), w p 0 x ^ 2 ∂PM + ∫ (x : V3), w p 1 x ^ 2 ∂PM)
  have I (k) := HI.sum (range (nn (j / 8))) fun p => (((pmi fun x => w p 0 x ^ 2).add (pmi fun x => w p 1 x ^ 2)).mul (3 / 16)).mul (ra (j / 8) k p ^ 2)
  --> I : ∀ (k : ℕ), HI PM (fun x => ∑ i ∈ range (nn (j / 8)), ra (j / 8) k i ^ 2 * (3 / 16 * (w i 0 x ^ 2 + w i 1 x ^ 2))) (∑ i ∈ range (nn (j / 8)), ra (j / 8) k i ^ 2 * (3 / 16 * (∫ (t : V3), w i 0 t ^ 2 ∂PM + ∫ (t : V3), w i 1 t ^ 2 ∂PM)))
  have V (k) (hk : k ∈ range (nr (j / 8))) : ∫ x, (∑ p ∈ range (nn (j / 8)), rr j k p * Av 2 (v p) x) ^ 2 ∂PM - (∑ p ∈ range (nn (j / 8)), rr j k p * ∫ x, v p x ∂PM) ^ 2 ≤
      ∑ p ∈ range (nn (j / 8)), ra (j / 8) k p ^ 2 * (3 / 16 * (∫ x, w p 0 x ^ 2 ∂PM + ∫ x, w p 1 x ^ 2 ∂PM)) := by
    refine le_trans (le_trans (le_add_of_nonneg_right (sq_nonneg _)) ((var_e (HI.sum _ fun p => (Av_hi 2 (c0 p)).mul (rr j k p)) (pmi _) (∑ p ∈ range (nn (j / 8)), rr j k p * m p)).le
      (HI.sum _ fun p => (pmi fun x => (Av 2 (v p) x - m p) ^ 2).mul (ra (j / 8) k p ^ 2)) fun x => ?_)) (sum_le_sum fun p _ => mul_le_mul_of_nonneg_left (hm p) (sq_nonneg _))
    --> x : V3
    --> ⊢ (∑ i ∈ range (nn (j / 8)), rr j k i * Av 2 (v i) x - ∑ p ∈ range (nn (j / 8)), rr j k p * m p) ^ 2 ≤ ∑ i ∈ range (nn (j / 8)), ra (j / 8) k i ^ 2 * (Av 2 (v i) x - m i) ^ 2
    have := (sum_mul_sq_le_sq_mul_sq (range (nn (j / 8))) (rb j k) fun p => ra (j / 8) k p * (Av 2 (v p) x - m p)).trans (mul_le_of_le_one_left (by positivity) ((f_inst H j hj).2.2 k (mem_range.1 hk)))
    --> this : (∑ i ∈ range (nn (j / 8)), rb j k i * (ra (j / 8) k i * (Av 2 (v i) x - m i))) ^ 2 ≤ ∑ i ∈ range (nn (j / 8)), (ra (j / 8) k i * (Av 2 (v i) x - m i)) ^ 2
    simp only [mul_pow] at this
    --> this : … ≤ ∑ x_1 ∈ range (nn (j / 8)), ra (j / 8) k x_1 ^ 2 * (Av 2 (v x_1) x - m x_1) ^ 2
    refine le_of_eq_of_le ?_ this
    --> ⊢ … = (∑ i ∈ range (nn (j / 8)), rb j k i * (ra (j / 8) k i * (Av 2 (v i) x - m i))) ^ 2
    rw [← sum_sub_distrib]; congr 2; ext p; unfold rr; /-> p : ℕ  ⊢ ra (j / 8) k p * rb j k p * Av 2 (v p) x - ra (j / 8) k p * rb j k p * m p = rb j k p * (ra (j / 8) k p * (Av 2 (v p) x - m p)) -/ ring
  have V := sum_le_sum V
  --> V : ∑ i ∈ range (nr (j / 8)), (∫ (x : V3), (∑ p ∈ range (nn (j / 8)), rr j i p * Av 2 (v p) x) ^ 2 ∂PM - (∑ p ∈ range (nn (j / 8)), rr j i p * ∫ (x : V3), v p x ∂PM) ^ 2) ≤ ∑ i ∈ range (nr (j / 8)), ∑ p ∈ range (nn (j / 8)), ra (j / 8) i p ^ 2 * …
  rw [sum_sub_distrib] at V
  --> V : ∑ x ∈ range (nr (j / 8)), ∫ (x_1 : V3), (∑ p ∈ range (nn (j / 8)), rr j x p * Av 2 (v p) x_1) ^ 2 ∂PM - ∑ x ∈ range (nr (j / 8)), (∑ p ∈ range (nn (j / 8)), rr j x p * ∫ (x : V3), v p x ∂PM) ^ 2 ≤ …
  have key {f g h k l : V3 → ℝ} {a b s t : ℝ} (h0 : 0 ≤ ∫ x, f x ∂PM) (h1 : 0 ≤ ∫ x, g x ∂PM) (h2 : 0 ≤ ∫ x, h x ∂PM + s) (h3 : HI PM k a) (V : s - t ≤ a) (h4 : HI PM l b)
      (cf : Continuous f) (cg : Continuous g) (ch : Continuous h) (e : ∀ x, f x + g x + h x + k x = l x) : 0 ≤ b + t := by
    linarith [((((pmi f).add (pmi g)).add (pmi h)).add h3).eq h4 e]
  refine key (l_kin H hc F 0 (by decide)) (l_kin H hc F 1 (by decide)) (h := fun x => ∑ p ∈ range (nn (j / 8)), (∑ d ∈ range 2, CC (j / 8) d p * (v p x - v (p - off (j / 8) d) x) ^ 2 + C3 (j / 8) p * w p 2 x ^ 2 + (V0 j p + FL (j / 8) B B1 B2 p (x 2)) * v p x ^ 2))
    (A.trans (add_le_add ((pmi _ (by unfold Qt; fun_prop)).le (pmi _ (by unfold FL; fun_prop)) fun x => ?_) le_rfl)) (HI.sum _ I) V (HI.sum _ fun p => pmi _ (by unfold FL; fun_prop)) (by fun_prop) (by fun_prop) (by unfold FL; fun_prop) fun x => ?_
  --> x : V3
  --> ⊢ ∑ p ∈ range (nn (j / 8)), (Qt j (fun x_1 => v x_1 x) p + C3 (j / 8) p * w p 2 x ^ 2 + k3 (j / 8) p * (B2 p (x 2) + B1 p (x 2) ^ 2) * v p x ^ 2) ≤ ∑ p ∈ range (nn (j / 8)), (∑ d ∈ range 2, CC (j / 8) d p * (v p x - v (p - off (j / 8) d) x) ^ 2 + C3 (j / 8) p * w p 2 x ^ 2 + …)
  · refine (le_add_of_nonneg_right (add_nonneg (l_flux H hc zero_lt_two (v · x) (B · (x 2))) (l_flux H hc one_lt_two (v · x) (B · (x 2))))).trans_eq ?_
    simp only [← sum_add_distrib]
    refine sum_congr rfl fun p _ => ?_
    --> p : ℕ;  x✝ : p ∈ range (nn (j / 8))  ⊢ (long)
    simp [Qt, FL, Dg, sum_range_succ, ke, nb]; ring
  --> x : V3  ⊢ (long)
  · rw [sum_comm (s := range (nr _))]
    simp only [← sum_add_distrib]
    refine sum_congr rfl fun p _ => ?_
    --> p : ℕ;  x✝ : p ∈ range (nn (j / 8))  ⊢ (long)
    simp [N1, sum_range_succ, ← sum_mul]; ring
end
end PartC2

section PartE1
variable {N : ℕ} {ψ : Cfg N → ℝ} {Z : ℝ}
section
open scoped Real
open Real (sin cos sinh cosh)
variable {c : ℕ}
section
variable {X : Type} [MeasurableSpace X] {μ : Measure X} {f g : X → ℝ} {a b : ℝ}
lemma HI.ae (h : HI μ f a) (e : ∀ᵐ x ∂μ, f x = g x) : HI μ g a := ⟨h.i.congr e, (integral_congr_ae e).symm.trans h.e⟩
lemma hi_ind {s : Set X} (m : MeasurableSet s) : HI μ (s.indicator f) a ↔ HI (μ.restrict s) f a :=
  ⟨fun h => ⟨(integrable_indicator_iff m).1 h.i, (integral_indicator m).symm.trans h.e⟩, fun h => ⟨(integrable_indicator_iff m).2 h.i, (integral_indicator m).trans h.e⟩⟩
def IG (μ : Measure X) (f : X → ℝ) (a : ℝ) : Prop := ∃ g b, HI μ g b ∧ a ≤ b ∧ ∀ᵐ x ∂μ, g x ≤ f x
lemma HI.ge (h : HI μ f a) : IG μ f a := ⟨f, a, h, le_rfl, .of_forall fun _ => le_rfl⟩
lemma IG.ae (h : IG μ f a) (l : b ≤ a) (k : ∀ᵐ x ∂μ, f x ≤ g x) : IG μ g b := by
  obtain ⟨u, s, h, m, n⟩ := h
  --> u : X → ℝ;  s : ℝ;  h : HI μ u s;  m : a ≤ s;  n : ∀ᵐ (x : X) ∂μ, u x ≤ f x
  exact ⟨u, s, h, l.trans m, by filter_upwards [n, k] with x using le_trans⟩
lemma IG.mo (h : IG μ f a) (l : b ≤ a) (k : ∀ x, f x ≤ g x) : IG μ g b := h.ae l (.of_forall k)
lemma IG.add (h : IG μ f a) (k : IG μ g b) : IG μ (fun x => f x + g x) (a + b) := by
  obtain ⟨u, s, h, m, n⟩ := h; obtain ⟨u', s', h', m', n'⟩ := k
  --> u : X → ℝ;  s : ℝ;  h : HI μ u s;  m : a ≤ s;  n : ∀ᵐ (x : X) ∂μ, u x ≤ f x;  u' : X → ℝ;  s' : ℝ
  --> h' : HI μ u' s';  m' : b ≤ s';  n' : ∀ᵐ (x : X) ∂μ, u' x ≤ g x
  exact ⟨_, _, h.add h', add_le_add m m', by filter_upwards [n, n'] with x using add_le_add⟩
lemma IG.mul (h : IG μ f a) {c : ℝ} (k : 0 ≤ c) : IG μ (fun x => c * f x) (c * a) := by
  obtain ⟨u, s, h, m, n⟩ := h
  --> u : X → ℝ;  s : ℝ;  h : HI μ u s;  m : a ≤ s;  n : ∀ᵐ (x : X) ∂μ, u x ≤ f x
  exact ⟨_, _, h.mul c, by gcongr, n.mono fun x h => mul_le_mul_of_nonneg_left h k⟩
lemma IG.le (h : IG μ f a) (k : HI μ f b) : a ≤ b := by
  obtain ⟨u, s, h, m, n⟩ := h
  --> u : X → ℝ;  s : ℝ;  h : HI μ u s;  m : a ≤ s;  n : ∀ᵐ (x : X) ∂μ, u x ≤ f x
  exact m.trans (h.e ▸ k.e ▸ integral_mono_ae h.i k.i n)
lemma HI.sum' {ι : Type} (s : Finset ι) {f : ι → X → ℝ} {a : ι → ℝ} (h : ∀ i ∈ s, HI μ (f i) (a i)) : HI μ (fun x => ∑ i ∈ s, f i x) (∑ i ∈ s, a i) := …  -- left out, as it's much like another proof
lemma IG.sum {ι : Type} (s : Finset ι) {f : ι → X → ℝ} {a : ι → ℝ} (h : ∀ i ∈ s, IG μ (f i) (a i)) : IG μ (fun x => ∑ i ∈ s, f i x) (∑ i ∈ s, a i) := by
  choose! g b h m n using h
  --> g : ι → X → ℝ;  b : ι → ℝ;  h : ∀ i ∈ s, HI μ (g i) (b i);  m : ∀ i ∈ s, a i ≤ b i
  --> n : ∀ i ∈ s, ∀ᵐ (x : X) ∂μ, g i x ≤ f i x
  exact ⟨_, _, HI.sum' s h, sum_le_sum m, ((eventually_all_finset s).2 n).mono fun x h => sum_le_sum h⟩
end
structure Spl (c d : ℕ) where
  (f g : ℝ → ℝ)
  cd : CD f g
  pos : ∀ x, 0 < g x
  e0 : ∀ I ≤ nd c d + 1, f (I : ℕ) = sp c d I 0
  e1 : ∀ I ≤ nd c d, ∀ t, 0 ≤ t → t ≤ 1 → f ((I : ℕ) + t) = t * sp c d I 1 + t * t * sp c d I 2 + sp c d I 0 ∧ g (I + t) = t * 2 * sp c d I 2 + sp c d I 1
lemma sp_s (c d I) : sp c d (I + 1) 0 = sp c d I 1 + sp c d I 2 + sp c d I 0 ∧ sp c d (I + 1) 1 = 2 * sp c d I 2 + sp c d I 1 := by
  constructor <;> simp [sp, add_assoc] <;> ring
lemma spl_ex (H : Facts) {d} (hc : c < 2) (hd : d < 2) : Nonempty (Spl c d) := by
  have P (i) (h : i ≤ nd c d + 1) : 0 < sp c d i 1 := by simpa [sp] using f_ct H c hc d hd i (by omega)
  have (n : ℕ) : n ≤ nd c d + 1 → ∃ g : ℝ → ℝ, Continuous g ∧ (∀ x, 0 < g x) ∧ g n = sp c d n 1 ∧ ∀ I < n, ∀ t, 0 ≤ t → t ≤ 1 → g ((I : ℕ) + t) = t * 2 * sp c d I 2 + sp c d I 1 := by
    induction n with
    --> ⊢ 0 ≤ nd c d + 1 → ∃ g, Continuous g ∧ (∀ (x : ℝ), 0 < g x) ∧ g ↑0 = sp c d 0 1 ∧ ∀ I < 0, …
    | zero => exact fun h => ⟨fun _ => _, continuous_const, fun _ => P 0 h, rfl, by simp⟩
    | succ n ih =>
    --> ih : n ≤ nd c d + 1 → ∃ g, Continuous g ∧ (∀ (x : ℝ), 0 < g x) ∧ g ↑n = sp c d n 1 ∧ ∀ I < n, ∀ (t : ℝ), 0 ≤ t → t ≤ 1 → g (↑I + t) = t * 2 * sp c d I 2 + sp c d I 1
    --> ⊢ n + 1 ≤ nd c d + 1 → ∃ g, Continuous g ∧ (∀ (x : ℝ), 0 < g x) ∧ g ↑(n + 1) = sp c d (n + 1) 1 ∧ ∀ I < n + 1, …
    intro h
    --> h : n + 1 ≤ nd c d + 1
    obtain ⟨g, a, b, e, k⟩ := ih (by omega)
    --> g : ℝ → ℝ;  a : Continuous g;  b : ∀ (x : ℝ), 0 < g x;  e : g ↑n = sp c d n 1
    --> k : ∀ I < n, ∀ (t : ℝ), 0 ≤ t → t ≤ 1 → g (↑I + t) = t * 2 * sp c d I 2 + sp c d I 1
    refine ⟨fun x => if x ≤ n then g x else min (x - n) 1 * 2 * sp c d n 2 + sp c d n 1, a.if_le (by fun_prop) continuous_id continuous_const (by rintro x rfl; simp [e]), fun x => ?_, by simp [(sp_s c d n).2, not_le.2 (zero_lt_one' ℝ)], fun I hI t t0 t1 => ?_⟩
    --> x : ℝ  ⊢ 0 < (fun x => if x ≤ ↑n then g x else min (x - ↑n) 1 * 2 * sp c d n 2 + sp c d n 1) x
    · dsimp only; split_ifs with l; /-> l : x ≤ ↑n  ⊢ 0 < g x -/ exact b x
      --> l : ¬x ≤ ↑n  ⊢ 0 < min (x - ↑n) 1 * 2 * sp c d n 2 + sp c d n 1
      have p := P n (by omega); have q := P _ h; rw [(sp_s c d n).2] at q
      --> p : 0 < sp c d n 1;  q : 0 < 2 * sp c d n 2 + sp c d n 1
      linarith [mul_pos (lt_min (sub_pos.2 (not_le.1 l)) one_pos) q, mul_le_mul_of_nonneg_right (min_le_right (x - n) 1) p.le]
    --> I : ℕ;  hI : I < n + 1;  t : ℝ;  t0 : 0 ≤ t;  t1 : t ≤ 1
    --> ⊢ (fun x => if x ≤ ↑n then g x else min (x - ↑n) 1 * 2 * sp c d n 2 + sp c d n 1) (↑I + t) = t * 2 * sp c d I 2 + sp c d I 1
    · dsimp only
      --> ⊢ (if ↑I + t ≤ ↑n then g (↑I + t) else min (↑I + t - ↑n) 1 * 2 * sp c d n 2 + sp c d n 1) = t * 2 * sp c d I 2 + sp c d I 1
      rcases Nat.lt_succ_iff_lt_or_eq.1 hI with l | rfl
      --> l : I < n
      · rw [if_pos (by linarith [show (I : ℝ) + 1 ≤ n by exact_mod_cast l]), k I l t t0 t1]
      --> ih : I ≤ nd c d + 1 → ∃ g, Continuous g ∧ (∀ (x : ℝ), 0 < g x) ∧ g ↑I = sp c d I 1 ∧ ∀ I_1 < I, ∀ (t : ℝ), 0 ≤ t → t ≤ 1 → g (↑I_1 + t) = t * 2 * sp c d I_1 2 + sp c d I_1 1
      --> h : I + 1 ≤ nd c d + 1;  e : g ↑I = sp c d I 1
      --> k : ∀ I_1 < I, ∀ (t : ℝ), 0 ≤ t → t ≤ 1 → g (↑I_1 + t) = t * 2 * sp c d I_1 2 + sp c d I_1 1
      --> hI : I < I + 1
      --> ⊢ (if ↑I + t ≤ ↑I then g (↑I + t) else min (↑I + t - ↑I) 1 * 2 * sp c d I 2 + sp c d I 1) = t * 2 * sp c d I 2 + sp c d I 1
      · rcases t0.eq_or_lt with rfl | l; simp [e]; /-> l : 0 < t -/ simp [l.not_ge, t1]
  obtain ⟨g, a, b, -, k⟩ := this _ le_rfl
  --> g : ℝ → ℝ;  a : Continuous g;  b : ∀ (x : ℝ), 0 < g x
  --> k : ∀ I < nd c d + 1, ∀ (t : ℝ), 0 ≤ t → t ≤ 1 → g (↑I + t) = t * 2 * sp c d I 2 + sp c d I 1
  obtain ⟨f, hf, z⟩ : ∃ f, CD f g ∧ f 0 = sp c d 0 0 := by
    obtain ⟨f, h⟩ := CD.ex a
    --> f : ℝ → ℝ;  h : CD f g
    exact ⟨_, h.sub (f 0 - sp c d 0 0), by simp⟩
  have s (I : ℕ) (h : I ≤ nd c d) (t) (t0 : 0 ≤ t) (t1 : t ≤ 1) : f (I + t) = t * sp c d I 1 + t * t * sp c d I 2 + f I := by
    have := hf.c
    --> this : Continuous f
    refine eq_of_has_deriv_right_eq (f := fun t => f (I + t)) (g := fun t => t * sp c d I 1 + t * t * sp c d I 2 + f I) (a := 0) (b := 1) (fun x _ => ((hf.d _).comp_const_add _ x).hasDerivWithinAt)
      (fun x m => HasDerivAt.hasDerivWithinAt ?_) (by fun_prop) (by fun_prop) (by simp) t ⟨t0, t1⟩
    --> x : ℝ;  m : x ∈ Set.Ico 0 1
    --> ⊢ HasDerivAt (fun t => t * sp c d I 1 + t * t * sp c d I 2 + f ↑I) (g (↑I + x)) x
    have i := hasDerivAt_id' x
    --> i : HasDerivAt (fun x => x) 1 x
    exact (((i.mul_const _).fun_add ((i.fun_mul i).mul_const _)).add_const _).congr_deriv (by rw [k I (by omega) x m.1 m.2.le]; /-> ⊢ 1 * sp c d I 1 + (1 * x + x * 1) * sp c d I 2 = x * 2 * sp c d I 2 + sp c d I 1 -/ ring)
  have e (I : ℕ) : I ≤ nd c d + 1 → f I = sp c d I 0 := by
    induction I with
    --> ⊢ 0 ≤ nd c d + 1 → f ↑0 = sp c d 0 0
    | zero => simp [z]
    --> n : ℕ;  ih : n ≤ nd c d + 1 → f ↑n = sp c d n 0  ⊢ n + 1 ≤ nd c d + 1 → f ↑(n + 1) = sp c d (n + 1) 0
    | succ n ih => intro h; push_cast; rw [s n (by omega) 1 zero_le_one le_rfl, ih (by omega), (sp_s c d n).1]; /-> h : n + 1 ≤ nd c d + 1  ⊢ 1 * sp c d n 1 + 1 * 1 * sp c d n 2 + sp c d n 0 = sp c d n 1 + sp c d n 2 + sp c d n 0 -/ ring
  exact ⟨f, g, hf, b, e, fun I h t t0 t1 => ⟨by rw [s I h t t0 t1, e I (by omega)], k I (by omega) t t0 t1⟩⟩
structure Gr (c : ℕ) where
  H : Facts
  hc : c < 2
  A : Spl c 0
  B : Spl c 1
def mkG (H : Facts) (hc : c < 2) : Gr c := ⟨H, hc, (spl_ex H hc zero_lt_two).some, (spl_ex H hc one_lt_two).some⟩
def lg (y : ℝ) : ℝ := ∫ t in (0:ℝ)..y, 1 / (|t| + 1)
lemma lg_c : Continuous fun t : ℝ => 1 / (|t| + 1) := by fun_prop (disch := intros; /-> x✝ : ℝ  ⊢ |x✝| + 1 ≠ 0 -/ positivity)
lemma lg_e {y : ℝ} (h : 0 ≤ y) : lg y = Real.log (y + 1) := by
  rw [lg, intervalIntegral.integral_eq_sub_of_hasDerivAt (f := fun y => Real.log (y + 1)) (fun x m => ?_) (lg_c.intervalIntegrable _ _)]; /-> ⊢ Real.log (y + 1) - Real.log (0 + 1) = Real.log (y + 1) -/ simp
  --> x : ℝ;  m : x ∈ Set.uIcc 0 y  ⊢ HasDerivAt (fun y => Real.log (y + 1)) (1 / (|x| + 1)) x
  rw [Set.uIcc_of_le h] at m; rw [abs_of_nonneg m.1]
  --> m : x ∈ Set.Icc 0 y  ⊢ HasDerivAt (fun y => Real.log (y + 1)) (1 / (x + 1)) x
  exact ((hasDerivAt_id' x).add_const 1).log (by linarith [m.1])
def cyl (r z α : ℝ) : Space := !₂[r * cos α, r * sin α, z]
lemma cyl_d (r z α r' z' α') : ‖cyl r z α - cyl r' z' α'‖ ^ 2 = r ^ 2 + r' ^ 2 + (z - z') ^ 2 - 2 * r * r' * cos (α - α') := by
  simp [nsq, cyl, Fin.sum_univ_three, Real.cos_sub]
  --> ⊢ (r * cos α - r' * cos α') ^ 2 + (r * sin α - r' * sin α') ^ 2 + (z - z') ^ 2 = r ^ 2 + r' ^ 2 + (z - z') ^ 2 - 2 * r * r' * (cos α * cos α' + sin α * sin α')
  linear_combination r ^ 2 * Real.sin_sq_add_cos_sq α + r' ^ 2 * Real.sin_sq_add_cos_sq α'
lemma cyl_ax (r z α a) : ‖cyl r z α - ax a‖ ^ 2 = r ^ 2 + (z - a) ^ 2 := by
  rw [show ax a = cyl 0 a 0 by simp [ax, cyl], cyl_d]; /-> ⊢ r ^ 2 + 0 ^ 2 + (z - a) ^ 2 - 2 * r * 0 * cos (α - 0) = r ^ 2 + (z - a) ^ 2 -/ ring
def node (c p : ℕ) : V3 := ![(p / n2 c : ℕ) + 1, (p % n2 c : ℕ) + 1, 0]
def hp (c p : ℕ) (x : V3) : ℝ := hat (x 0 - node c p 0) * hat (x 1 - node c p 1)
def Sb (c : ℕ) : Set V3 := {x | 0 < x 0 ∧ x 0 < n1 c + 1 ∧ 0 < x 1 ∧ x 1 < n2 c + 1 ∧ -π < x 2 ∧ x 2 < π}
lemma Sb_m : MeasurableSet (Sb c) := by unfold Sb; /-> ⊢ MeasurableSet {x | 0 < x 0 ∧ x 0 < ↑(n1 c) + 1 ∧ 0 < x 1 ∧ x 1 < ↑(n2 c) + 1 ∧ -π < x 2 ∧ x 2 < π} -/ measurability
namespace Gr
variable (R : Gr c) {x : V3}
def m (x : ℝ) := lg (R.A.f x)
def m' (x : ℝ) := R.A.g x * (1 / (|R.A.f x| + 1))
def n (x : ℝ) := 2 * Real.arctan (R.B.f x)
def n' (x : ℝ) := R.B.g x * (1 / (R.B.f x * R.B.f x + 1)) * 2
lemma dm (x) : HasDerivAt R.m (R.m' x) x := ((lg_c.integral_hasStrictDerivAt 0 _).hasDerivAt.comp x (R.A.cd.d x)).congr_deriv (mul_comm _ _)
lemma dn (x) : HasDerivAt R.n (R.n' x) x := ((R.B.cd.d x).arctan.const_mul 2).congr_deriv (by unfold n'; /-> ⊢ 2 * (1 / (1 + R.B.f x ^ 2) * R.B.g x) = R.B.g x * (1 / (R.B.f x * R.B.f x + 1)) * 2 -/ ring)
@[fun_prop] lemma m_d : Differentiable ℝ R.m := fun x => (R.dm x).differentiableAt
@[fun_prop] lemma n_d : Differentiable ℝ R.n := fun x => (R.dn x).differentiableAt
@[fun_prop] lemma m_c : Continuous R.m := R.m_d.continuous
@[fun_prop] lemma n_c : Continuous R.n := R.n_d.continuous
@[fun_prop] lemma m'_c : Continuous R.m' := R.A.cd.c'.mul (lg_c.comp R.A.cd.c)
@[fun_prop] lemma n'_c : Continuous R.n' := (R.B.cd.c'.mul (continuous_const.div₀ ((R.B.cd.c.fun_mul R.B.cd.c).add_const 1) fun x => by nlinarith)).mul continuous_const
lemma m'_p (x) : 0 < R.m' x := by have := R.A.pos x; unfold m'; /-> this : 0 < R.A.g x  ⊢ 0 < R.A.g x * (1 / (|R.A.f x| + 1)) -/ positivity
lemma n'_p (x) : 0 < R.n' x := by have := R.B.pos x; rw [n', ← sq]; /-> this : 0 < R.B.g x  ⊢ 0 < R.B.g x * (1 / (R.B.f x ^ 2 + 1)) * 2 -/ positivity
lemma m_s : StrictMono R.m := strictMono_of_hasDerivAt_pos R.dm R.m'_p
lemma n_s : StrictMono R.n := strictMono_of_hasDerivAt_pos R.dn R.n'_p
lemma A0 : R.A.f 0 = 0 := by simpa [(f_sp R.H c R.hc).1] using R.A.e0 0
lemma Ann {x} (h : 0 ≤ x) : 0 ≤ R.A.f x := R.A0.ge.trans ((strictMono_of_hasDerivAt_pos R.A.cd.d R.A.pos).monotone h)
lemma m0 : R.m 0 = 0 := by simp [m, R.A0, lg]
lemma n0 : R.n 0 = -(π / 2) := by
  rw [n, show R.B.f 0 = -1 by simpa [(f_sp R.H c R.hc).2.1] using R.B.e0 0]; simp; /-> ⊢ 2 * (π / 4) = π / 2 -/ ring
lemma nE : R.n (n2 c + 1) = π / 2 := by
  rw [n, show R.B.f (n2 c + 1) = 1 by simpa [(f_sp R.H c R.hc).2.2.1] using R.B.e0 (n2 c + 1) le_rfl]; simp; ring
lemma m_p {x} (h : 0 < x) : 0 < R.m x := R.m0.ge.trans_lt (R.m_s h)
lemma n_m {x : ℝ} (h : 0 < x) (k : x < n2 c + 1) : R.n x ∈ Set.Ioo (-(π / 2)) (π / 2) := ⟨R.n0 ▸ R.n_s h, R.nE ▸ R.n_s k⟩
def r (x : V3) := 2.4745 * sinh (R.m (x 0)) * cos (R.n (x 1))
def z (x : V3) := 2.4745 * cosh (R.m (x 0)) * sin (R.n (x 1)) - 0.2085
def a (x : V3) := 2.4745 * cosh (R.m (x 0)) * cos (R.n (x 1))
def b (x : V3) := 2.4745 * sinh (R.m (x 0)) * sin (R.n (x 1))
def ps (x : V3) : V3 := ![R.r x * cos (x 2), R.r x * sin (x 2), R.z x]
def pos (x : V3) : Space := cyl (R.r x) (R.z x) (x 2)
def tv (x : V3) : Fin 3 → V3 := ![![R.m' (x 0) * R.a x * cos (x 2), R.m' (x 0) * R.a x * sin (x 2), R.m' (x 0) * R.b x],
  ![-R.n' (x 1) * R.b x * cos (x 2), -R.n' (x 1) * R.b x * sin (x 2), R.n' (x 1) * R.a x], ![-R.r x * sin (x 2), R.r x * cos (x 2), 0]]
def jac (x : V3) := R.r x * (R.m' (x 0) * R.n' (x 1)) * (R.a x ^ 2 + R.b x ^ 2)
lemma r_p (h : x ∈ Sb c) : 0 < R.r x ∧ 0 < R.a x := by
  have := Real.sinh_pos_iff.2 (R.m_p h.1); have := Real.cos_pos_of_mem_Ioo (R.n_m h.2.2.1 h.2.2.2.1)
  --> this✝ : 0 < sinh (R.m (x 0));  this : 0 < cos (R.n (x 1))
  unfold r a; /-> ⊢ 0 < 2.4745 * sinh (R.m (x 0)) * cos (R.n (x 1)) ∧ 0 < 2.4745 * cosh (R.m (x 0)) * cos (R.n (x 1)) -/ constructor <;> positivity
lemma jac_p (h : x ∈ Sb c) : 0 < R.jac x := by
  obtain ⟨_, _⟩ := R.r_p h; have := R.m'_p (x 0); have := R.n'_p (x 1); unfold jac; /-> left✝ : 0 < R.r x;  right✝ : 0 < R.a x;  this✝ : 0 < R.m' (x 0);  this : 0 < R.n' (x 1)  ⊢ 0 < R.r x * (R.m' (x 0) * R.n' (x 1)) * (R.a x ^ 2 + R.b x ^ 2) -/ positivity
lemma ps_d : Differentiable ℝ R.ps := differentiable_pi.2 fun k => by fin_cases k <;> simp [ps, r, z] <;> fun_prop
@[fun_prop] lemma pos_c : Continuous R.pos := (PiLp.continuous_toLp 2 _).comp R.ps_d.continuous
lemma tv_c (d k) : Continuous fun x => R.tv x d k := by fin_cases d <;> fin_cases k <;> simp [tv, r, a, b] <;> fun_prop
lemma ps_p (x d t) : HasDerivAt (fun t => R.ps (update x d t)) (R.tv (update x d t) d) t := by
  have u (k) := hasDerivAt_pi.1 (hasDerivAt_update x d t) k
  --> u : ∀ (k : Fin 3), HasDerivAt (fun x_1 => update x d x_1 k) (Pi.single d 1 k) t
  have M := (R.dm _).comp t (u 0); have N := (R.dn _).comp t (u 1)
  --> M : HasDerivAt (R.m ∘ fun x_1 => update x d x_1 0) (R.m' (update x d t 0) * Pi.single d 1 0) t
  --> N : HasDerivAt (R.n ∘ fun x_1 => update x d x_1 1) (R.n' (update x d t 1) * Pi.single d 1 1) t
  have r' := (M.sinh.const_mul 2.4745).fun_mul N.cos
  --> r' : HasDerivAt (fun i => 2.4745 * sinh ((R.m ∘ fun x_1 => update x d x_1 0) i) * cos ((R.n ∘ fun x_1 => update x d x_1 1) i)) (2.4745 * (cosh ((R.m ∘ fun x_1 => update x d x_1 0) t) * (R.m' (update x d t 0) * Pi.single d 1 0)) * cos ((R.n ∘ fun x_1 => update x d x_1 1) t) + 2.4745 * sinh ((R.m ∘ fun x_1 => update x d x_1 0) t) * (-sin ((R.n ∘ fun x_1 => update x d x_1 1) t) * (R.n' (update x d t 1) * Pi.single d 1 1))) t
  refine hasDerivAt_pi.2 fun k => ?_
  --> k : Fin 3  ⊢ HasDerivAt (fun x_1 => R.ps (update x d x_1) k) (R.tv (update x d t) d k) t
  fin_cases k
  --> ⊢ HasDerivAt (fun x_1 => R.ps (update x d x_1) ((fun i => i) ⟨0, ⋯⟩)) (R.tv (update x d t) d ((fun i => i) ⟨0, ⋯⟩)) t
  · exact (r'.fun_mul (u 2).cos).congr_deriv (by fin_cases d <;> simp [tv, r, a, b, -mul_eq_mul_right_iff] <;> ring)
  --> ⊢ HasDerivAt (fun x_1 => R.ps (update x d x_1) ((fun i => i) ⟨1, ⋯⟩)) (R.tv (update x d t) d ((fun i => i) ⟨1, ⋯⟩)) t
  · exact (r'.fun_mul (u 2).sin).congr_deriv (by fin_cases d <;> simp [tv, r, a, b, -mul_eq_mul_right_iff] <;> ring)
  --> ⊢ HasDerivAt (fun x_1 => R.ps (update x d x_1) ((fun i => i) ⟨2, ⋯⟩)) (R.tv (update x d t) d ((fun i => i) ⟨2, ⋯⟩)) t
  · exact (((M.cosh.const_mul 2.4745).fun_mul N.sin).sub_const 0.2085).congr_deriv (by fin_cases d <;> simp [tv, r, a, b] <;> ring)
lemma det_e (h : x ∈ Sb c) : |(fderiv ℝ R.ps x).det| = R.jac x := by
  have (d : Fin 3) : fderiv ℝ R.ps x (Pi.single d 1) = R.tv x d := by
    simpa using ((R.ps_d _).hasFDerivAt.comp_hasDerivAt (x d) (hasDerivAt_update x d (x d))).unique (R.ps_p x d (x d))
  rw [← abs_of_pos (R.jac_p h), ← abs_neg, ContinuousLinearMap.det, ← LinearMap.det_toMatrix', Matrix.det_fin_three]; congr 1
  simp [LinearMap.toMatrix'_apply, this, tv]
  --> ⊢ R.r x * sin (x 2) * (R.n' (x 1) * R.b x * sin (x 2)) * (R.m' (x 0) * R.b x) - (-(R.m' (x 0) * R.a x * cos (x 2) * (R.r x * cos (x 2)) * (R.n' (x 1) * R.a x)) + -(R.n' (x 1) * R.b x * cos (x 2) * (R.r x * cos (x 2)) * (R.m' (x 0) * R.b x)) + -(R.r x * sin (x 2) * (R.m' (x 0) * R.a x * sin (x 2)) * (R.n' (x 1) * R.a x))) = R.jac x
  linear_combination (norm := (unfold jac; ring)) R.jac x * Real.sin_sq_add_cos_sq (x 2)
lemma foc (x) : ‖R.pos x - ax 2.266‖ = 2.4745 * (cosh (R.m (x 0)) - sin (R.n (x 1))) ∧ ‖R.pos x - ax (-2.683)‖ = 2.4745 * (cosh (R.m (x 0)) + sin (R.n (x 1))) := by
  constructor <;> refine (sq_eq_sq₀ (norm_nonneg _) (by linarith [Real.one_le_cosh (R.m (x 0)), Real.sin_le_one (R.n (x 1)), Real.neg_one_le_sin (R.n (x 1))])).1 ?_ <;>
    simp only [pos, cyl_ax, r, z, mul_pow, Real.sinh_sq, Real.cos_sq'] <;> ring
lemma inj : Set.InjOn R.pos (Sb c) := fun x h y k e => by
  --> ⊢ x = y
  have a := R.foc x; have b := R.foc y; rw [e] at a
  --> a : ‖R.pos y - ax 2.266‖ = 2.4745 * (cosh (R.m (x 0)) - sin (R.n (x 1))) ∧ ‖R.pos y - ax (-2.683)‖ = 2.4745 * (cosh (R.m (x 0)) + sin (R.n (x 1)))
  --> b : ‖R.pos y - ax 2.266‖ = 2.4745 * (cosh (R.m (y 0)) - sin (R.n (y 1))) ∧ ‖R.pos y - ax (-2.683)‖ = 2.4745 * (cosh (R.m (y 0)) + sin (R.n (y 1)))
  have e0 : x 0 = y 0 := R.m_s.injective (Real.cosh_strictMonoOn.injOn (R.m_p h.1).le (R.m_p k.1).le (by linarith [a.1, a.2, b.1, b.2]))
  have e1 : x 1 = y 1 := R.n_s.injective (Real.injOn_sin (Set.Ioo_subset_Icc_self (R.n_m h.2.2.1 h.2.2.2.1)) (Set.Ioo_subset_Icc_self (R.n_m k.2.2.1 k.2.2.2.1)) (by linarith [a.1, a.2, b.1, b.2]))
  have er : R.r x = R.r y := by simp only [r, e0, e1]
  simp [pos, cyl, er, (R.r_p k).1.ne'] at e
  --> e : cos (x 2) = cos (y 2) ∧ sin (x 2) = sin (y 2) ∧ R.z x = R.z y
  have := (Real.cos_eq_one_iff_of_lt_of_lt (x := x 2 - y 2) (by linarith [h.2.2.2.2.1, k.2.2.2.2.2]) (by linarith [k.2.2.2.2.1, h.2.2.2.2.2])).1 (by rw [Real.cos_sub, e.1, e.2.1]; /-> ⊢ cos (y 2) * cos (y 2) + sin (y 2) * sin (y 2) = 1 -/ simp [← sq])
  --> this : x 2 - y 2 = 0
  ext i; fin_cases i; /-> ⊢ x ((fun i => i) ⟨0, ⋯⟩) = y ((fun i => i) ⟨0, ⋯⟩) -/ exacts [e0, e1, sub_eq_zero.1 this]
lemma sur {y : Space} (h : y 1 ≠ 0) (k : ‖y‖ < RR c) : ∃ x ∈ Sb c, x 0 < n1 c ∧ R.pos x = y := by
  let ζ : ℂ := ⟨y 0, y 1⟩
  have r0 : 0 < ‖ζ‖ := norm_pos_iff.2 fun e => h (congrArg Complex.im e)
  have ey : cyl ‖ζ‖ (y 2) ζ.arg = y := by ext i; /-> i : Fin 3  ⊢ (cyl ‖ζ‖ (y.ofLp 2) ζ.arg).ofLp i = y.ofLp i -/ fin_cases i <;> simp [cyl] <;> rfl
  have B : ‖ζ‖ ^ 2 + (y 2 - -0.2085) ^ 2 < (2.4745 * sinh (R.m (n1 c))) ^ 2 := by
    rw [← cyl_ax _ _ ζ.arg, ey]; gcongr
    --> ⊢ ‖y - ax (-0.2085)‖ < 2.4745 * sinh (R.m ↑(n1 c))
    have a := R.Ann (Nat.cast_nonneg (n1 c)); have b := (f_sp R.H c R.hc).2.2.2.1
    --> a : 0 ≤ R.A.f ↑(n1 c);  b : RR c + 1 ≤ 1.2 * sp c 0 (n1 c) 0
    rw [← R.A.e0 (n1 c) (Nat.le_succ _)] at b
    --> b : RR c + 1 ≤ 1.2 * R.A.f ↑(n1 c)
    rw [m, lg_e a, Real.sinh_log (by positivity)]
    --> ⊢ ‖y - ax (-0.2085)‖ < 2.4745 * ((R.A.f ↑(n1 c) + 1 - (R.A.f ↑(n1 c) + 1)⁻¹) / 2)
    have : ‖ax (-0.2085)‖ ≤ 1 := le_of_sq_le_sq (by simp [nsq, ax, Fin.sum_univ_three]; norm_num [abs_le]) zero_le_one
    linarith [norm_sub_le y (ax (-0.2085)), inv_le_one_of_one_le₀ (show 1 ≤ R.A.f (n1 c) + 1 by linarith)]
  generalize ‖ζ‖ = ρ at *
  --> ρ : ℝ;  r0 : 0 < ρ;  ey : cyl ρ (y.ofLp 2) ζ.arg = y
  --> B : ρ ^ 2 + (y.ofLp 2 - -0.2085) ^ 2 < (2.4745 * sinh (R.m ↑(n1 c))) ^ 2
  obtain ⟨w, hw⟩ : ∃ w, y 2 - -0.2085 = w := ⟨_, rfl⟩
  rw [hw] at B
  --> B : ρ ^ 2 + w ^ 2 < (2.4745 * sinh (R.m ↑(n1 c))) ^ 2
  obtain ⟨s, hs, e⟩ := intermediate_value_Ioo (Nat.cast_nonneg (α := ℝ) (n1 c)) (f := fun s => cosh (R.m s) ^ 2 * ((2.4745 * sinh (R.m s)) ^ 2 - (ρ ^ 2 + w ^ 2)) + w ^ 2) (by fun_prop)
    (show (0:ℝ) ∈ _ from ⟨by simp [R.m0]; positivity, by have := sub_pos.2 B; /-> this : 0 < (2.4745 * sinh (R.m ↑(n1 c))) ^ 2 - (ρ ^ 2 + w ^ 2)  ⊢ 0 < cosh (R.m ↑(n1 c)) ^ 2 * ((2.4745 * sinh (R.m ↑(n1 c))) ^ 2 - (ρ ^ 2 + w ^ 2)) + w ^ 2 -/ positivity⟩)
  --> s : ℝ;  hs : s ∈ Set.Ioo 0 ↑(n1 c)
  --> e : (fun s => cosh (R.m s) ^ 2 * ((2.4745 * sinh (R.m s)) ^ 2 - (ρ ^ 2 + w ^ 2)) + w ^ 2) s = 0
  have s0 := Real.sinh_pos_iff.2 (R.m_p hs.1); have c0 := Real.cosh_pos (R.m s)
  --> s0 : 0 < sinh (R.m s);  c0 : 0 < cosh (R.m s)
  have e : (ρ / (2.4745 * sinh (R.m s))) ^ 2 + (w / (2.4745 * cosh (R.m s))) ^ 2 = 1 := by
    field_simp; simp only [Real.cosh_sq] at e ⊢; /-> e : (sinh (R.m s) ^ 2 + 1) * ((2.4745 * sinh (R.m s)) ^ 2 - (ρ ^ 2 + w ^ 2)) + w ^ 2 = 0  ⊢ ρ ^ 2 * (sinh (R.m s) ^ 2 + 1) + sinh (R.m s) ^ 2 * w ^ 2 = 2.4745 ^ 2 * sinh (R.m s) ^ 2 * (sinh (R.m s) ^ 2 + 1) -/ linarith
  have p : 0 < ρ / (2.4745 * sinh (R.m s)) := by positivity
  obtain ⟨t, ht, f⟩ := intermediate_value_Ioo (show (0:ℝ) ≤ n2 c + 1 by positivity) (f := fun s => sin (R.n s)) (by fun_prop)
    (show w / (2.4745 * cosh (R.m s)) ∈ _ by simp only [R.n0, R.nE, Real.sin_neg, Real.sin_pi_div_two]; /-> ⊢ w / (2.4745 * cosh (R.m s)) ∈ Set.Ioo (-1) 1 -/ constructor <;> nlinarith only [e, pow_pos p 2])
  --> t : ℝ;  ht : t ∈ Set.Ioo 0 (↑(n2 c) + 1);  f : (fun s => sin (R.n s)) t = w / (2.4745 * cosh (R.m s))
  dsimp only at f
  --> f : sin (R.n t) = w / (2.4745 * cosh (R.m s))
  have g : cos (R.n t) = ρ / (2.4745 * sinh (R.m s)) := (sq_eq_sq₀ (Real.cos_pos_of_mem_Ioo (R.n_m ht.1 ht.2)).le p.le).1 (by rw [Real.cos_sq', f]; /-> ⊢ 1 - (w / (2.4745 * cosh (R.m s))) ^ 2 = (ρ / (2.4745 * sinh (R.m s))) ^ 2 -/ linarith)
  refine ⟨![s, t, ζ.arg], ⟨hs.1, hs.2.trans (lt_add_one _), ht.1, ht.2, ζ.neg_pi_lt_arg, Complex.arg_lt_pi_iff.2 (.inr h)⟩, hs.2, Eq.trans ?_ ey⟩
  --> ⊢ R.pos ![s, t, ζ.arg] = cyl ρ (y.ofLp 2) ζ.arg
  unfold pos; congr 1
  --> ⊢ R.r ![s, t, ζ.arg] = ρ
  · simp [r, g]; /-> ⊢ 2.4745 * sinh (R.m s) * (ρ / (2.4745 * sinh (R.m s))) = ρ -/ field_simp
  --> ⊢ R.z ![s, t, ζ.arg] = y.ofLp 2
  · simp [z, f]; field_simp; /-> ⊢ w - 0.2085 = y.ofLp 2 -/ linarith
def inv : Space → V3 := extend ((Sb c).restrict R.pos) Subtype.val fun _ _ => -1
@[fun_prop] lemma inv_m : Measurable R.inv := (R.pos_c.continuousOn.measurableEmbedding Sb_m R.inj).measurable_extend measurable_subtype_coe measurable_const
lemma inv_e (h : x ∈ Sb c) : R.inv (R.pos x) = x := R.inj.injective.extend_apply _ _ ⟨x, h⟩
def kap (p : ℕ) (y : Space) := hp c p (R.inv y) / R.jac (R.inv y)
@[fun_prop] lemma kap_m (p) : Measurable (R.kap p) :=
  ((show Continuous (hp c p) by unfold hp; fun_prop).measurable.div (show Continuous R.jac by unfold jac r a b; fun_prop).measurable).comp R.inv_m
lemma kap0 {y} (h : y ∉ R.pos '' Sb c) (p) : R.kap p y = 0 := by
  rw [kap, inv, extend_apply' _ _ _ fun ⟨x, e⟩ => h ⟨x.1, x.2, e⟩, hp, hat0 (.inr (sub_le_self _ (by simp [node]; positivity)))]; /-> ⊢ (0 * hat (-1 - node c p 1) / R.jac fun x => -1) = 0 -/ simp
lemma kap_nn (p y) : 0 ≤ R.kap p y := by
  by_cases h : y ∈ R.pos '' Sb c
  --> h : y ∈ R.pos '' Sb c
  · obtain ⟨x, h, rfl⟩ := h; rw [kap, R.inv_e h]; /-> x : V3;  h : x ∈ Sb c  ⊢ 0 ≤ hp c p x / R.jac x -/ exact div_nonneg (mul_nonneg (hat_nn _) (hat_nn _)) (R.jac_p h).le
  --> h : y ∉ R.pos '' Sb c
  · rw [R.kap0 h]
lemma kap_hi {p} (l : p < nn c) {F : V3 → ℝ} (h : Continuous F) : HI volume (fun y => R.kap p y * F (R.inv y)) (2 * π * ∫ x, F (node c p + x) ∂PM) := by
  have a := ((hi_ind (show MeasurableSet Bx from .univ_pi fun _ => measurableSet_Icc)).2 (hi (Bx_i (f := fun x => (∏ d, wt d (x d)) * F (node c p + x)) (by fun_prop)))).mul (2 * π)
  --> a : HI volume (fun x => 2 * π * Bx.indicator (fun x => (∏ d, wt d (x d)) * F (node c p + x)) x) (2 * π * ∫ (x : V3) in Bx, (∏ d, wt d (x d)) * F (node c p + x) ∂volume)
  rw [← (PM_hi (by fun_prop)).e] at a
  --> a : HI volume … (2 * π * ∫ (x : V3), F (node c p + x) ∂PM)
  generalize 2 * π * ∫ x, F (node c p + x) ∂PM = I at a ⊢
  --> I : ℝ
  --> a : HI volume (fun x => 2 * π * Bx.indicator (fun x => (∏ d, wt d (x d)) * F (node c p + x)) x) I
  --> ⊢ HI volume (fun y => R.kap p y * F (R.inv y)) I
  have b : HI volume (fun x => (Sb c).indicator (fun x => hp c p x * F x) (node c p + x)) I := a.ae (by
    --> ⊢ ∀ᵐ (x : V3), 2 * π * Bx.indicator (fun x => (∏ d, wt d (x d)) * F (node c p + x)) x = (Sb c).indicator (fun x => hp c p x * F x) (node c p + x)
    filter_upwards [Measure.ae_eval_ne (fun _ : Fin 3 => (volume : Measure ℝ)) 2 π, Measure.ae_eval_ne (fun _ : Fin 3 => (volume : Measure ℝ)) 2 (-π)] with x u v
    --> x : V3;  u : x 2 ≠ π;  v : x 2 ≠ -π
    classical
    by_cases h0 : 1 ≤ x 0 ∨ x 0 ≤ -1
    --> h0 : 1 ≤ x 0 ∨ x 0 ≤ -1
    · simp [Set.indicator_apply, hp, Fin.prod_univ_three, wt, hat0 h0]
    --> h0 : ¬(1 ≤ x 0 ∨ x 0 ≤ -1)
    by_cases h1 : 1 ≤ x 1 ∨ x 1 ≤ -1
    --> h1 : 1 ≤ x 1 ∨ x 1 ≤ -1
    · simp [Set.indicator_apply, hp, Fin.prod_univ_three, wt, hat0 h1]
    --> h1 : ¬(1 ≤ x 1 ∨ x 1 ≤ -1)
    push Not at h0 h1
    --> h0 : x 0 < 1 ∧ -1 < x 0;  h1 : x 1 < 1 ∧ -1 < x 1
    have n := (f_n R.H c R.hc).2.1
    --> n : 0 < n2 c
    have i : ((p / n2 c : ℕ) : ℝ) + 1 ≤ n1 c := by exact_mod_cast (Nat.div_lt_iff_lt_mul n).2 l
    have j : ((p % n2 c : ℕ) : ℝ) + 1 ≤ n2 c := by exact_mod_cast Nat.mod_lt p n
    have i0 := Nat.cast_nonneg (α := ℝ) (p / n2 c); have j0 := Nat.cast_nonneg (α := ℝ) (p % n2 c); have := Real.two_le_pi
    --> i0 : 0 ≤ ↑(p / n2 c);  j0 : 0 ≤ ↑(p % n2 c);  this : 2 ≤ π
    obtain ⟨_, _⟩ := h0; obtain ⟨_, _⟩ := h1
    --> left✝¹ : x 0 < 1;  right✝¹ : -1 < x 0;  left✝ : x 1 < 1;  right✝ : -1 < x 1
    have : node c p + x ∈ Sb c ↔ x ∈ Bx := by
      constructor
      --> ⊢ node c p + x ∈ Sb c → x ∈ Bx
      · intro k d _; obtain ⟨_, _⟩ : -π < x 2 ∧ x 2 < π := by simpa [node] using k.2.2.2.2
        --> k : node c p + x ∈ Sb c;  d : Fin 3;  a✝ : d ∈ Set.univ  ⊢ x d ∈ (fun x => Set.Icc (-π) π) d
        fin_cases d <;> constructor <;> simp <;> linarith
      --> ⊢ x ∈ Bx → node c p + x ∈ Sb c
      · intro k; have k := k 2 trivial; have := k.1.lt_of_ne' v; have := k.2.lt_of_ne u
        --> k✝ : x ∈ Bx;  k : x 2 ∈ (fun x => Set.Icc (-π) π) 2;  this✝ : -π < x 2;  this : x 2 < π
        refine ⟨?_, ?_, ?_, ?_, ?_, ?_⟩ <;> simp only [Pi.add_apply] <;> simp [node] <;> linarith
    simp only [Set.indicator_apply, this]; split_ifs <;> simp [hp, Fin.prod_univ_three, wt]; /-> h✝ : x ∈ Bx  ⊢ 2 * π * (hat (x 0) * hat (x 1) * (π⁻¹ * 2⁻¹) * F (node c p + x)) = hat (x 0) * hat (x 1) * F (node c p + x) -/ field_simp)
  have b : HI (volume.restrict (Sb c)) (fun x => hp c p x * F x) I := (hi_ind Sb_m).1 ⟨by simpa using b.i.comp_add_left (-node c p), (integral_add_left_eq_self _ _).symm.trans b.e⟩
  let G (v : V3) := R.kap p (WithLp.toLp 2 v) * F (R.inv (WithLp.toLp 2 v))
  have b : HI (volume.restrict (Sb c)) (fun x => |(fderiv ℝ R.ps x).det| • G (R.ps x)) I := b.ae ((ae_restrict_mem Sb_m).mono fun x m => by
    --> x : V3;  m : x ∈ Sb c  ⊢ hp c p x * F x = |(fderiv ℝ R.ps x).det| • G (R.ps x)
    change _ = _ * (R.kap p (R.pos x) * F (R.inv (R.pos x)))
    --> ⊢ hp c p x * F x = |(fderiv ℝ R.ps x).det| * (R.kap p (R.pos x) * F (R.inv (R.pos x)))
    have := R.jac_p m; rw [R.det_e m, kap, R.inv_e m]; /-> this : 0 < R.jac x  ⊢ hp c p x * F x = R.jac x * (hp c p x / R.jac x * F x) -/ field_simp)
  have d (x) (_ : x ∈ Sb c) := (R.ps_d x).hasFDerivAt.hasFDerivWithinAt (s := Sb c)
  --> d : ∀ x ∈ Sb c, HasFDerivWithinAt R.ps (fderiv ℝ R.ps x) (Sb c) x
  have i : Set.InjOn R.ps (Sb c) := fun x h y k e => R.inj h k (congrArg (WithLp.toLp 2) e)
  have z (v) (h : v ∉ R.ps '' Sb c) : G v = 0 := mul_eq_zero_of_left (R.kap0 (fun ⟨x, m, e⟩ => h ⟨x, m, congrArg WithLp.ofLp e⟩) p) _
  have M := PiLp.volume_preserving_toLp (Fin 3); have E := (MeasurableEquiv.toLp 2 V3).measurableEmbedding
  --> M : MeasurePreserving (WithLp.toLp 2) volume volume
  --> E : MeasurableEmbedding ⇑(MeasurableEquiv.toLp 2 V3)
  exact ⟨(M.integrable_comp_emb E).1 (((integrableOn_image_iff_integrableOn_abs_det_fderiv_smul volume Sb_m d i G).2 b.i).integrable_of_forall_notMem_eq_zero z),
    (M.integral_comp E _).symm.trans ((setIntegral_eq_integral_of_forall_compl_eq_zero z).symm.trans ((integral_image_eq_integral_abs_det_fderiv_smul volume Sb_m d i G).trans b.e))⟩
end Gr
end
end PartE1

section PartE2
variable {N : ℕ} {ψ : Cfg N → ℝ} {Z : ℝ}
section
open scoped Real
open Real (sin cos sinh cosh)
variable {c : ℕ}
def bw (P : Pt) (e : ℕ) : ℝ := (if e / 2 = 0 then 1 - P.t else P.t) * (if e % 2 = 0 then 1 - P.u else P.u)
lemma bil_eq (P : Pt) (F) : P.bil F = ∑ e ∈ range 4, bw P e * F (P.nd e) := by simp [sum_range_succ, bw, Pt.bil, blc, bla]; /-> ⊢ F (P.nd 0) + (F (P.nd 2) - F (P.nd 0) + (F (P.nd 3) - F (P.nd 2) - F (P.nd 1) + F (P.nd 0)) * P.u) * P.t + (F (P.nd 1) - F (P.nd 0)) * P.u = (1 - P.t) * (1 - P.u) * F (P.nd 0) + (1 - P.t) * P.u * F (P.nd 1) + P.t * (1 - P.u) * F (P.nd 2) + P.t * P.u * F (P.nd 3) -/ ring
lemma bil_k (P : Pt) (a) : P.bil (fun _ => a) = a := by simp [Pt.bil, blc, bla]
def Gr.KS (R : Gr c) (y : Space) (F : ℕ → ℝ) := ∑ p ∈ range (nn c), R.kap p y * F p
def Gr.al (R : Gr c) (y : Space) := R.inv y 2
def Gr.df (R : Gr c) (f : Space → ℝ) (d : Fin 3) (x : V3) := ∑ k, R.tv x d k * d3 k f (R.pos x)
def Gr.lam (R : Gr c) (p : ℕ) (y : Space) : ℝ := if R.KS y (Mm c) = 0 then (if p = nn c - 1 then 1 else 0) else R.kap p y * Mm c p / R.KS y (Mm c)
def Gr.Ex (R : Gr c) (y : Space) (F : ℕ → ℝ) := ∑ p ∈ range (nn c), R.lam p y * F p
structure At (P : Pt) (R : Gr P.c) (y : Space) (γ : ℝ) : Prop where
  ok : P.OK
  hI : P.I < n1 P.c + 1
  hJ : P.J < n2 P.c + 1
  bw : ∀ e, 0 ≤ bw P e
  g0 : 0 < γ
  g1 : γ ≤ 1
  g2 : P.I < n1 P.c → γ = 1
  g4 : y 1 ≠ 0 → ‖y‖ < RR P.c → P.I < n1 P.c
  ks : ∀ F, R.KS y F = γ * (P.bil F / P.vol)
  ey : y = cyl P.rho P.z (R.al y)
  ep : R.pos (R.inv y) = y
  ps : 0 < P.rho ∧ 0 < P.rh ∧ 0 < P.mu ∧ 0 < P.nu ∧ 0 < P.JJ
  q : P.q = P.rho ^ 2 + P.z ^ 2
  fa : ‖y - ax 2.266‖ = P.xi - P.ce
  fb : ‖y - ax (-2.683)‖ = P.xi + P.ce
  gr : ∀ f, g3 f y = ((R.df f 0 (R.inv y) / P.mu) ^ 2 + (R.df f 1 (R.inv y) / P.nu) ^ 2) / P.JJ + (R.df f 2 (R.inv y) / P.rho) ^ 2
lemma hsum {n I : ℕ} {t : ℝ} (n0 : 0 < n) (h : I < n + 1) (t0 : 0 ≤ t) (t1 : t ≤ 1) (F : ℕ → ℝ) : ∑ i ∈ range n, hat (I + t - (i + 1)) * F i =
    (if I = 0 then t else 1) * (if I = n then 1 - t else 1) * ((1 - t) * F (min (I - 1) (n - 1)) + t * F (min I (n - 1))) := by
  have (i : ℕ) : hat (I + t - (i + 1)) = (if i + 1 = I then 1 - t else 0) + if i = I then t else 0 := by
    split_ifs with a b b
    --> a : i + 1 = I;  b : i = I  ⊢ hat (↑I + t - (↑i + 1)) = 1 - t + t
    · omega
    --> a : i + 1 = I;  b : ¬i = I  ⊢ hat (↑I + t - (↑i + 1)) = 1 - t + 0
    · subst a; /-> h : i + 1 < n + 1;  b : ¬i = i + 1  ⊢ hat (↑(i + 1) + t - (↑i + 1)) = 1 - t + 0 -/ simpa using hat1 t0 t1
    --> a : ¬i + 1 = I;  b : i = I  ⊢ hat (↑I + t - (↑i + 1)) = 0 + t
    · subst b; /-> h : i < n + 1;  a : ¬i + 1 = i  ⊢ hat (↑i + t - (↑i + 1)) = 0 + t -/ rw [hat2] <;> linarith
    --> a : ¬i + 1 = I;  b : ¬i = I  ⊢ hat (↑I + t - (↑i + 1)) = 0 + 0
    · rw [add_zero]; apply hat0
      --> ⊢ 1 ≤ ↑I + t - (↑i + 1) ∨ ↑I + t - (↑i + 1) ≤ -1
      rcases (by omega : i + 2 ≤ I ∨ I + 1 ≤ i) with h | h <;> rify at h
      --> h : ↑i + 2 ≤ ↑I
      left; linarith; right; /-> h : ↑I + 1 ≤ ↑i  ⊢ ↑I + t - (↑i + 1) ≤ -1 -/ linarith
  simp only [this, add_mul, sum_add_distrib]
  --> ⊢ ∑ x ∈ range n, (if x + 1 = I then 1 - t else 0) * F x + ∑ x ∈ range n, (if x = I then t else 0) * F x = …
  rcases I with _ | I
  --> h : 0 < n + 1
  --> this : ∀ (i : ℕ), hat (↑0 + t - (↑i + 1)) = (if i + 1 = 0 then 1 - t else 0) + if i = 0 then t else 0
  --> ⊢ ∑ x ∈ range n, (if x + 1 = 0 then 1 - t else 0) * F x + ∑ x ∈ range n, (if x = 0 then t else 0) * F x = ((if 0 = 0 then t else 1) * if 0 = n then 1 - t else 1) * ((1 - t) * F (min (0 - 1) (n - 1)) + t * F (min 0 (n - 1)))
  · simp [n0, n0.ne, -mul_eq_mul_left_iff, -mul_eq_mul_right_iff]; /-> ⊢ t * F 0 = t * ((1 - t) * F 0 + t * F 0) -/ ring
  --> h : I + 1 < n + 1
  --> this : ∀ (i : ℕ), hat (↑(I + 1) + t - (↑i + 1)) = (if i + 1 = I + 1 then 1 - t else 0) + if i = I + 1 then t else 0
  --> ⊢ ∑ x ∈ range n, (if x + 1 = I + 1 then 1 - t else 0) * F x + ∑ x ∈ range n, (if x = I + 1 then t else 0) * F x = ((if I + 1 = 0 then t else 1) * if I + 1 = n then 1 - t else 1) * ((1 - t) * F (min (I + 1 - 1) (n - 1)) + t * F (min (I + 1) (n - 1)))
  by_cases e : I + 1 = n
  --> e : I + 1 = n
  · subst e; simp [-mul_eq_mul_left_iff]; /-> n0 : 0 < I + 1;  h : I + 1 < I + 1 + 1  ⊢ (1 - t) * F I = (1 - t) * ((1 - t) * F I + t * F I) -/ ring
  --> e : ¬I + 1 = n
  · simp [e, show I < n by omega, show I + 1 < n by omega, show I ≤ n - 1 by omega, show I + 1 ≤ n - 1 by omega]
lemma sum_mul2 (a b : ℕ) (f : ℕ → ℝ) : ∑ p ∈ range (a * b), f p = ∑ i ∈ range a, ∑ j ∈ range b, f (i * b + j) := by
  induction a with
  | zero => simp
  | succ a ih => rw [add_mul, one_mul, sum_range_add, ih, sum_range_succ]
lemma flo {x : ℝ} {n : ℕ} (h : 0 ≤ x) (k : x < n) : ∃ (I : ℕ) (t : ℝ), I < n ∧ 0 ≤ t ∧ t < 1 ∧ x = I + t :=
  ⟨⌊x⌋₊, x - ⌊x⌋₊, (Nat.floor_lt h).2 k, sub_nonneg.2 (Nat.floor_le h), by linarith [Nat.lt_floor_add_one x], by ring⟩
lemma flo2 {t : ℝ} {n : ℕ} (h : 0 ≤ t) (k : t < 1) (p : 0 < n) : ∃ a < n, ∃ e : ℝ, |e| ≤ 1 ∧ t = (2 * (a : ℕ) + 1) / (2 * n) + 1 / (2 * n) * e := by
  obtain ⟨a, s, l, _, _, e⟩ := flo (x := t * n) (n := n) (by positivity) (mul_lt_of_lt_one_left (by positivity) k)
  --> a : ℕ;  s : ℝ;  l : a < n;  left✝¹ : 0 ≤ s;  left✝ : s < 1;  e : t * ↑n = ↑a + s
  exact ⟨a, l, 2 * s - 1, abs_le.2 ⟨by linarith, by linarith⟩, by field_simp; /-> ⊢ t * 2 * ↑n = 2 * ↑a + 1 + (2 * s - 1) -/ linarith⟩
lemma at_mk (P : Pt) (R : Gr P.c) {x : V3} (h : x ∈ Sb P.c) (hI : P.I < n1 P.c + 1) (t0 : 0 ≤ P.t) (t1 : P.t < 1) (x0 : x 0 = P.I + P.t)
    (hJ : P.J < n2 P.c + 1) (u0 : 0 ≤ P.u) (u1 : P.u < 1) (x1 : x 1 = P.J + P.u) : At P R (R.pos x) (if P.I = n1 P.c then 1 - P.t else 1) := by
  have H := R.H
  --> H : Facts
  obtain ⟨eY, eY'⟩ := R.A.e1 P.I (Nat.le_of_lt_succ hI) P.t t0 t1.le
  --> eY : R.A.f (↑P.I + P.t) = P.t * sp P.c 0 P.I 1 + P.t * P.t * sp P.c 0 P.I 2 + sp P.c 0 P.I 0
  --> eY' : R.A.g (↑P.I + P.t) = P.t * 2 * sp P.c 0 P.I 2 + sp P.c 0 P.I 1
  obtain ⟨eb, eb'⟩ := R.B.e1 P.J (Nat.le_of_lt_succ hJ) P.u u0 u1.le
  --> eb : R.B.f (↑P.J + P.u) = P.u * sp P.c 1 P.J 1 + P.u * P.u * sp P.c 1 P.J 2 + sp P.c 1 P.J 0
  --> eb' : R.B.g (↑P.J + P.u) = P.u * 2 * sp P.c 1 P.J 2 + sp P.c 1 P.J 1
  rw [← x0] at eY eY'; rw [← x1] at eb eb'
  --> eY : R.A.f (x 0) = P.t * sp P.c 0 P.I 1 + P.t * P.t * sp P.c 0 P.I 2 + sp P.c 0 P.I 0
  --> eY' : R.A.g (x 0) = P.t * 2 * sp P.c 0 P.I 2 + sp P.c 0 P.I 1
  --> eb : R.B.f (x 1) = P.u * sp P.c 1 P.J 1 + P.u * P.u * sp P.c 1 P.J 2 + sp P.c 1 P.J 0
  --> eb' : R.B.g (x 1) = P.u * 2 * sp P.c 1 P.J 2 + sp P.c 1 P.J 1
  change _ = P.Y at eY; change _ = P.b at eb
  --> eY : R.A.f (x 0) = P.Y;  eb : R.B.f (x 1) = P.b
  have Y0 := (R.Ann h.1.le).trans_eq eY
  --> Y0 : 0 ≤ P.Y
  have mu : P.mu = R.m' (x 0) := by rw [Gr.m', eY, eY', abs_of_nonneg Y0]; /-> ⊢ P.mu = (P.t * 2 * sp P.c 0 P.I 2 + sp P.c 0 P.I 1) * (1 / (P.Y + 1)) -/ rfl
  have nu : P.nu = R.n' (x 1) := by rw [Gr.n', eb, eb']; /-> ⊢ P.nu = (P.u * 2 * sp P.c 1 P.J 2 + sp P.c 1 P.J 1) * (1 / (P.b * P.b + 1)) * 2 -/ rfl
  have xi : P.xi = 2.4745 * cosh (R.m (x 0)) := by rw [Gr.m, eY, lg_e Y0, Real.cosh_log (by positivity), Pt.xi, Pt.iy]; /-> ⊢ (P.Y + 1 / (P.Y + 1) + 1) * 1.23725 = 2.4745 * ((P.Y + 1 + (P.Y + 1)⁻¹) / 2) -/ ring
  have et : P.et = sin (R.n (x 1)) := by
    rw [Gr.n, eb, Real.sin_two_mul, Real.sin_arctan, Real.cos_arctan, mul_assoc, div_mul_div_comm, Real.mul_self_sqrt (by positivity), Pt.et, Pt.ib]; /-> ⊢ P.b * (1 / (P.b * P.b + 1)) * 2 = 2 * (P.b * 1 / (1 + P.b ^ 2)) -/ ring
  have rho : P.rho = R.r x := by
    rw [Gr.r, Gr.m, eY, lg_e Y0, Real.sinh_log (by positivity), Gr.n, eb, Real.cos_two_mul, Real.cos_sq_arctan, Pt.rho, Pt.iy, Pt.ib]; /-> ⊢ (P.Y - 1 / (P.Y + 1) + 1) * 1.23725 * (1 / (P.b * P.b + 1) * 2 + -1) = 2.4745 * ((P.Y + 1 - (P.Y + 1)⁻¹) / 2) * (2 * (1 / (1 + P.b ^ 2)) - 1) -/ ring
  have z : P.z = R.z x := by rw [Pt.z, Pt.zc, xi, et, Gr.z]; /-> ⊢ 2.4745 * cosh (R.m (x 0)) * sin (R.n (x 1)) + -0.2085 = 2.4745 * cosh (R.m (x 0)) * sin (R.n (x 1)) - 0.2085 -/ ring
  have JJ : P.JJ = R.a x ^ 2 + R.b x ^ 2 := by simp only [Pt.JJ, Pt.ce, xi, et, Gr.a, Gr.b, mul_pow, Real.sinh_sq, Real.cos_sq']; /-> ⊢ 2.4745 * cosh (R.m (x 0)) * (2.4745 * cosh (R.m (x 0))) - sin (R.n (x 1)) * 2.4745 * (sin (R.n (x 1)) * 2.4745) = 2.4745 ^ 2 * cosh (R.m (x 0)) ^ 2 * (1 - sin (R.n (x 1)) ^ 2) + 2.4745 ^ 2 * (cosh (R.m (x 0)) ^ 2 - 1) * sin (R.n (x 1)) ^ 2 -/ ring
  obtain ⟨s0, s1, s2, -⟩ := f_sp H _ R.hc
  --> s0 : sp P.c 0 0 0 = 0;  s1 : sp P.c 1 0 0 = -1;  s2 : sp P.c 1 (n2 P.c + 1) 0 = 1
  have rh : P.rho = (if P.I = 0 then P.t else 1) * (if P.J = 0 then P.u else 1) * (if P.J = n2 P.c then 1 - P.u else 1) * P.rh := by
    have a : P.Y = (if P.I = 0 then P.t else 1) * (P.t * lw P.c 0 P.I 1 + P.t * P.t * lw P.c 0 P.I 2 + lw P.c 0 P.I 0) := by
      split_ifs with k <;> simp [Pt.Y, lw, k, s0]; /-> k : P.I = 0  ⊢ P.t * sp P.c 0 0 1 + P.t * P.t * sp P.c 0 0 2 = P.t * (P.t * sp P.c 0 0 2 + sp P.c 0 0 1) -/ ring
    have b : 1 + P.b = (if P.J = 0 then P.u else 1) * (P.u * lw P.c 1 P.J 1 + P.u * P.u * lw P.c 1 P.J 2 + lw P.c 1 P.J 0) := by
      split_ifs with k <;> simp [Pt.b, lw, k, s1] <;> ring
    have e : 1 - P.b = (if P.J = n2 P.c then 1 - P.u else 1) * (P.u * hg P.c 1 P.J 1 + P.u * P.u * hg P.c 1 P.J 2 + hg P.c 1 P.J 0) := by
      rw [(sp_s _ _ _).1] at s2
      --> s2 : sp P.c 1 (n2 P.c) 1 + sp P.c 1 (n2 P.c) 2 + sp P.c 1 (n2 P.c) 0 = 1
      split_ifs with k <;> simp [Pt.b, hg, k] <;> linarith only [s2]
    have : P.rho = P.Y * (1 + P.b) * (1 - P.b) * (P.iy + 1) * 1.23725 * P.ib := by rw [Pt.rho, Pt.iy, Pt.ib, ← sq]; field_simp; /-> ⊢ (P.Y * (P.Y + 1) - 1 + (P.Y + 1)) * (2 + -(P.b ^ 2 + 1)) = P.Y * (1 + P.b) * (1 - P.b) * (1 + (P.Y + 1)) -/ ring
    rw [this, a, b, e, Pt.rh]; ring
  obtain ⟨r0, a0⟩ := R.r_p h; have m0 := R.m'_p (x 0); have n0 := R.n'_p (x 1)
  --> r0 : 0 < R.r x;  a0 : 0 < R.a x;  m0 : 0 < R.m' (x 0);  n0 : 0 < R.n' (x 1)
  have u2 := sub_pos.2 u1
  --> u2 : 0 < 1 - P.u
  have rh0 : 0 < P.rh := pos_of_mul_pos_right (r0.trans_eq (rho.symm.trans rh)) (by positivity)
  have iv := R.inv_e h
  --> iv : R.inv (R.pos x) = x
  refine ⟨?_, hI, hJ, fun e => ?_, by split_ifs <;> linarith only [t1], by split_ifs <;> linarith only [t0], fun k => if_neg k.ne, fun a b => ?_, fun F => ?_, by rw [Gr.al, iv, rho, z]; rfl, by rw [iv],
    ⟨rho ▸ r0, rh0, mu ▸ m0, nu ▸ n0, by rw [JJ]; positivity⟩, ?_, by rw [(R.foc x).1, Pt.ce, xi, et]; ring, by rw [(R.foc x).2, Pt.ce, xi, et]; ring, fun f => ?_⟩
  --> ⊢ P.OK
  · obtain ⟨a, ha, e, he, k⟩ := flo2 t0 t1 (f_ms H _ R.hc 0 zero_lt_two P.I hI)
    --> a : ℕ;  ha : a < ms P.c 0 P.I;  e : ℝ;  he : |e| ≤ 1
    --> k : P.t = (2 * ↑a + 1) / (2 * ↑(ms P.c 0 P.I)) + 1 / (2 * ↑(ms P.c 0 P.I)) * e
    obtain ⟨b, hb, f, hf, l⟩ := flo2 u0 u1 (f_ms H _ R.hc 1 one_lt_two P.J hJ)
    --> b : ℕ;  hb : b < ms P.c 1 P.J;  f : ℝ;  hf : |f| ≤ 1
    --> l : P.u = (2 * ↑b + 1) / (2 * ↑(ms P.c 1 P.J)) + 1 / (2 * ↑(ms P.c 1 P.J)) * f
    exact cell_ok P ⟨e, f, he, hf⟩ k l (f_cell H _ R.hc _ hI _ hJ a ha b hb)
  --> e : ℕ  ⊢ 0 ≤ bw P e
  · have := sub_pos.2 t1; unfold bw; /-> this : 0 < 1 - P.t  ⊢ 0 ≤ (if e / 2 = 0 then 1 - P.t else P.t) * if e % 2 = 0 then 1 - P.u else P.u -/ positivity
  --> a : (R.pos x).ofLp 1 ≠ 0;  b : ‖R.pos x‖ < RR P.c  ⊢ P.I < n1 P.c
  · obtain ⟨v, m, l, e⟩ := R.sur a b
    --> v : V3;  m : v ∈ Sb P.c;  l : v 0 < ↑(n1 P.c);  e : R.pos v = R.pos x
    rw [R.inj m h e] at l; rify; /-> l : x 0 < ↑(n1 P.c)  ⊢ ↑P.I < ↑(n1 P.c) -/ linarith only [l, x0, t0]
  --> F : ℕ → ℝ  ⊢ R.KS (R.pos x) F = (if P.I = n1 P.c then 1 - P.t else 1) * (P.bil F / P.vol)
  · obtain ⟨p1, p2, -⟩ := f_n H _ R.hc
    --> p1 : 0 < n1 P.c;  p2 : 0 < n2 P.c
    have : R.KS (R.pos x) F = (∑ i ∈ range (n1 P.c), hat (P.I + P.t - (i + 1)) * ∑ j ∈ range (n2 P.c), hat (P.J + P.u - (j + 1)) * F (i * n2 P.c + j)) / R.jac x := by
      simp only [Gr.KS, nn, sum_mul2, mul_sum, sum_div]
      --> ⊢ ∑ i ∈ range (n1 P.c), ∑ j ∈ range (n2 P.c), R.kap (i * n2 P.c + j) (R.pos x) * F (i * n2 P.c + j) = ∑ x_1 ∈ range (n1 P.c), ∑ i ∈ range (n2 P.c), hat (↑P.I + P.t - (↑x_1 + 1)) * (hat (↑P.J + P.u - (↑i + 1)) * F (x_1 * n2 P.c + i)) / R.jac x
      refine sum_congr rfl fun i _ => sum_congr rfl fun j m => ?_
      --> i : ℕ;  x✝ : i ∈ range (n1 P.c);  j : ℕ;  m : j ∈ range (n2 P.c)
      --> ⊢ … = hat (↑P.I + P.t - (↑i + 1)) * (hat (↑P.J + P.u - (↑j + 1)) * F (i * n2 P.c + j)) / R.jac x
      obtain ⟨a, b⟩ := (Nat.div_mod_unique p2 (a := i * n2 P.c + j) (d := i) (c := j)).2 ⟨by ring, mem_range.1 m⟩
      --> a : (i * n2 P.c + j) / n2 P.c = i;  b : (i * n2 P.c + j) % n2 P.c = j
      simp only [Gr.kap, iv, hp, node, a, b, x0, x1, Matrix.cons_val]; /-> ⊢ hat (↑P.I + P.t - (↑i + 1)) * hat (↑P.J + P.u - (↑j + 1)) / R.jac x * F (i * n2 P.c + j) = … -/ ring
    rw [this, div_eq_iff (R.jac_p h).ne']
    --> ⊢ ∑ i ∈ range (n1 P.c), hat (↑P.I + P.t - (↑i + 1)) * ∑ j ∈ range (n2 P.c), hat (↑P.J + P.u - (↑j + 1)) * F (i * n2 P.c + j) = … * R.jac x
    simp only [hsum p1 hI t0 t1.le, hsum p2 hJ u0 u1.le]
    have : P.bil F / P.vol * R.jac x = P.bil F * (P.rho / P.rh) := by rw [Pt.vol, Pt.v, Gr.jac, mu, nu, JJ, rho]; /-> ⊢ P.bil F / (P.rh * (R.m' (x 0) * R.n' (x 1)) * (R.a x ^ 2 + R.b x ^ 2)) * (R.r x * (R.m' (x 0) * R.n' (x 1)) * (R.a x ^ 2 + R.b x ^ 2)) = P.bil F * (R.r x / P.rh) -/ field_simp
    rw [mul_assoc _ _ (R.jac x), this, rh, mul_div_cancel_right₀ _ rh0.ne']
    simp only [Pt.bil, Pt.nd, cn, blc, bla, Nat.reduceDiv, Nat.reduceMod, add_zero, Nat.add_sub_cancel]; ring
  --> ⊢ P.q = P.rho ^ 2 + P.z ^ 2
  · simp only [Pt.q, Pt.zc, Pt.ce, xi, et, rho, z, Gr.r, Gr.z, mul_pow, Real.sinh_sq, Real.cos_sq']; /-> ⊢ 2.4745 * cosh (R.m (x 0)) * (2.4745 * cosh (R.m (x 0))) + sin (R.n (x 1)) * 2.4745 * (sin (R.n (x 1)) * 2.4745) + 2.4745 * cosh (R.m (x 0)) * sin (R.n (x 1)) * -0.417 + -6.079678 = 2.4745 ^ 2 * (cosh (R.m (x 0)) ^ 2 - 1) * (1 - sin (R.n (x 1)) ^ 2) + (2.4745 * cosh (R.m (x 0)) * sin (R.n (x 1)) - 0.2085) ^ 2 -/ ring
  --> f : Space → ℝ
  --> ⊢ g3 f (R.pos x) = ((R.df f 0 (R.inv (R.pos x)) / P.mu) ^ 2 + (R.df f 1 (R.inv (R.pos x)) / P.nu) ^ 2) / P.JJ + (R.df f 2 (R.inv (R.pos x)) / P.rho) ^ 2
  · rw [iv, mu, nu, JJ, rho]
    --> ⊢ g3 f (R.pos x) = ((R.df f 0 x / R.m' (x 0)) ^ 2 + (R.df f 1 x / R.n' (x 1)) ^ 2) / (R.a x ^ 2 + R.b x ^ 2) + (R.df f 2 x / R.r x) ^ 2
    trans (d3 0 f (R.pos x) ^ 2 + d3 1 f (R.pos x) ^ 2) * (sin (x 2) ^ 2 + cos (x 2) ^ 2) + d3 2 f (R.pos x) ^ 2
    --> ⊢ g3 f (R.pos x) = (d3 0 f (R.pos x) ^ 2 + d3 1 f (R.pos x) ^ 2) * (sin (x 2) ^ 2 + cos (x 2) ^ 2) + d3 2 f (R.pos x) ^ 2
    · simp [g3, Fin.sum_univ_three]
    --> ⊢ (d3 0 f (R.pos x) ^ 2 + d3 1 f (R.pos x) ^ 2) * (sin (x 2) ^ 2 + cos (x 2) ^ 2) + d3 2 f (R.pos x) ^ 2 = …
    simp only [Gr.df, Fin.sum_univ_three, Gr.tv, Matrix.cons_val]; field_simp; ring
lemma cn_lt (R : Gr c) (I J e) : cn c I J e < nn c := by
  obtain ⟨a, b, -⟩ := f_n R.H _ R.hc
  --> a : 0 < n1 c;  b : 0 < n2 c
  unfold cn nn
  --> ⊢ min (I + e / 2 - 1) (n1 c - 1) * n2 c + min (J + e % 2 - 1) (n2 c - 1) < n1 c * n2 c
  nlinarith [show min (I + e / 2 - 1) (n1 c - 1) < n1 c by omega, show min (J + e % 2 - 1) (n2 c - 1) < n2 c by omega]
lemma cn_last (R : Gr c) : cn c (n1 c) (n2 c) 0 = nn c - 1 := by
  obtain ⟨a, b, -⟩ := f_n R.H _ R.hc
  --> a : 0 < n1 c;  b : 0 < n2 c
  obtain ⟨k, e⟩ := Nat.exists_eq_add_one.2 a
  --> k : ℕ;  e : n1 c = k + 1
  simp [cn, nn, e, add_mul]; /-> ⊢ k * n2 c + (n2 c - 1) = k * n2 c + n2 c - 1 -/ omega
lemma at_ex (R : Gr c) (y) : (∃ P : Pt, ∃ e : P.c = c, ∃ γ, At P (e ▸ R) y γ) ∨ ((∀ p, R.kap p y = 0) ∧ (∀ F, R.Ex y F = F (nn c - 1)) ∧ (y 1 ≠ 0 → RR c ≤ ‖y‖)) := by
  by_cases h : y ∈ R.pos '' Sb c
  --> h : y ∈ R.pos '' Sb c
  · obtain ⟨x, h, rfl⟩ := h
    --> x : V3;  h : x ∈ Sb c
    --> ⊢ (∃ P, ∃ (e : P.c = c), ∃ γ, At P (⋯ ▸ R) (R.pos x) γ) ∨ (∀ (p : ℕ), R.kap p (R.pos x) = 0) ∧ (∀ (F : ℕ → ℝ), R.Ex (R.pos x) F = F (nn c - 1)) ∧ ((R.pos x).ofLp 1 ≠ 0 → RR c ≤ ‖R.pos x‖)
    obtain ⟨I, t, a, b, d, e⟩ := flo (n := n1 c + 1) h.1.le (by simpa using h.2.1)
    --> I : ℕ;  t : ℝ;  a : I < n1 c + 1;  b : 0 ≤ t;  d : t < 1;  e : x 0 = ↑I + t
    obtain ⟨J, u, a', b', d', e'⟩ := flo (n := n2 c + 1) h.2.2.1.le (by simpa using h.2.2.2.1)
    --> J : ℕ;  u : ℝ;  a' : J < n2 c + 1;  b' : 0 ≤ u;  d' : u < 1;  e' : x 1 = ↑J + u
    exact .inl ⟨⟨c, I, J, t, u⟩, rfl, _, at_mk ⟨c, I, J, t, u⟩ R h a b d e a' b' d' e'⟩
  --> h : y ∉ R.pos '' Sb c
  · refine .inr ⟨R.kap0 h, fun F => by simp [Gr.Ex, Gr.lam, Gr.KS, R.kap0 h, (cn_last R).symm.trans_lt (cn_lt R _ _ _)], fun a => not_lt.1 fun b => ?_⟩
    --> a : y.ofLp 1 ≠ 0;  b : ‖y‖ < RR c  ⊢ False
    obtain ⟨v, m, -, e⟩ := R.sur a b; /-> v : V3;  m : v ∈ Sb c;  e : R.pos v = y -/ exact h ⟨v, m, e⟩
def uk (k : ℕ) (y : Space) := q2 (ax (ca 1 k)) y + cs 1 k ^ 2
def gf (c : ℕ) (y : Space) := Real.exp (∑ k ∈ range (nw c), Real.log (uk k y) * wp k + w0 c)
def wf (c : ℕ) (y : Space) := gf c y ^ 2
def Lg (c : ℕ) (i : Fin 3) (y : Space) := ∑ k ∈ range (nw c), 2 * (y i - ax (ca 1 k) i) / uk k y * wp k
def Tf (c : ℕ) (y : Space) := (∑ i, Lg c i y ^ 2) / 2
def uf (f k : ℕ) (y : Space) := ur (cs f k) (ax (ca f k)) y
def kfn (y : Space) := 1 / 2 - (cs 0 0 ^ 2 * uf 0 0 y ^ 2 + cs 0 1 ^ 2 * uf 0 1 y ^ 2) / 4
def h3f (h : ℕ) (y : Space) := uf 0 h y + cs 0 h ^ 2 * uf 0 h y ^ 3 / 2 + cs 0 h ^ 2 * uf 0 h y ^ 2
def Vr (y : Space) := 4 / 9 * (1 / ‖y - ax 2.266‖) + 3 / 9 * (1 / ‖y - ax (-2.683)‖) + (h3f 0 y + h3f 1 y) / 9
def FF (a : ℕ) (y : Space) := ∑ f ∈ range 20, uf 2 f y * Fc a f + (‖y‖ ^ 2 + 1) * F2 a + √(‖y‖ ^ 2 + 1) * F3 a
def lv (c : ℕ) (y : Space) := lc c * (‖y‖ ^ 2 + 1) ^ c
namespace At
variable {P : Pt} {R : Gr P.c} {y : Space} {γ : ℝ} (A : At P R y γ) {F G : ℕ → ℝ}
include A
lemma vol : 0 < P.vol := by obtain ⟨_, _, _, _, _⟩ := A.ps; unfold Pt.vol Pt.v; /-> left✝³ : 0 < P.rho;  left✝² : 0 < P.rh;  left✝¹ : 0 < P.mu;  left✝ : 0 < P.nu;  right✝ : 0 < P.JJ  ⊢ 0 < P.rh * (P.mu * P.nu) * P.JJ -/ positivity
lemma bm (h : ∀ e < 4, F (P.nd e) ≤ G (P.nd e)) : P.bil F ≤ P.bil G := by
  simp only [bil_eq]; /-> ⊢ ∑ e ∈ range 4, Q.bw P e * F (P.nd e) ≤ ∑ e ∈ range 4, Q.bw P e * G (P.nd e) -/ exact sum_le_sum fun e m => mul_le_mul_of_nonneg_left (h e (mem_range.1 m)) (A.bw e)
lemma bn (h : ∀ p < nn P.c, 0 ≤ F p) : 0 ≤ P.bil F := (bil_k P 0).ge.trans (A.bm fun _ _ => h _ (cn_lt R _ _ _))
lemma bp (h : ∀ p < nn P.c, 0 < F p) : 0 < P.bil F := by
  obtain ⟨e, -, k⟩ := exists_min_image (range 4) (fun e => F (P.nd e)) (by simp)
  --> e : ℕ;  k : ∀ x' ∈ range 4, F (P.nd e) ≤ F (P.nd x')
  exact (h _ (cn_lt R _ _ _)).trans_le ((bil_k P (F (P.nd e))).ge.trans (A.bm fun f m => k f (mem_range.2 m)))
lemma M : 0 < P.bil (Mm P.c) := A.bp fun p h => (f_node R.H _ R.hc p h).1
lemma ex (F) : R.Ex y F = (P.bil fun p => Mm P.c p * F p) / P.bil (Mm P.c) := by
  have := A.M; have := A.vol; have := A.g0
  --> this✝¹ : 0 < P.bil (Mm P.c);  this✝ : 0 < P.vol;  this : 0 < γ
  have e : R.KS y (Mm P.c) ≠ 0 := by rw [A.ks]; /-> ⊢ γ * (P.bil (Mm P.c) / P.vol) ≠ 0 -/ positivity
  trans (R.KS y fun p => Mm P.c p * F p) / R.KS y (Mm P.c)
  --> ⊢ R.Ex y F = (R.KS y fun p => Mm P.c p * F p) / R.KS y (Mm P.c)
  · simp only [Gr.Ex, Gr.lam, if_neg e, div_mul_eq_mul_div, ← sum_div, mul_assoc]; /-> ⊢ (∑ i ∈ range (nn P.c), R.kap i y * (Mm P.c i * F i)) / R.KS y (Mm P.c) = … -/ rfl
  --> ⊢ (R.KS y fun p => Mm P.c p * F p) / R.KS y (Mm P.c) = (P.bil fun p => Mm P.c p * F p) / P.bil (Mm P.c)
  rw [A.ks, A.ks]; /-> ⊢ γ * ((P.bil fun p => Mm P.c p * F p) / P.vol) / (γ * (P.bil (Mm P.c) / P.vol)) = … -/ field_simp
lemma qq (f k) : P.q + P.z * ua f k + ub f k = q2 (ax (ca f k)) y + cs f k ^ 2 := by rw [A.ey, q2, cyl_ax, A.q, ua, ub]; /-> ⊢ P.rho ^ 2 + P.z ^ 2 + P.z * (-2 * ca f k) + (ca f k ^ 2 + cs f k ^ 2) = P.rho ^ 2 + (P.z - ca f k) ^ 2 + cs f k ^ 2 -/ ring
lemma hu (h) : P.hu h = uf 0 h y := by rw [Pt.hu, A.qq, one_div]; /-> ⊢ (√(q2 (ax (ca 0 h)) y + cs 0 h ^ 2))⁻¹ = uf 0 h y -/ rfl
lemma w : P.w = wf P.c y := by simp only [Pt.w, Pt.wl, Pt.wu, A.qq, wf, gf, uk]; /-> ⊢ rexp ((∑ x ∈ range (nw P.c), Real.log (q2 (ax (ca 1 x)) y + cs 1 x ^ 2) * wp x + w0 P.c) * 2) = rexp (∑ x ∈ range (nw P.c), Real.log (q2 (ax (ca 1 x)) y + cs 1 x ^ 2) * wp x + w0 P.c) ^ 2 -/ rw [mul_two, Real.exp_add, ← sq]
lemma kf : P.kf = kfn y := by simp only [Pt.kf, sum_range_succ, sum_range_zero, Pt.h2, A.hu, kfn]; /-> ⊢ (0 + uf 0 0 y * uf 0 0 y * cs 0 0 ^ 2 + uf 0 1 y * uf 0 1 y * cs 0 1 ^ 2) * -0.25 + 0.5 = 1 / 2 - (cs 0 0 ^ 2 * uf 0 0 y ^ 2 + cs 0 1 ^ 2 * uf 0 1 y ^ 2) / 4 -/ ring
lemma Vv : P.Vv = Vr y * P.vol := by
  have j : P.JJ = (P.xi - P.ce) * (P.xi + P.ce) := by rw [Pt.JJ]; /-> ⊢ P.xi * P.xi - P.ce * P.ce = (P.xi - P.ce) * (P.xi + P.ce) -/ ring
  obtain ⟨a, b⟩ := mul_ne_zero_iff.1 (j ▸ A.ps.2.2.2.2.ne')
  --> a : P.xi - P.ce ≠ 0;  b : P.xi + P.ce ≠ 0
  simp only [Pt.Vv, sum_range_succ, sum_range_zero, Pt.h2, Pt.h3, A.hu, Vr, h3f, A.fa, A.fb, Pt.vol, j]; field_simp; ring
lemma VT : P.VT = Tf P.c y * P.vol := by
  have e := A.ey; generalize R.al y = α at e
  --> α : ℝ;  e : y = cyl P.rho P.z α
  obtain ⟨a, b, d⟩ : Lg P.c 0 y = 2 * P.rho * cos α * P.A1 ∧ Lg P.c 1 y = 2 * P.rho * sin α * P.A1 ∧ Lg P.c 2 y = 2 * P.A2 := by
    simp only [Lg, Pt.A1, Pt.A2, Pt.wz, Pt.wi, Pt.wu, A.qq, uk, un, mul_sum]
    refine ⟨?_, ?_, ?_⟩ <;> refine sum_congr rfl fun k _ => ?_ <;> generalize q2 _ y = q <;> simp [e, cyl, ax] <;> ring
  simp only [Tf, Fin.sum_univ_three, a, b, d, Pt.VT, Pt.r2, mul_pow, Real.cos_sq']; /-> ⊢ P.vol * ((P.rho * P.rho * (P.A1 * P.A1) + P.A2 * P.A2) * 2) = (2 ^ 2 * P.rho ^ 2 * (1 - sin α ^ 2) * P.A1 ^ 2 + 2 ^ 2 * P.rho ^ 2 * sin α ^ 2 * P.A1 ^ 2 + 2 ^ 2 * P.A2 ^ 2) / 2 * P.vol -/ ring
omit A in
lemma exs (h : 0 < P.bil F) (G : ℕ → ℝ) (a) : (P.bil fun p => F p * (G p - a)) * (1 / P.bil F) + a = (P.bil fun p => F p * G p) / P.bil F := by
  rw [show (P.bil fun p => F p * (G p - a)) = (P.bil fun p => F p * G p) - a * P.bil F by simp only [Pt.bil, blc, bla]; ring]; field_simp; /-> ⊢ (P.bil fun p => F p * G p) - a * P.bil F + a * P.bil F = P.bil fun p => F p * G p -/ ring
lemma ef {a} (h : a < 4 + P.c) : R.Ex y (Fp (8 * P.c + a)) ≤ FF (8 * P.c + a) y := by
  have q : P.s2 = ‖y‖ ^ 2 + 1 := by
    have := cyl_ax P.rho P.z (R.al y) 0
    --> this : ‖cyl P.rho P.z (R.al y) - ax 0‖ ^ 2 = P.rho ^ 2 + (P.z - 0) ^ 2
    rw [← A.ey, show ax 0 = 0 by simp [ax], sub_zero, sub_zero] at this; /-> this : ‖y‖ ^ 2 = P.rho ^ 2 + P.z ^ 2 -/ rw [this, Pt.s2, A.q]
  have := A.ok.ef a h
  --> this : (P.bil fun p => Mm P.c p * (Fp (8 * P.c + a) p - Fp (8 * P.c + a) (P.nd 0))) * (1 / P.bil fun p => Mm P.c p) + Fp (8 * P.c + a) (P.nd 0) ≤ ∑ f ∈ range 20, P.fu f * Fc (8 * P.c + a) f + P.s2 * F2 (8 * P.c + a) + P.s * F3 (8 * P.c + a)
  rw [exs A.M, ← A.ex] at this
  --> this : R.Ex y (Fp (8 * P.c + a)) ≤ …
  simp only [Pt.fu, A.qq, Pt.s, q, mul_one_div, Real.div_sqrt] at this
  --> this : R.Ex y (Fp (8 * P.c + a)) ≤ ∑ x ∈ range 20, 1 / √(q2 (ax (ca 2 x)) y + cs 2 x ^ 2) * Fc (8 * P.c + a) x + (‖y‖ ^ 2 + 1) * F2 (8 * P.c + a) + √(‖y‖ ^ 2 + 1) * F3 (8 * P.c + a)
  simpa only [one_div, FF, uf, ur] using this
end At
end
end PartE2

section PartE3
variable {N : ℕ} {ψ : Cfg N → ℝ} {Z : ℝ}
section
open scoped Real
variable {c j : ℕ} {f : Space → ℝ} {B B1 B2 : ℕ → ℝ → ℝ} {F G : ℕ → ℝ} {y : Space}
lemma ax_n (a) : ‖ax a‖ = |a| := (sq_eq_sq₀ (norm_nonneg _) (abs_nonneg _)).1 (by simp [nsq, ax, Fin.sum_univ_three])
lemma far_d {a} (h : |a| ≤ 100) (k : 100000 ≤ ‖y‖) : 0 < ‖y - ax a‖ ∧ 1 / ‖y - ax a‖ ≤ 2 / ‖y‖ := by
  have := norm_sub_norm_le y (ax a); rw [ax_n] at this
  --> this : ‖y‖ - |a| ≤ ‖y - ax a‖
  exact ⟨by linarith, by rw [div_le_div_iff₀] <;> linarith⟩
lemma uf_b (H : Facts) {f k} (hf : f < 3) (hk : k < 20) (y) : 0 < uf f k y ∧ cs f k ^ 2 * uf f k y ^ 2 ≤ 1 ∧ (100000 ≤ ‖y‖ → uf f k y ≤ 2 / ‖y‖) := by
  obtain ⟨a, -, b⟩ := f_cs H f hf k hk
  --> a : 0 < cs f k;  b : |ca f k| ≤ 100
  refine ⟨ur_pos a _ _, ?_, fun h => ((le_div_iff₀ (far_d b h).1).2 (ur_le a _ _)).trans (far_d b h).2⟩
  --> ⊢ cs f k ^ 2 * uf f k y ^ 2 ≤ 1
  unfold uf; /-> ⊢ cs f k ^ 2 * ur (cs f k) (ax (ca f k)) y ^ 2 ≤ 1 -/ linarith [ur_sq a (ax (ca f k)) y, mul_nonneg (sq_nonneg (ur (cs f k) (ax (ca f k)) y)) (q2_nn (ax (ca f k)) y)]
lemma wf_p (c y) : 0 < wf c y := by unfold wf gf; /-> ⊢ 0 < rexp (∑ k ∈ range (nw c), Real.log (uk k y) * wp k + w0 c) ^ 2 -/ positivity
lemma Tf_nn (c y) : 0 ≤ Tf c y := by unfold Tf; /-> ⊢ 0 ≤ (∑ i, Lg c i y ^ 2) / 2 -/ positivity
lemma vr_nn (H : Facts) (y) : 0 ≤ Vr y := by
  have := (uf_b H (f := 0) (k := 0) (by omega) (by omega) y).1; have := (uf_b H (f := 0) (k := 1) (by omega) (by omega) y).1
  --> this✝ : 0 < uf 0 0 y;  this : 0 < uf 0 1 y
  unfold Vr h3f; /-> ⊢ 0 ≤ 4 / 9 * (1 / ‖y - ax 2.266‖) + 3 / 9 * (1 / ‖y - ax (-2.683)‖) + (uf 0 0 y + cs 0 0 ^ 2 * uf 0 0 y ^ 3 / 2 + cs 0 0 ^ 2 * uf 0 0 y ^ 2 + (uf 0 1 y + cs 0 1 ^ 2 * uf 0 1 y ^ 3 / 2 + cs 0 1 ^ 2 * uf 0 1 y ^ 2)) / 9 -/ positivity
lemma kf_nn (H : Facts) (y) : 0 ≤ kfn y := by
  unfold kfn; /-> ⊢ 0 ≤ 1 / 2 - (cs 0 0 ^ 2 * uf 0 0 y ^ 2 + cs 0 1 ^ 2 * uf 0 1 y ^ 2) / 4 -/ linarith [(uf_b H (f := 0) (k := 0) (by omega) (by omega) y).2.1, (uf_b H (f := 0) (k := 1) (by omega) (by omega) y).2.1]
def k1 (c : ℕ) (f : Space → ℝ) (y : Space) := wf c y * (g3 f y / 2 + f y * ∑ k, Lg c k y * d3 k f y)
namespace Gr
variable (R : Gr c)
def Rk (j k : ℕ) (y : Space) := R.KS y (rr j k) * gf c y
lemma ks_hi (F) : HI volume (fun y => R.KS y F) (2 * π * ∑ p ∈ range (nn c), F p) :=
  (HI.sum' _ fun p m => R.kap_hi (mem_range.1 m) (F := fun _ => F p) continuous_const).cv (by simp [mul_sum])
lemma df_c (h : Sm f) (d) : Continuous (R.df f d) := continuous_finset_sum _ fun k _ => (R.tv_c d k).mul ((Dv_cont h _).comp R.pos_c)
lemma fam (h : Sm f) : Fam c (fun p x => f (R.pos (node c p + x))) fun p d x => R.df f d (node c p + x) := by
  have c0 := h.continuous; have c1 := R.df_c h
  --> c0 : Continuous f;  c1 : ∀ (d : Fin 3), Continuous (R.df f d)
  have u (a x : V3) (d t) : a + update x d t = update (a + x) d (a d + t) := by ext i; /-> i : Fin 3  ⊢ (a + update x d t) i = update (a + x) d (a d + t) i -/ by_cases e : i = d <;> simp [e]
  refine ⟨by fun_prop, by fun_prop, fun p d x => ⟨fun t => ?_, by fun_prop⟩, fun p x => by simp [pos, cyl, r, z, node, -Matrix.cons_add], fun d hd p k x t => ?_⟩
  --> p : ℕ;  d : Fin 3;  x : Fin 3 → ℝ;  t : ℝ
  --> ⊢ HasDerivAt (fun t => f (R.pos (node c p + update x d t))) (R.df f d (node c p + update x d t)) t
  · simp only [u]
    --> ⊢ HasDerivAt (fun t => f (R.pos (update (node c p + x) d (node c p d + t)))) (R.df f d (update (node c p + x) d (node c p d + t))) t
    have a := (PiLp.continuousLinearEquiv 2 ℝ fun _ : Fin 3 => ℝ).symm.hasFDerivAt.comp_hasDerivAt _ (R.ps_p (node c p + x) d (node c p d + t))
    --> a : HasDerivAt (⇑(PiLp.continuousLinearEquiv 2 ℝ fun x => ℝ).symm ∘ fun t => R.ps (update (node c p + x) d t)) (↑(PiLp.continuousLinearEquiv 2 ℝ fun x => ℝ).symm (R.tv (update (node c p + x) d (node c p d + t)) d)) (node c p d + t)
    refine (((smd h _).hasFDerivAt.comp_hasDerivAt _ a).comp_const_add _ t).congr_deriv ?_
    --> ⊢ (fderiv ℝ f ((⇑(PiLp.continuousLinearEquiv 2 ℝ fun x => ℝ).symm ∘ fun t => R.ps (update (node c p + x) d t)) (node c p d + t))) (↑(PiLp.continuousLinearEquiv 2 ℝ fun x => ℝ).symm (R.tv … d)) = R.df f d …
    simp only [Function.comp_apply]
    --> ⊢ (fderiv ℝ f (… (R.ps …))) (↑(PiLp.continuousLinearEquiv 2 ℝ fun x => ℝ).symm (R.tv … d)) = R.df f d (update (node c p + x) d (node c p d + t))
    generalize update (node c p + x) d (node c p d + t) = v
    --> v : Fin 3 → ℝ  ⊢ (fderiv ℝ f (… (R.ps v))) (… (R.tv v d)) = R.df f d v
    change fderiv ℝ f (R.pos v) (WithLp.toLp 2 (R.tv v d)) = _
    --> ⊢ (fderiv ℝ f (R.pos v)) (WithLp.toLp 2 (R.tv v d)) = R.df f d v
    rw [show WithLp.toLp 2 (R.tv v d) = ∑ k, R.tv v d k • ek k by ext i; /-> i : Fin 3  ⊢ (WithLp.toLp 2 (R.tv v d)).ofLp i = (∑ k, R.tv v d k • ek k).ofLp i -/ fin_cases i <;> simp [Fin.sum_univ_three, ek]]
    --> ⊢ (fderiv ℝ f (R.pos v)) (∑ k, R.tv v d k • ek k) = R.df f d v
    simp [df, d3, Dv]
  --> d : Fin 3;  hd : d ≠ 2;  p : ℕ;  k : 0 < ix c (↑d) (p + off c ↑d);  x : Fin 3 → ℝ;  t : ℝ
  --> ⊢ f (R.pos (node c p + update x d t)) = f (R.pos (node c (p + off c ↑d) + update x d (t - 1))) ∧ R.df f d (node c p + update x d t) = R.df f d (node c (p + off c ↑d) + update x d (t - 1))
  · have : node c p + update x d t = node c (p + off c d) + update x d (t - 1) := by
      have n := (f_n R.H c R.hc).2.1
      --> n : 0 < n2 c
      obtain rfl | rfl : d = 0 ∨ d = 1 := by omega
      --> ⊢ node c p + update x 0 t = node c (p + off c ↑0) + update x 0 (t - 1)
      · ext i; /-> i : Fin 3  ⊢ (node c p + update x 0 t) i = (node c (p + off c ↑0) + update x 0 (t - 1)) i -/ fin_cases i <;> simp [node, off, n, -Matrix.cons_add]
      --> ⊢ node c p + update x 1 t = node c (p + off c ↑1) + update x 1 (t - 1)
      · have k : 0 < (p + 1) % n2 c := k
        have a := Nat.succ_div_of_mod_ne_zero k.ne'
        --> a : (p + 1) / n2 c = p / n2 c
        have b : (p + 1) % n2 c = p % n2 c + 1 := by have := Nat.div_add_mod (p + 1) (n2 c); rw [a] at this; have := Nat.div_add_mod p (n2 c); /-> this✝ : n2 c * (p / n2 c) + (p + 1) % n2 c = p + 1;  this : n2 c * (p / n2 c) + p % n2 c = p -/ omega
        ext i; /-> i : Fin 3  ⊢ (node c p + update x 1 t) i = (node c (p + off c ↑1) + update x 1 (t - 1)) i -/ fin_cases i <;> simp [node, off, a, b, -Matrix.cons_add]
    simp only [this, and_self]
lemma lat (e : j / 8 = c) (hj : j < 9) (h : Sm f) (cB : ∀ p, Continuous (B p)) (hB : ∀ p, CD (B1 p) (B2 p)) (pB : ∀ p, B1 p π = B1 p (-π)) :
    IG volume (fun y => kfn y * g3 f y + R.KS y (fun p => V0 j p + FL c B B1 B2 p (R.al y)) * f y ^ 2) (-((∑ k ∈ range (nr c), (∫ y, R.KS y (rr j k) * f y) ^ 2) / (2 * π))) := by
  have L := latt R.H hj (show Fam (j / 8) (fun p x => f (R.pos (node c p + x))) (fun p d x => R.df f d (node c p + x)) by rw [e]; exact R.fam h) cB hB pB
  --> L : 0 ≤ ∑ p ∈ range (nn (j / 8)), ∫ (x : V3), N0 (j / 8) 0 p * R.df f 0 (node c p + x) ^ 2 + N0 (j / 8) 1 p * R.df f 1 (node c p + x) ^ 2 + C3 (j / 8) p * R.df f 2 (node c p + x) ^ 2 + (V0 j p + FL (j / 8) B B1 B2 p (x 2)) * f (R.pos (node c p + x)) ^ 2 ∂PM + ∑ k ∈ range (nr (j / 8)), (∑ p ∈ range (nn (j / 8)), rr j k p * ∫ (x : V3), f (R.pos (node c p + x)) ∂PM) ^ 2
  rw [e] at L
  --> L : 0 ≤ ∑ p ∈ range (nn c), ∫ (x : V3), N0 c 0 p * R.df f 0 (node c p + x) ^ 2 + N0 c 1 p * R.df f 1 (node c p + x) ^ 2 + C3 c p * R.df f 2 (node c p + x) ^ 2 + (V0 j p + FL c B B1 B2 p (x 2)) * f (R.pos (node c p + x)) ^ 2 ∂PM + ∑ k ∈ range (nr c), (∑ p ∈ range (nn c), …) ^ 2
  have c0 := h.continuous; have c1 := R.df_c h; have c2 (p) := (hB p).c; have c3 (p) := (hB p).c'
  --> c0 : Continuous f;  c1 : ∀ (d : Fin 3), Continuous (R.df f d);  c2 : ∀ (p : ℕ), Continuous (B1 p)
  --> c3 : ∀ (p : ℕ), Continuous (B2 p)
  have I (k) : ∫ y, R.KS y (rr j k) * f y = 2 * π * ∑ p ∈ range (nn c), rr j k p * ∫ x, f (R.pos (node c p + x)) ∂PM := by
    refine ((HI.sum' _ fun p m => R.kap_hi (mem_range.1 m) (F := fun x => rr j k p * f (R.pos x)) (by fun_prop)).cg fun y => ?_).e.trans (by simp only [integral_const_mul, mul_sum])
    --> y : Space  ⊢ ∑ i ∈ range (nn c), R.kap i y * (rr j k i * f (R.pos (R.inv y))) = R.KS y (rr j k) * f y
    obtain ⟨P, rfl, γ, A⟩ | ⟨a, -⟩ := at_ex R y
    --> P : Pt;  R : Gr P.c;  e : j / 8 = P.c
    --> L : 0 ≤ ∑ p ∈ range (nn P.c), ∫ (x : V3), N0 P.c 0 p * R.df f 0 (node P.c p + x) ^ 2 + N0 P.c 1 p * R.df f 1 (node P.c p + x) ^ 2 + C3 P.c p * R.df f 2 (node P.c p + x) ^ 2 + (V0 j p + FL P.c B B1 B2 p (x 2)) * f (R.pos (node P.c p + x)) ^ 2 ∂PM + ∑ k ∈ range (nr P.c), (∑ p ∈ range (nn P.c), rr j k p * ∫ (x : V3), f (R.pos (node P.c p + x)) ∂PM) ^ 2
    --> γ : ℝ;  A : At P (⋯ ▸ R) y γ
    --> ⊢ ∑ i ∈ range (nn P.c), R.kap i y * (rr j k i * f (R.pos (R.inv y))) = R.KS y (rr j k) * f y
    · simp only [show R.pos (R.inv y) = y from A.ep, KS, sum_mul, mul_assoc]
    --> a : ∀ (p : ℕ), R.kap p y = 0
    · simp [KS, a]
  refine (HI.sum' _ fun p m => R.kap_hi (mem_range.1 m) (F := fun x => N0 c 0 p * R.df f 0 x ^ 2 + N0 c 1 p * R.df f 1 x ^ 2 + C3 c p * R.df f 2 x ^ 2 + (V0 j p + FL c B B1 B2 p (x 2)) * f (R.pos x) ^ 2) (by unfold FL; fun_prop)).ge.mo ?_ fun y => ?_
  --> ⊢ -… ≤ ∑ i ∈ range (nn c), 2 * π * ∫ (x : V3), N0 c 0 i * R.df f 0 (node c i + x) ^ 2 + N0 c 1 i * R.df f 1 (node c i + x) ^ 2 + C3 c i * R.df f 2 (node c i + x) ^ 2 + (V0 j i + FL c B B1 B2 i ((node c i + x) 2)) * f (R.pos (node c i + x)) ^ 2 ∂PM
  · simp only [I, mul_pow (2 * π), ← mul_sum, show ∀ p (x : V3), (node c p + x) 2 = x 2 from fun _ _ => zero_add _]
    --> ⊢ -(((2 * π) ^ 2 * ∑ i ∈ range (nr c), (∑ p ∈ range (nn c), rr j i p * ∫ (x : V3), f (R.pos (node c p + x)) ∂PM) ^ 2) / (2 * π)) ≤ 2 * π * ∑ i ∈ range (nn c), ∫ (x : V3), … + (V0 j i + FL c B B1 B2 i (x 2)) * f (R.pos (node c i + x)) ^ 2 ∂PM
    rw [sq (2 * π), mul_assoc (2 * π), mul_div_cancel_left₀ _ (by positivity)]
    --> ⊢ -(2 * π * …) ≤ …
    linarith [mul_nonneg Real.two_pi_pos.le L]
  --> y : Space
  --> ⊢ ∑ i ∈ range (nn c), R.kap i y * (N0 c 0 i * R.df f 0 (R.inv y) ^ 2 + N0 c 1 i * R.df f 1 (R.inv y) ^ 2 + C3 c i * R.df f 2 (R.inv y) ^ 2 + (V0 j i + FL c B B1 B2 i (R.inv y 2)) * f (R.pos (R.inv y)) ^ 2) ≤ …
  have K := mul_nonneg (kf_nn R.H y) (g3_nn f y)
  --> K : 0 ≤ kfn y * g3 f y
  clear L I e
  obtain ⟨P, rfl, γ, A⟩ | ⟨a, -⟩ := at_ex R y; swap; /-> a : ∀ (p : ℕ), R.kap p y = 0 -/ simpa [KS, a] using K
  --> P : Pt;  R : Gr P.c;  γ : ℝ;  A : At P (⋯ ▸ R) y γ
  --> ⊢ ∑ i ∈ range (nn P.c), R.kap i y * (N0 P.c 0 i * R.df f 0 (R.inv y) ^ 2 + N0 P.c 1 i * R.df f 1 (R.inv y) ^ 2 + C3 P.c i * R.df f 2 (R.inv y) ^ 2 + (V0 j i + FL P.c B B1 B2 i (R.inv y 2)) * f (R.pos (R.inv y)) ^ 2) ≤ kfn y * g3 f y + (R.KS y fun p => V0 j p + FL P.c B B1 B2 p (R.al y)) * f y ^ 2
  change At P R y γ at A
  obtain ⟨p0, p1, p2, p3, p4⟩ := A.ps; have v := A.vol
  --> p0 : 0 < P.rho;  p1 : 0 < P.rh;  p2 : 0 < P.mu;  p3 : 0 < P.nu;  p4 : 0 < P.JJ;  v : 0 < P.vol
  rw [← KS, A.ks, A.ks, A.ep]
  --> ⊢ γ * ((P.bil fun i => … + … * f y ^ 2) / P.vol) ≤ kfn y * g3 f y + γ * ((P.bil …) / P.vol) * f y ^ 2
  have a := (le_div_iff₀ p2).2 A.ok.k0; have b := (le_div_iff₀ p3).2 A.ok.k1
  --> a : (P.bil fun p => N0 P.c 0 p) ≤ P.kf * P.rh * P.nu / P.mu
  --> b : (P.bil fun p => N0 P.c 1 p) ≤ P.kf * P.rh * P.mu / P.nu
  have d := (le_div_iff₀ (mul_pos p0 p0)).2 (A.ok.k2 (mul_nonneg v.le (A.kf ▸ kf_nn R.H y)))
  --> d : (P.bil fun p => C3 P.c p) ≤ P.vol * P.kf / (P.rho * P.rho)
  have : (P.bil (N0 P.c 0) * R.df f 0 (R.inv y) ^ 2 + P.bil (N0 P.c 1) * R.df f 1 (R.inv y) ^ 2 + P.bil (C3 P.c) * R.df f 2 (R.inv y) ^ 2) / P.vol ≤ kfn y * g3 f y := by
    grw [a, b, d]; rw [A.gr, A.kf, Pt.vol, Pt.v]; apply le_of_eq; /-> ⊢ (kfn y * P.rh * P.nu / P.mu * R.df f 0 (R.inv y) ^ 2 + kfn y * P.rh * P.mu / P.nu * R.df f 1 (R.inv y) ^ 2 + P.rh * (P.mu * P.nu) * P.JJ * kfn y / (P.rho * P.rho) * R.df f 2 (R.inv y) ^ 2) / (P.rh * (P.mu * P.nu) * P.JJ) = kfn y * (((R.df f 0 (R.inv y) / P.mu) ^ 2 + (R.df f 1 (R.inv y) / P.nu) ^ 2) / P.JJ + (R.df f 2 (R.inv y) / P.rho) ^ 2) -/ field_simp
  have := (mul_le_mul_of_nonneg_left this A.g0.le).trans (mul_le_of_le_one_left K A.g1)
  --> this : γ * (… / P.vol) ≤ kfn y * g3 f y
  refine le_of_eq_of_le ?_ (add_le_add this le_rfl)
  --> ⊢ … = γ * ((P.bil (N0 P.c 0) * R.df f 0 (R.inv y) ^ 2 + P.bil (N0 P.c 1) * R.df f 1 (R.inv y) ^ 2 + P.bil (C3 P.c) * R.df f 2 (R.inv y) ^ 2) / P.vol) + …
  simp only [bil_eq, sum_range_succ, sum_range_zero, al]; ring
lemma lam_nn {p} (h : p < nn c) (y) : 0 ≤ R.lam p y := by
  have M (p h) := mul_nonneg (R.kap_nn p y) (f_node R.H c R.hc p h).1.le
  --> M : ∀ p < nn c, 0 ≤ R.kap p y * Mm c p
  unfold lam; split_ifs; simp; simp; /-> h✝ : ¬R.KS y (Mm c) = 0  ⊢ 0 ≤ R.kap p y * Mm c p / R.KS y (Mm c) -/ exact div_nonneg (M p h) (sum_nonneg fun p m => M p (mem_range.1 m))
lemma ex_k (y a) : R.Ex y (fun _ => a) = a := by
  obtain ⟨P, rfl, γ, A⟩ | ⟨-, a, -⟩ := at_ex R y; swap; /-> a : ∀ (F : ℕ → ℝ), R.Ex y F = F (nn c - 1)  ⊢ (R.Ex y fun x => a✝) = a✝ -/ exact a _
  --> P : Pt;  R : Gr P.c;  γ : ℝ;  A : At P (⋯ ▸ R) y γ
  rw [show R.Ex y _ = _ from A.ex _, div_eq_iff A.M.ne']; simp only [Pt.bil, blc, bla]; /-> ⊢ Mm P.c (P.nd 0) * a + (Mm P.c (P.nd 2) * a - Mm P.c (P.nd 0) * a + (Mm P.c (P.nd 3) * a - Mm P.c (P.nd 2) * a - Mm P.c (P.nd 1) * a + Mm P.c (P.nd 0) * a) * P.u) * P.t + (Mm P.c (P.nd 1) * a - Mm P.c (P.nd 0) * a) * P.u = a * (Mm P.c (P.nd 0) + (Mm P.c (P.nd 2) - Mm P.c (P.nd 0) + (Mm P.c (P.nd 3) - Mm P.c (P.nd 2) - Mm P.c (P.nd 1) + Mm P.c (P.nd 0)) * P.u) * P.t + (Mm P.c (P.nd 1) - Mm P.c (P.nd 0)) * P.u) -/ ring
lemma ex_m (h : ∀ p < nn c, F p ≤ G p) : R.Ex y F ≤ R.Ex y G := sum_le_sum fun p m => mul_le_mul_of_nonneg_left (h p (mem_range.1 m)) (R.lam_nn (mem_range.1 m) y)
lemma ex_add : R.Ex y (fun p => F p + G p) = R.Ex y F + R.Ex y G := by simp only [Ex, mul_add, sum_add_distrib]
lemma ex_sub : R.Ex y (fun p => F p - G p) = R.Ex y F - R.Ex y G := by simp only [Ex, mul_sub, sum_sub_distrib]
lemma ex_l (a) : R.Ex y (fun p => a * F p) = a * R.Ex y F := by simp only [Ex, mul_sum, mul_left_comm]
lemma ex_r (a) : R.Ex y (fun p => F p * a) = R.Ex y F * a := by simp only [Ex, sum_mul, mul_assoc]
lemma ex_s {ι : Type} (s : Finset ι) (F : ι → ℕ → ℝ) : R.Ex y (fun p => ∑ i ∈ s, F i p) = ∑ i ∈ s, R.Ex y (F i) := by simp only [Ex, mul_sum]; /-> ⊢ ∑ x ∈ range (nn c), ∑ i ∈ s, R.lam x y * F i x = ∑ i ∈ s, ∑ p ∈ range (nn c), R.lam p y * F i p -/ exact sum_comm
lemma ks_ex (h : ∀ p < nn c, ∀ κ, 0 ≤ κ → lo c p ≤ κ → κ * ih c p ≤ 1 → κ * F p ≤ G p) : R.KS y (fun p => Mm c p * F p) * wf c y ≤ R.Ex y G := by
  obtain ⟨P, rfl, γ, A⟩ | ⟨a, b, -⟩ := at_ex R y
  --> P : Pt;  R : Gr P.c
  --> h : ∀ p < nn P.c, ∀ (κ : ℝ), 0 ≤ κ → lo P.c p ≤ κ → κ * ih P.c p ≤ 1 → κ * F p ≤ G p;  γ : ℝ
  --> A : At P (⋯ ▸ R) y γ  ⊢ (R.KS y fun p => Mm P.c p * F p) * wf P.c y ≤ R.Ex y G
  · change At P R y γ at A
    have v := A.vol; have m := A.M; have g := A.g0; have w := wf_p P.c y
    --> v : 0 < P.vol;  m : 0 < P.bil (Mm P.c);  g : 0 < γ;  w : 0 < wf P.c y
    rw [A.ks, A.ex, le_div_iff₀ m]
    --> ⊢ γ * ((P.bil fun p => Mm P.c p * F p) / P.vol) * wf P.c y * P.bil (Mm P.c) ≤ P.bil fun p => Mm P.c p * G p
    refine le_of_eq_of_le ?_ (A.bm (F := fun p => Mm P.c p * (γ * (wf P.c y * P.bil (Mm P.c) / P.vol) * F p)) fun e he => ?_)
    --> ⊢ … = P.bil fun p => Mm P.c p * (γ * (wf P.c y * P.bil (Mm P.c) / P.vol) * F p)
    · generalize P.bil (Mm P.c) = m; simp only [bil_eq, sum_range_succ, sum_range_zero]; /-> m : ℝ  ⊢ (long) -/ ring
    --> e : ℕ;  he : e < 4
    --> ⊢ Mm P.c (P.nd e) * (γ * (wf P.c y * P.bil (Mm P.c) / P.vol) * F (P.nd e)) ≤ Mm P.c (P.nd e) * G (P.nd e)
    obtain ⟨a, b, d, -⟩ := f_cor R.H _ R.hc _ A.hI _ A.hJ e he
    --> a : lo P.c (cn P.c P.I P.J e) ≤ cl P.c P.I P.J;  b : ih P.c (cn P.c P.I P.J e) ≤ ci P.c P.I P.J
    --> d : P.I < n1 P.c ∨ cl P.c P.I P.J = 0
    have l := cn_lt R P.I P.J e
    --> l : cn P.c P.I P.J e < nn P.c
    refine mul_le_mul_of_nonneg_left (h _ l _ (by positivity) (a.trans ?_) ((mul_le_mul_of_nonneg_left b (by positivity)).trans ?_)) (f_node R.H _ R.hc _ l).1.le
    --> ⊢ cl P.c P.I P.J ≤ γ * (wf P.c y * P.bil (Mm P.c) / P.vol)
    · rcases d with d | d
      --> d : P.I < n1 P.c
      · rw [A.g2 d, one_mul, le_div_iff₀' v, ← A.w]; /-> ⊢ P.vol * cl P.c P.I P.J ≤ P.w * P.bil (Mm P.c) -/ exact A.ok.m1
      --> d : cl P.c P.I P.J = 0
      · rw [d]; /-> ⊢ 0 ≤ γ * (wf P.c y * P.bil (Mm P.c) / P.vol) -/ positivity
    --> ⊢ γ * (wf P.c y * P.bil (Mm P.c) / P.vol) * ci P.c P.I P.J ≤ 1
    · have := (div_le_one v).2 (A.ok.m2 v.le); rw [A.w] at this
      --> this : (wf P.c y * P.bil fun p => Mm P.c p) * ci P.c P.I P.J / P.vol ≤ 1
      linear_combination γ * this + A.g1
  --> a : ∀ (p : ℕ), R.kap p y = 0;  b : ∀ (F : ℕ → ℝ), R.Ex y F = F (nn c - 1)
  · obtain ⟨u, -, d, -⟩ := f_cor R.H _ R.hc _ (Nat.lt_succ_self _) _ (Nat.lt_succ_self _) 0 (by omega)
    --> u : lo c (cn c (n1 c) (n2 c) 0) ≤ cl c (n1 c) (n2 c);  d : n1 c < n1 c ∨ cl c (n1 c) (n2 c) = 0
    have := h _ (cn_lt R _ _ _) 0 le_rfl (u.trans_eq (d.resolve_left (by omega))) (by simp)
    --> this : 0 * F (cn c (n1 c) (n2 c) 0) ≤ G (cn c (n1 c) (n2 c) 0)
    simpa [KS, a, b, cn_last R] using this
lemma rk_b (hj : j < 9) (e : j / 8 = c) (y) : ∑ k ∈ range (nr c), R.Rk j k y ^ 2 ≤ R.KS y (Nn j) := by
  obtain ⟨P, rfl, γ, A⟩ | ⟨a, -⟩ := at_ex R y; swap; simp [Rk, KS, a]
  --> P : Pt;  R : Gr P.c;  e : j / 8 = P.c;  γ : ℝ;  A : At P (⋯ ▸ R) y γ
  --> ⊢ ∑ k ∈ range (nr P.c), R.Rk j k y ^ 2 ≤ R.KS y (Nn j)
  change At P R y γ at A
  have v := A.vol; have g := A.g0
  --> v : 0 < P.vol;  g : 0 < γ
  have n := A.bn fun p h => (f_bar R.H j hj p (e ▸ h)).1
  --> n : 0 ≤ P.bil (Nn j)
  have := A.ok.pl (j % 8) (by omega)
  --> this : (0 ≤ P.vol * P.bil fun p => Nn (8 * P.c + j % 8) p) → (P.w * ∑ r ∈ range (nr P.c), (P.bil fun p => rr (8 * P.c + j % 8) r p) * P.bil fun p => rr (8 * P.c + j % 8) r p) ≤ P.vol * P.bil fun p => Nn (8 * P.c + j % 8) p
  rw [show 8 * P.c + j % 8 = j by omega, A.w] at this
  --> this : (0 ≤ P.vol * P.bil fun p => Nn j p) → (wf P.c y * ∑ r ∈ range (nr P.c), (P.bil fun p => rr j r p) * P.bil fun p => rr j r p) ≤ P.vol * P.bil fun p => Nn j p
  have := mul_le_mul_of_nonneg_left (this (mul_nonneg v.le n)) (sq_nonneg (γ / P.vol))
  --> this : (γ / P.vol) ^ 2 * … ≤ (γ / P.vol) ^ 2 * (P.vol * P.bil fun p => Nn j p)
  simp only [Rk, A.ks, mul_sum] at this ⊢
  --> this : ∑ i ∈ range (nr P.c), (γ / P.vol) ^ 2 * (wf P.c y * ((P.bil fun p => rr j i p) * P.bil fun p => rr j i p)) ≤ …
  --> ⊢ ∑ x ∈ range (nr P.c), (γ * (P.bil (rr j x) / P.vol) * gf P.c y) ^ 2 ≤ γ * (P.bil (Nn j) / P.vol)
  refine le_trans (le_of_eq_of_le (sum_congr rfl fun k _ => by rw [wf]; ring) this) (le_of_eq_of_le (by field_simp) (mul_le_of_le_one_left (by positivity) A.g1))
lemma ex_F {a} (h : a < 4 + c) (k : y 1 ≠ 0) : R.Ex y (Fp (8 * c + a)) ≤ FF (8 * c + a) y := by
  obtain ⟨P, rfl, γ, A⟩ | ⟨-, e, r⟩ := at_ex R y; /-> P : Pt;  R : Gr P.c;  h : a < 4 + P.c;  γ : ℝ;  A : At P (⋯ ▸ R) y γ  ⊢ R.Ex y (Fp (8 * P.c + a)) ≤ FF (8 * P.c + a) y -/ exact A.ef h
  --> e : ∀ (F : ℕ → ℝ), R.Ex y F = F (nn c - 1);  r : y.ofLp 1 ≠ 0 → RR c ≤ ‖y‖
  obtain ⟨u, v, w⟩ := f_out R.H c R.hc a h
  --> u : 0 ≤ F2 (8 * c + a);  v : 0 ≤ F2 (8 * c + a) * RR c + F3 (8 * c + a)
  --> w : Fp (8 * c + a) (nn c - 1) + ∑ k ∈ range 20, 2 / RR c * |Fc (8 * c + a) k| ≤ RR c * (F2 (8 * c + a) * RR c + F3 (8 * c + a))
  have r := r k; have R0 := (f_n R.H c R.hc).2.2.1
  --> r : RR c ≤ ‖y‖;  R0 : 100000 ≤ RR c
  generalize 8 * c + a = b at *
  --> b : ℕ;  u : 0 ≤ F2 b;  v : 0 ≤ F2 b * RR c + F3 b
  --> w : Fp b (nn c - 1) + ∑ k ∈ range 20, 2 / RR c * |Fc b k| ≤ RR c * (F2 b * RR c + F3 b)
  --> ⊢ R.Ex y (Fp b) ≤ FF b y
  have s : RR c ≤ √(‖y‖ ^ 2 + 1) := r.trans (Real.le_sqrt_of_sq_le (by simp))
  have t : RR c * (F2 b * RR c + F3 b) ≤ √(‖y‖ ^ 2 + 1) * (F2 b * √(‖y‖ ^ 2 + 1) + F3 b) := by gcongr
  have : 0 ≤ ∑ f ∈ range 20, (uf 2 f y * Fc b f + 2 / RR c * |Fc b f|) := sum_nonneg fun f m => by
    --> f : ℕ;  m : f ∈ range 20  ⊢ 0 ≤ uf 2 f y * Fc b f + 2 / RR c * |Fc b f|
    obtain ⟨p, -, q⟩ := uf_b R.H (f := 2) (by omega) (mem_range.1 m) y
    --> p : 0 < uf 2 f y;  q : 100000 ≤ ‖y‖ → uf 2 f y ≤ 2 / ‖y‖
    have q : uf 2 f y ≤ 2 / RR c := (q (R0.trans r)).trans (by gcongr)
    linear_combination |Fc b f| * q + uf 2 f y * neg_abs_le (Fc b f)
  rw [sum_add_distrib] at this; rw [e, FF]
  --> this : 0 ≤ ∑ x ∈ range 20, uf 2 x y * Fc b x + ∑ x ∈ range 20, 2 / RR c * |Fc b x|
  --> ⊢ Fp b (nn c - 1) ≤ ∑ f ∈ range 20, uf 2 f y * Fc b f + (‖y‖ ^ 2 + 1) * F2 b + √(‖y‖ ^ 2 + 1) * F3 b
  linear_combination this + t + w + F2 b * Real.sq_sqrt (show 0 ≤ ‖y‖ ^ 2 + 1 by positivity)
include R
lemma uk_p {k} (h : k ∈ range (nw c)) (y) : 0 < uk k y := by
  have := R.hc; rw [mem_range, nw] at h
  --> h : k < c * 19;  this : c < 2
  have := (f_cs R.H 1 (by omega) k (by omega)).1; unfold uk q2; /-> this : 0 < cs 1 k  ⊢ 0 < ‖y - ax (ca 1 k)‖ ^ 2 + cs 1 k ^ 2 -/ positivity
lemma gf_s : Sm (gf c) := ((ContDiff.sum fun k m => (((q2_sm _).add contDiff_const).log fun y => (R.uk_p m y).ne').mul contDiff_const).add contDiff_const).exp
lemma gf_d (i y) : Dv (ek i) (gf c) y = gf c y * Lg c i y := by
  have := ((HasFDerivAt.fun_sum (u := range (nw c)) fun k m => (((smd (q2_sm (ax (ca 1 k))) y).hasFDerivAt.add_const (cs 1 k ^ 2)).log (R.uk_p m y).ne').mul_const (wp k)).add_const (w0 c)).exp.fderiv
  --> this : fderiv ℝ (fun x => rexp (∑ i ∈ range (nw c), Real.log (q2 (ax (ca 1 i)) x + cs 1 i ^ 2) * wp i + w0 c)) y = rexp (∑ i ∈ range (nw c), Real.log (q2 (ax (ca 1 i)) y + cs 1 i ^ 2) * wp i + w0 c) • ∑ i ∈ range (nw c), wp i • (q2 (ax (ca 1 i)) y + cs 1 i ^ 2)⁻¹ • fderiv ℝ (q2 (ax (ca 1 i))) y
  rw [Dv, show fderiv ℝ (gf c) y = _ from this]
  --> ⊢ (rexp (∑ i ∈ range (nw c), Real.log (q2 (ax (ca 1 i)) y + cs 1 i ^ 2) * wp i + w0 c) • ∑ i ∈ range (nw c), wp i • (q2 (ax (ca 1 i)) y + cs 1 i ^ 2)⁻¹ • fderiv ℝ (q2 (ax (ca 1 i))) y) (ek i) = gf c y * Lg c i y
  simp only [ContinuousLinearMap.smul_apply, ContinuousLinearMap.sum_apply, smul_eq_mul]
  --> ⊢ … * ∑ x ∈ range (nw c), wp x * ((q2 (ax (ca 1 x)) y + cs 1 x ^ 2)⁻¹ * (fderiv ℝ (q2 (ax (ca 1 x))) y) (ek i)) = gf c y * Lg c i y
  congr 1; refine sum_congr rfl fun k _ => ?_; rw [← Dv, q2_d, uk]; /-> k : ℕ;  x✝ : k ∈ range (nw c)  ⊢ wp k * ((q2 (ax (ca 1 k)) y + cs 1 k ^ 2)⁻¹ * (2 * (y.ofLp i - (ax (ca 1 k)).ofLp i))) = 2 * (y.ofLp i - (ax (ca 1 k)).ofLp i) / (q2 (ax (ca 1 k)) y + cs 1 k ^ 2) * wp k -/ ring
lemma Lg_c (i) : Continuous (Lg c i) := continuous_finset_sum _ fun k m => (Continuous.div (by fun_prop) ((q2_sm _).continuous.add_const _) fun y => (R.uk_p m y).ne').mul_const _
lemma far (h : RR c ≤ ‖y‖) : (8 * Vr y + Tf c y) * wf c y ≤ lv c y := by
  have R0 := (f_n R.H c R.hc).2.2.1; have r := R0.trans h; have r0 : 0 < ‖y‖ := by linarith
  --> R0 : 100000 ≤ RR c;  r : 100000 ≤ ‖y‖
  obtain ⟨s0, s1, s2, s3⟩ := f_far R.H c R.hc
  --> s0 : sw c ≤ 0;  s1 : 100 * rexp (2 * w0 c + sw c * Real.log (RR c)) ≤ lc c
  --> s2 : ∑ k ∈ range (nw c), |wp k| ≤ 50;  s3 : ∀ k < nw c, 1000 * (|ca 1 k| + cs 1 k) ≤ RR c
  have a (k) (hk : k < 20) : h3f k y ≤ 2.5 * (2 / ‖y‖) := by
    obtain ⟨p, q, s⟩ := uf_b R.H (f := 0) (by omega) hk y
    --> p : 0 < uf 0 k y;  q : cs 0 k ^ 2 * uf 0 k y ^ 2 ≤ 1;  s : 100000 ≤ ‖y‖ → uf 0 k y ≤ 2 / ‖y‖
    obtain ⟨a, b, -⟩ := f_cs R.H 0 (by omega) k hk
    --> a : 0 < cs 0 k;  b : 0 < 0 ∨ cs 0 k ≤ 1
    have t : cs 0 k * uf 0 k y ≤ 1 := le_of_sq_le_sq (by linarith) zero_le_one
    unfold h3f; /-> ⊢ uf 0 k y + cs 0 k ^ 2 * uf 0 k y ^ 3 / 2 + cs 0 k ^ 2 * uf 0 k y ^ 2 ≤ 2.5 * (2 / ‖y‖) -/ linear_combination 2.5 * s r + uf 0 k y / 2 * q + cs 0 k * uf 0 k y * t + uf 0 k y * b.resolve_left (by omega)
  have a : Vr y ≤ 4 / 3 * (2 / ‖y‖) := by
    unfold Vr; /-> ⊢ 4 / 9 * (1 / ‖y - ax 2.266‖) + 3 / 9 * (1 / ‖y - ax (-2.683)‖) + (h3f 0 y + h3f 1 y) / 9 ≤ 4 / 3 * (2 / ‖y‖) -/ linarith [a 0 (by omega), a 1 (by omega), (far_d (a := 2.266) (by norm_num [abs_le]) r).2, (far_d (a := -2.683) (by norm_num [abs_le]) r).2]
  have S {f : ℕ → ℝ} {b : ℝ} (b0 : 0 ≤ b) (h : ∀ k ∈ range (nw c), |f k| ≤ b) : |∑ k ∈ range (nw c), f k * wp k| ≤ b * 50 := by
    grw [abs_sum_le_sum_abs, ← s2, mul_sum]; /-> ⊢ ∑ i ∈ range (nw c), |f i * wp i| ≤ ∑ i ∈ range (nw c), b * |wp i| -/ exact sum_le_sum fun k m => by grw [abs_mul, h k m]
  have b (i) : Lg c i y ^ 2 ≤ 2 / ‖y‖ := by
    have : |Lg c i y| ≤ 2 * (2 / ‖y‖) * 50 := S (by positivity) fun k m => by
      --> k : ℕ;  m : k ∈ range (nw c)  ⊢ |2 * (y.ofLp i - (ax (ca 1 k)).ofLp i) / uk k y| ≤ 2 * (2 / ‖y‖)
      have u := R.uk_p m y
      --> u : 0 < uk k y
      obtain ⟨p, q⟩ := far_d (f_cs R.H 1 (by omega) k (by have := R.hc; rw [mem_range, nw] at m; omega)).2.2 r
      --> p : 0 < ‖y - ax (ca 1 k)‖;  q : 1 / ‖y - ax (ca 1 k)‖ ≤ 2 / ‖y‖
      have : |y i - ax (ca 1 k) i| ≤ ‖y - ax (ca 1 k)‖ := PiLp.norm_apply_le (y - ax (ca 1 k)) i
      grw [abs_div, abs_of_pos u, abs_mul, abs_two, this, ← q, mul_one_div, div_le_div_iff₀ u p, uk, q2]; /-> ⊢ 2 * ‖y - ax (ca 1 k)‖ * ‖y - ax (ca 1 k)‖ ≤ 2 * (‖y - ax (ca 1 k)‖ ^ 2 + cs 1 k ^ 2) -/ linarith [sq_nonneg (cs 1 k)]
    grw [← sq_abs, this]; field_simp; /-> ⊢ 2 ^ 3 * 50 ^ 2 ≤ ‖y‖ -/ linarith
  have b : Tf c y ≤ 1.5 * (2 / ‖y‖) := by rw [Tf, Fin.sum_univ_three]; /-> ⊢ (Lg c 0 y ^ 2 + Lg c 1 y ^ 2 + Lg c 2 y ^ 2) / 2 ≤ 1.5 * (2 / ‖y‖) -/ linarith [b 0, b 1, b 2]
  have d := S (f := fun k => Real.log (uk k y) - 2 * Real.log ‖y‖) (b := 0.01) (by norm_num) fun k m => by
    --> k : ℕ;  m : k ∈ range (nw c)  ⊢ |Real.log (uk k y) - 2 * Real.log ‖y‖| ≤ 1e-2
    have u := R.uk_p m y; have s := s3 k (mem_range.1 m)
    --> u : 0 < uk k y;  s : 1000 * (|ca 1 k| + cs 1 k) ≤ RR c
    have p := (f_cs R.H 1 (by omega) k (by have := R.hc; rw [mem_range, nw] at m; omega)).1
    --> p : 0 < cs 1 k
    have l := norm_sub_norm_le y (ax (ca 1 k)); have t := norm_sub_le y (ax (ca 1 k)); rw [ax_n] at l t; have := abs_nonneg (ca 1 k)
    --> l : ‖y‖ - |ca 1 k| ≤ ‖y - ax (ca 1 k)‖;  t : ‖y - ax (ca 1 k)‖ ≤ ‖y‖ + |ca 1 k|;  this : 0 ≤ |ca 1 k|
    have l : (0.999 * ‖y‖) ^ 2 + 0 ≤ uk k y := by unfold uk q2; gcongr; linarith; /-> ⊢ 0 ≤ cs 1 k ^ 2 -/ positivity
    have t : uk k y ≤ (1.001 * ‖y‖) ^ 2 + (0.001 * ‖y‖) ^ 2 := by unfold uk q2; /-> ⊢ ‖y - ax (ca 1 k)‖ ^ 2 + cs 1 k ^ 2 ≤ (1.001 * ‖y‖) ^ 2 + (1e-3 * ‖y‖) ^ 2 -/ gcongr <;> linarith
    have z {a b : ℝ} (p : 0 < a) (q : 0 < b) (h : a ≤ 1.01 * b) : Real.log a - Real.log b ≤ 0.01 := by
      rw [← Real.log_div p.ne' q.ne']; /-> ⊢ Real.log (a / b) ≤ 1e-2 -/ linarith [Real.log_le_sub_one_of_pos (div_pos p q), (div_le_iff₀ q).2 h]
    rw [show 2 * Real.log ‖y‖ = Real.log (‖y‖ ^ 2) by simp]
    --> ⊢ |Real.log (uk k y) - Real.log (‖y‖ ^ 2)| ≤ 1e-2
    have q := pow_pos r0 2
    --> q : 0 < ‖y‖ ^ 2
    exact abs_sub_le_iff.2 ⟨z u q (by linarith), z q u (by linarith)⟩
  --> d : |∑ k ∈ range (nw c), (Real.log (uk k y) - 2 * Real.log ‖y‖) * wp k| ≤ 1e-2 * 50
  have d := le_of_abs_le d
  --> d : ∑ k ∈ range (nw c), (Real.log (uk k y) - 2 * Real.log ‖y‖) * wp k ≤ 1e-2 * 50
  simp only [sub_mul, sum_sub_distrib, ← mul_sum] at d
  --> d : ∑ x ∈ range (nw c), Real.log (uk x y) * wp x - 2 * Real.log ‖y‖ * ∑ i ∈ range (nw c), wp i ≤ 1e-2 * 50
  have d : wf c y ≤ Real.exp 1 * Real.exp (2 * w0 c + sw c * Real.log (RR c)) * (Real.exp (Real.log ‖y‖) * (Real.exp (Real.log ‖y‖) ^ 2) ^ c) := by
    have := mul_le_mul_of_nonpos_left (Real.log_le_log (by linarith) h) s0
    --> this : sw c * Real.log ‖y‖ ≤ sw c * Real.log (RR c)
    simp only [wf, gf, ← Real.exp_nat_mul, ← Real.exp_add, Real.exp_le_exp]; unfold sw at this ⊢; push_cast; /-> this : (4 * ∑ k ∈ range (nw c), wp k - 1 - 2 * ↑c) * Real.log ‖y‖ ≤ (4 * ∑ k ∈ range (nw c), wp k - 1 - 2 * ↑c) * Real.log (RR c)  ⊢ 2 * (∑ k ∈ range (nw c), Real.log (uk k y) * wp k + w0 c) ≤ 1 + (2 * w0 c + (4 * ∑ k ∈ range (nw c), wp k - 1 - 2 * ↑c) * Real.log (RR c)) + (Real.log ‖y‖ + ↑c * (2 * Real.log ‖y‖)) -/ linarith
  rw [Real.exp_log r0] at d
  --> d : wf c y ≤ rexp 1 * rexp (2 * w0 c + sw c * Real.log (RR c)) * (‖y‖ * (‖y‖ ^ 2) ^ c)
  have l0 := (f_n R.H c R.hc).2.2.2
  --> l0 : 0 ≤ lc c
  have d : wf c y ≤ 3 * (lc c / 100) * (‖y‖ * (‖y‖ ^ 2 + 1) ^ c) := d.trans (by gcongr <;> linarith [Real.exp_one_lt_d9])
  exact (mul_le_mul (show _ ≤ 50 / 3 * (2 / ‖y‖) by linarith [show 0 ≤ 2 / ‖y‖ by positivity]) d (wf_p c y).le (by positivity)).trans_eq (by unfold lv; field_simp; /-> ⊢ 50 * 2 * lc c = lc c * 100 -/ ring)
lemma one (e : j / 8 = c) (hj : j < 9) (h : Tst f) (cB : ∀ p, Continuous (B p)) (hB : ∀ p, CD (B1 p) (B2 p)) (pB : ∀ p, B1 p π = B1 p (-π)) (X : ℕ → ℝ → ℝ)
    (hX : ∀ α, ∀ p < nn c, ∀ κ, 0 ≤ κ → lo c p ≤ κ → κ * ih c p ≤ 1 → κ * (FL c B B1 B2 p α / Mm c p) ≤ X p α) :
    IG volume (fun y => k1 c f y + (lv c y - ZZ j * vn y * wf c y + R.Ex y fun p => P1 j p + X p (R.al y)) * f y ^ 2) (-((∑ k ∈ range (nr c), (∫ y, R.Rk j k y * f y) ^ 2) / (2 * π))) := by
  obtain ⟨φ, eφ⟩ : ∃ φ, φ = fun y => gf c y * f y := ⟨_, rfl⟩
  have T : Tst φ := eφ ▸ h.mul R.gf_s
  obtain ⟨z0, z8, -⟩ := f_inst R.H j hj
  --> z0 : 0 ≤ ZZ j;  z8 : ZZ j ≤ 8
  have ha (k) (hk : k < 20) : IG volume (fun y => (h3f k y - 1 / ‖y - ax (ca 0 k)‖) * φ y ^ 2 + cs 0 k ^ 2 * uf 0 k y ^ 2 * g3 φ y / 4) 0 := by
    have s := (f_cs R.H 0 (by omega) k hk).1
    --> s : 0 < cs 0 k
    have c1 : Continuous (uf 0 k) := (ur_sm s _).continuous
    have c3 := T.sm; have c2 := c3.continuous
    --> c3 : ContDiff ℝ (↑⊤) φ;  c2 : Continuous φ
    have I := hi (μ := volume) (T.intc (g := fun y => (uf 0 k y + cs 0 k ^ 2 * uf 0 k y ^ 3 / 2) * (φ y * φ y) + cs 0 k ^ 2 * uf 0 k y ^ 2 / 2 * (g3 φ y / 2 + 2 * φ y ^ 2)) (by fun_prop) (by simp +contextual [g3, d3]))
    --> I : HI volume (fun y => (uf 0 k y + cs 0 k ^ 2 * uf 0 k y ^ 3 / 2) * (φ y * φ y) + cs 0 k ^ 2 * uf 0 k y ^ 2 / 2 * (g3 φ y / 2 + 2 * φ y ^ 2)) (∫ (x : Space), (uf 0 k x + cs 0 k ^ 2 * uf 0 k x ^ 3 / 2) * (φ x * φ x) + cs 0 k ^ 2 * uf 0 k x ^ 2 / 2 * (g3 φ x / 2 + 2 * φ x ^ 2))
    have b0 (y) : 0 ≤ g3 φ y / 2 + 2 * φ y ^ 2 := by have := g3_nn φ y; /-> this : 0 ≤ g3 φ y -/ positivity
    have := hardy (T.mul c3) (fun y => mul_self_nonneg _) (ax (ca 0 k)) s b0 (fun y => cs3 _ y _ (b0 y) (by
      --> y : Space  ⊢ ∑ k, d3 k (fun x => φ x * φ x) y ^ 2 ≤ (g3 φ y / 2 + 2 * φ y ^ 2) ^ 2
      have := sq_nonneg (g3 φ y / 2 - 2 * φ y ^ 2); simp only [g3, d3, Dv_mul (smd c3 y) (smd c3 y), Fin.sum_univ_three] at this ⊢; linarith)) I
    --> this : ∫ (y : Space), 1 / ‖y - ax (ca 0 k)‖ * (φ y * φ y) ≤ ∫ (x : Space), (uf 0 k x + cs 0 k ^ 2 * uf 0 k x ^ 3 / 2) * (φ x * φ x) + cs 0 k ^ 2 * uf 0 k x ^ 2 / 2 * (g3 φ x / 2 + 2 * φ x ^ 2)
    simp only [← sq] at this I
    --> this : ∫ (y : Space), 1 / ‖y - ax (ca 0 k)‖ * φ y ^ 2 ≤ ∫ (x : Space), … * φ x ^ 2 + …
    --> I : HI volume (fun y => … * φ y ^ 2 + …) (∫ (y : Space), (uf 0 k y + cs 0 k ^ 2 * uf 0 k y ^ 3 / 2) * φ y ^ 2 + cs 0 k ^ 2 * uf 0 k y ^ 2 / 2 * (g3 φ y / 2 + 2 * φ y ^ 2))
    exact (I.sub (hi (T.sq (li_inv (ax (ca 0 k)))))).ge.mo (sub_nonneg.2 this) fun y => by unfold h3f; /-> y : Space  ⊢ (uf 0 k y + cs 0 k ^ 2 * uf 0 k y ^ 3 / 2) * φ y ^ 2 + cs 0 k ^ 2 * uf 0 k y ^ 2 / 2 * (g3 φ y / 2 + 2 * φ y ^ 2) - 1 / ‖y - ax (ca 0 k)‖ * φ y ^ 2 ≤ (uf 0 k y + cs 0 k ^ 2 * uf 0 k y ^ 3 / 2 + cs 0 k ^ 2 * uf 0 k y ^ 2 - 1 / ‖y - ax (ca 0 k)‖) * φ y ^ 2 + … -/ linarith
  refine ((R.lat e hj T.sm cB hB pB).add (((ha 0 (by omega)).add (ha 1 (by omega))).mul (c := ZZ j / 9) (by positivity))).ae (by simp [Rk, eφ, mul_assoc]) ?_
  --> ⊢ ∀ᵐ (x : Space), kfn x * g3 φ x + (R.KS x fun p => V0 j p + FL c B B1 B2 p (R.al x)) * φ x ^ 2 + ZZ j / 9 * ((h3f 0 x - 1 / ‖x - ax (ca 0 0)‖) * φ x ^ 2 + cs 0 0 ^ 2 * uf 0 0 x ^ 2 * g3 φ x / 4 + ((h3f 1 x - 1 / ‖x - ax (ca 0 1)‖) * φ x ^ 2 + cs 0 1 ^ 2 * uf 0 1 x ^ 2 * g3 φ x / 4)) ≤ k1 c f x + (lv c x - ZZ j * vn x * wf c x + R.Ex x fun p => P1 j p + X p (R.al x)) * f x ^ 2
  filter_upwards [(PiLp.volume_preserving_ofLp (Fin 3)).quasiMeasurePreserving.ae (Measure.ae_eval_ne (fun _ : Fin 3 => (volume : Measure ℝ)) 1 0)] with y y1
  --> y : Space;  y1 : y.ofLp 1 ≠ 0
  --> ⊢ kfn y * g3 φ y + (R.KS y fun p => V0 j p + FL c B B1 B2 p (R.al y)) * φ y ^ 2 + ZZ j / 9 * ((h3f 0 y - 1 / ‖y - ax (ca 0 0)‖) * φ y ^ 2 + cs 0 0 ^ 2 * uf 0 0 y ^ 2 * g3 φ y / 4 + ((h3f 1 y - 1 / ‖y - ax (ca 0 1)‖) * φ y ^ 2 + cs 0 1 ^ 2 * uf 0 1 y ^ 2 * g3 φ y / 4)) ≤ k1 c f y + (lv c y - ZZ j * vn y * wf c y + R.Ex y fun p => P1 j p + X p (R.al y)) * f y ^ 2
  have N := f_node R.H c R.hc
  --> N : ∀ p < nn c, 0 < Mm c p ∧ 0 ≤ Vv c p ∧ 0 ≤ VT c p ∧ 0 < Ww c p ∧ 0 ≤ oo c p ∧ oo c p < 1 ∧ 0 < sg c p ∧ 0 ≤ k3 c p ∧ k3 c p ≤ C3 c p ∧ (ac c p = 0 ∨ 0 ≤ ep c p ∧ 1 - ep c p ≤ lo c p ∧ 1 ≤ ih c p * (1 + ep c p))
  have a := R.ks_ex (y := y) (F := fun p => P2 j p + FL c B B1 B2 p (R.al y) / Mm c p) (G := fun p => P1 j p + X p (R.al y)) fun p l κ k0 k1 k2 => by
    --> p : ℕ;  l : p < nn c;  κ : ℝ;  k0 : 0 ≤ κ;  k1 : lo c p ≤ κ;  k2 : κ * ih c p ≤ 1
    --> ⊢ κ * (P2 j p + FL c B B1 B2 p (R.al y) / Mm c p) ≤ P1 j p + X p (R.al y)
    rw [mul_add]; refine add_le_add ?_ (hX _ p l κ k0 k1 k2)
    --> ⊢ κ * P2 j p ≤ P1 j p
    have := (f_bar R.H j hj p (e ▸ l)).2.1
    --> this : 0 < lo (j / 8) p ∨ 0 ≤ P1 j p
    rw [P2]; rw [e] at this ⊢; split_ifs with q
    --> this : 0 < lo c p ∨ 0 ≤ P1 j p;  q : 0 ≤ P1 j p  ⊢ κ * (ih c p * P1 j p) ≤ P1 j p
    · linear_combination P1 j p * k2
    --> this : 0 < lo c p ∨ 0 ≤ P1 j p;  q : ¬0 ≤ P1 j p  ⊢ κ * (P1 j p / lo c p) ≤ P1 j p
    · rw [← mul_div_assoc, div_le_iff₀ (this.resolve_right q)]; /-> ⊢ κ * P1 j p ≤ P1 j p * lo c p -/ nlinarith only [k1, q]
  --> a : (R.KS y fun p => Mm c p * (P2 j p + FL c B B1 B2 p (R.al y) / Mm c p)) * wf c y ≤ R.Ex y fun p => P1 j p + X p (R.al y)
  have b : R.KS y (fun p => V0 j p + FL c B B1 B2 p (R.al y)) = R.KS y (fun p => Mm c p * (P2 j p + FL c B B1 B2 p (R.al y) / Mm c p)) - R.KS y fun p => ZZ j * Vv c p + VT c p := by
    simp only [KS, ← sum_sub_distrib, V0, e]; refine sum_congr rfl fun p m => ?_; have := (N p (mem_range.1 m)).1; field_simp; /-> p : ℕ;  m : p ∈ range (nn c);  this : 0 < Mm c p  ⊢ R.kap p y * (Mm c p * P2 j p - (ZZ j * Vv c p + VT c p) + FL c B B1 B2 p (R.al y)) = R.kap p y * (Mm c p * P2 j p + FL c B B1 B2 p (R.al y) - (ZZ j * Vv c p + VT c p)) -/ ring
  have w := wf_p c y; have v0 := vr_nn R.H y
  --> w : 0 < wf c y;  v0 : 0 ≤ Vr y
  have d : (ZZ j * Vr y + Tf c y) * wf c y ≤ lv c y + (R.KS y fun p => ZZ j * Vv c p + VT c p) * wf c y := by
    rcases le_or_gt (RR c) ‖y‖ with r | r
    --> r : RR c ≤ ‖y‖
    · refine le_add_of_le_of_nonneg (le_trans (by gcongr) (R.far r)) (mul_nonneg (sum_nonneg fun p m => mul_nonneg (R.kap_nn p y) ?_) w.le)
      --> p : ℕ;  m : p ∈ range (nn c)  ⊢ 0 ≤ (fun p => ZZ j * Vv c p + VT c p) p
      obtain ⟨-, _, _, -⟩ := N p (mem_range.1 m); /-> left✝¹ : 0 ≤ Vv c p;  left✝ : 0 ≤ VT c p -/ positivity
    --> r : ‖y‖ < RR c
    refine le_add_of_nonneg_of_le (mul_nonneg (f_n R.H c R.hc).2.2.2 (by positivity)) (mul_le_mul_of_nonneg_right ?_ w.le)
    --> ⊢ ZZ j * Vr y + Tf c y ≤ R.KS y fun p => ZZ j * Vv c p + VT c p
    clear a b e
    obtain ⟨P, rfl, γ, A⟩ | ⟨-, -, a⟩ := at_ex R y; swap; /-> a : y.ofLp 1 ≠ 0 → RR c ≤ ‖y‖ -/ linarith [a y1]
    --> P : Pt;  R : Gr P.c
    --> hX : ∀ (α : ℝ), ∀ p < nn P.c, ∀ (κ : ℝ), 0 ≤ κ → lo P.c p ≤ κ → κ * ih P.c p ≤ 1 → κ * (FL P.c B B1 B2 p α / Mm P.c p) ≤ X p α
    --> eφ : φ = fun y => gf P.c y * f y
    --> N : ∀ p < nn P.c, 0 < Mm P.c p ∧ 0 ≤ Vv P.c p ∧ 0 ≤ VT P.c p ∧ 0 < Ww P.c p ∧ 0 ≤ oo P.c p ∧ oo P.c p < 1 ∧ 0 < sg P.c p ∧ 0 ≤ k3 P.c p ∧ k3 P.c p ≤ C3 P.c p ∧ (ac P.c p = 0 ∨ 0 ≤ ep P.c p ∧ 1 - ep P.c p ≤ lo P.c p ∧ 1 ≤ ih P.c p * (1 + ep P.c p))
    --> w : 0 < wf P.c y;  r : ‖y‖ < RR P.c;  γ : ℝ;  A : At P (⋯ ▸ R) y γ
    --> ⊢ ZZ j * Vr y + Tf P.c y ≤ R.KS y fun p => ZZ j * Vv P.c p + VT P.c p
    change At P R y γ at A
    rw [A.ks, A.g2 (A.g4 y1 r), one_mul, le_div_iff₀ A.vol]
    --> ⊢ (ZZ j * Vr y + Tf P.c y) * P.vol ≤ P.bil fun p => ZZ j * Vv P.c p + VT P.c p
    have a := A.ok.v1; have b := A.ok.v2
    --> a : P.Vv ≤ P.bil fun p => Vv P.c p;  b : P.VT ≤ P.bil fun p => VT P.c p
    simp only [A.Vv, A.VT, Pt.bil, blc, bla] at a b ⊢
    --> a : Vr y * P.vol ≤ Vv P.c (P.nd 0) + (Vv P.c (P.nd 2) - Vv P.c (P.nd 0) + (Vv P.c (P.nd 3) - Vv P.c (P.nd 2) - Vv P.c (P.nd 1) + Vv P.c (P.nd 0)) * P.u) * P.t + (Vv P.c (P.nd 1) - Vv P.c (P.nd 0)) * P.u
    --> b : Tf P.c y * P.vol ≤ VT P.c (P.nd 0) + (VT P.c (P.nd 2) - VT P.c (P.nd 0) + (VT P.c (P.nd 3) - VT P.c (P.nd 2) - VT P.c (P.nd 1) + VT P.c (P.nd 0)) * P.u) * P.t + (VT P.c (P.nd 1) - VT P.c (P.nd 0)) * P.u
    --> ⊢ (long)
    linear_combination ZZ j * a + b
  have k : k1 c f y = g3 φ y / 2 - Tf c y * (wf c y * f y ^ 2) := by
    simp only [k1, eφ, g3, d3, Dv_mul (smd R.gf_s y) (smd h.sm y), R.gf_d, Tf, wf, Fin.sum_univ_three]; ring
  have g0 := g3_nn φ y
  --> g0 : 0 ≤ g3 φ y
  rw [b, k, show φ y ^ 2 = wf c y * f y ^ 2 by rw [eφ, wf]; ring, show ca 0 0 = -5.932 from rfl, show ca 0 1 = 4.916 from rfl, vn, kfn]
  unfold Vr at d
  --> d : (ZZ j * (4 / 9 * (1 / ‖y - ax 2.266‖) + 3 / 9 * (1 / ‖y - ax (-2.683)‖) + (h3f 0 y + h3f 1 y) / 9) + Tf c y) * wf c y ≤ …
  --> ⊢ (long)
  have z9 : ZZ j ≤ 9 := by linarith
  linear_combination f y ^ 2 * (a + d) + (cs 0 0 ^ 2 * uf 0 0 y ^ 2 + cs 0 1 ^ 2 * uf 0 1 y ^ 2) * g3 φ y / 36 * z9
end Gr
end
end PartE3

section PartE4
variable {N : ℕ} {ψ : Cfg N → ℝ} {Z : ℝ}
section
open scoped RealInnerProductSpace
lemma cs4 (u v : Space) {τ : ℝ} (h : 0 ≤ τ) : ⟪u, v⟫ + τ ≤ √(‖u‖ ^ 2 + τ) * √(‖v‖ ^ 2 + τ) := by
  grw [real_inner_le_norm, ← Real.sqrt_mul (by positivity)]
  --> ⊢ ‖u‖ * ‖v‖ + τ ≤ √((‖u‖ ^ 2 + τ) * (‖v‖ ^ 2 + τ))
  exact Real.le_sqrt_of_sq_le (by linarith [mul_nonneg h (sq_nonneg (‖u‖ - ‖v‖))])
lemma kerl {l o s : ℕ → ℝ} {X : ℕ → Space} {y Y : Space} {η τ : ℝ} (l0 : ∀ e, 0 ≤ l e) (l1 : ∑ e ∈ range 4, l e = 1) (h0 : 0 < η) (t0 : 0 ≤ τ) (D0 : 0 < ‖y - Y‖ ^ 2 + τ)
    (hX : ∀ e < 4, ∀ f < 4, ‖X e - X f‖ ^ 2 ≤ η) (ho : ∀ e, 0 ≤ o e ∧ o e < 1) (hs : ∀ e < 4, ‖∑ e ∈ range 4, l e • X e - y‖ ^ 2 ≤ (1 - o e ^ 2) * (s e - η / 2)) :
    ∑ e ∈ range 4, l e * (o e / √(‖X e - Y‖ ^ 2 + s e + τ)) ≤ 1 / √(‖y - Y‖ ^ 2 + τ) := by
  generalize hd : ∑ e ∈ range 4, l e • X e - y = d at hs
  --> d : Space;  hd : ∑ e ∈ range 4, l e • X e - y = d
  --> hs : ∀ e < 4, ‖d‖ ^ 2 ≤ (1 - o e ^ 2) * (s e - η / 2)
  obtain ⟨a, ha⟩ : ∃ a : ℕ → ℝ, ∀ e, a e = √(‖X e - Y - d‖ ^ 2 + (τ + η / 2)) := ⟨_, fun _ => rfl⟩
  have a0 (e) : 0 < a e := by rw [ha]; /-> ⊢ 0 < √(‖X e - Y - d‖ ^ 2 + (τ + η / 2)) -/ positivity
  have a2 (e) : a e ^ 2 = ‖X e - Y - d‖ ^ 2 + (τ + η / 2) := by rw [ha, Real.sq_sqrt (by positivity)]
  obtain ⟨f, mf, hf⟩ := exists_min_image (range 4) a (by simp)
  --> f : ℕ;  mf : f ∈ range 4;  hf : ∀ x' ∈ range 4, a f ≤ a x'
  have C (v) := cs4 (y - Y) v t0
  --> C : ∀ (v : Space), ⟪y - Y, v⟫ + τ ≤ √(‖y - Y‖ ^ 2 + τ) * √(‖v‖ ^ 2 + τ)
  have D2 := Real.sq_sqrt D0.le; have D1 := Real.sqrt_pos.2 D0
  --> D2 : √(‖y - Y‖ ^ 2 + τ) ^ 2 = ‖y - Y‖ ^ 2 + τ;  D1 : 0 < √(‖y - Y‖ ^ 2 + τ)
  generalize √(‖y - Y‖ ^ 2 + τ) = D at *
  --> D : ℝ;  C : ∀ (v : Space), ⟪y - Y, v⟫ + τ ≤ D * √(‖v‖ ^ 2 + τ);  D2 : D ^ 2 = ‖y - Y‖ ^ 2 + τ
  --> D1 : 0 < D  ⊢ ∑ e ∈ range 4, l e * (o e / √(‖X e - Y‖ ^ 2 + s e + τ)) ≤ 1 / D
  obtain ⟨K, hK⟩ : ∃ K, K = a f + √η / 2 := ⟨_, rfl⟩
  have K0 : 0 < K := by have := a0 f; rw [hK]; /-> this : 0 < a f  ⊢ 0 < a f + √η / 2 -/ positivity
  have k (e) (m : e ∈ range 4) : l e * (o e / √(‖X e - Y‖ ^ 2 + s e + τ)) ≤ l e * ((2 * K * D - τ - ⟪y - Y, X e - Y - d⟫) / (K ^ 2 * D)) := by
    have p := a0 e
    --> p : 0 < a e
    refine mul_le_mul_of_nonneg_left (le_trans (b := 1 / a e) ?_ ?_) (l0 e)
    --> ⊢ o e / √(‖X e - Y‖ ^ 2 + s e + τ) ≤ 1 / a e
    · obtain ⟨o0, o1⟩ := ho e; have q : 0 < 1 - o e ^ 2 := by nlinarith only [o0, o1]
      --> o0 : 0 ≤ o e;  o1 : o e < 1
      refine div_le_of_le_mul₀ (by positivity) (by positivity) ?_
      --> ⊢ o e ≤ 1 / a e * √(‖X e - Y‖ ^ 2 + s e + τ)
      rw [one_div_mul_eq_div, le_div_iff₀ p]; apply Real.le_sqrt_of_sq_le
      --> ⊢ (o e * a e) ^ 2 ≤ ‖X e - Y‖ ^ 2 + s e + τ
      grw [mul_pow, a2, norm_sub_le _ d]
      --> ⊢ o e ^ 2 * ((‖X e - Y‖ + ‖d‖) ^ 2 + (τ + η / 2)) ≤ ‖X e - Y‖ ^ 2 + s e + τ
      have : o e ^ 2 * (‖X e - Y‖ + ‖d‖) ^ 2 ≤ ‖X e - Y‖ ^ 2 + (s e - η / 2) := le_of_mul_le_mul_left (by
        --> ⊢ (1 - o e ^ 2) * (o e ^ 2 * (‖X e - Y‖ + ‖d‖) ^ 2) ≤ (1 - o e ^ 2) * (‖X e - Y‖ ^ 2 + (s e - η / 2))
        linarith only [hs e (mem_range.1 m), sq_nonneg ((1 - o e ^ 2) * ‖X e - Y‖ - o e ^ 2 * ‖d‖), mul_nonneg q.le (sq_nonneg ‖d‖)]) q
      linarith only [this, mul_nonneg q.le t0, mul_pos q h0]
    --> ⊢ 1 / a e ≤ (2 * K * D - τ - ⟪y - Y, X e - Y - d⟫) / (K ^ 2 * D)
    have u : a e - a f ≤ √η := Real.le_sqrt_of_sq_le (by
      --> ⊢ (a e - a f) ^ 2 ≤ η
      have := cs4 (X e - Y - d) (X f - Y - d) (τ := τ + η / 2) (by positivity); rw [← ha, ← ha] at this
      --> this : ⟪X e - Y - d, X f - Y - d⟫ + (τ + η / 2) ≤ a e * a f
      have n := norm_sub_sq_real (X e - Y - d) (X f - Y - d); simp only [sub_sub_sub_cancel_right] at n
      --> n : ‖X e - X f‖ ^ 2 = ‖X e - Y - d‖ ^ 2 - 2 * ⟪X e - Y - d, X f - Y - d⟫ + ‖X f - Y - d‖ ^ 2
      linarith only [this, n, a2 e, a2 f, hX e (mem_range.1 m) f (mem_range.1 mf)])
    have v : √(‖X e - Y - d‖ ^ 2 + τ) ≤ 2 * K - K ^ 2 / a e := by
      rw [le_sub_comm, div_le_iff₀ p, hK]
      --> ⊢ (a f + √η / 2) ^ 2 ≤ (2 * (a f + √η / 2) - √(‖X e - Y - d‖ ^ 2 + τ)) * a e
      linarith only [mul_nonneg (sub_nonneg.2 u) (sub_nonneg.2 (hf e m)), Real.sq_sqrt h0.le, a2 e, sq_nonneg (a e - √(‖X e - Y - d‖ ^ 2 + τ)), Real.sq_sqrt (show 0 ≤ ‖X e - Y - d‖ ^ 2 + τ by positivity)]
    rw [le_div_iff₀ (by positivity)]; /-> ⊢ 1 / a e * (K ^ 2 * D) ≤ 2 * K * D - τ - ⟪y - Y, X e - Y - d⟫ -/ linear_combination C (X e - Y - d) + D * v
  have S : ∑ e ∈ range 4, l e * ⟪y - Y, X e - Y - d⟫ = ‖y - Y‖ ^ 2 := by
    simp only [← real_inner_smul_right, ← inner_sum]; rw [← real_inner_self_eq_norm_sq]; congr 1
    --> ⊢ ∑ i ∈ range 4, l i • (X i - Y - d) = y - Y
    simp only [smul_sub, sum_sub_distrib, ← sum_smul, l1, one_smul]; rw [← hd]; /-> ⊢ ∑ x ∈ range 4, l x • X x - Y - (∑ e ∈ range 4, l e • X e - y) = y - Y -/ abel
  refine (sum_le_sum k).trans ?_
  --> ⊢ ∑ i ∈ range 4, l i * ((2 * K * D - τ - ⟪y - Y, X i - Y - d⟫) / (K ^ 2 * D)) ≤ 1 / D
  simp only [← mul_div_assoc, ← sum_div, mul_sub, sum_sub_distrib, S, ← sum_mul, l1]
  --> ⊢ (1 * (2 * K * D) - 1 * τ - ‖y - Y‖ ^ 2) / (K ^ 2 * D) ≤ 1 / D
  rw [div_le_div_iff₀ (by positivity) D1]; /-> ⊢ (1 * (2 * K * D) - 1 * τ - ‖y - Y‖ ^ 2) * D ≤ 1 * (K ^ 2 * D) -/ linear_combination D * sq_nonneg (K - D) + D * D2
def Gr.kn {c} (R : Gr c) (y Y : Space) (τ : ℝ) (p : ℕ) := oo c p / √(‖cyl (ro c p) (zz c p) (R.al y) - Y‖ ^ 2 + sg c p + τ)
lemma Gr.ker {c} (R : Gr c) (y) : R.Ex y (fun p => Ww c p * oo c p) ≤ wf c y ∧ ∀ Y τ, 0 ≤ τ → 0 < ‖y - Y‖ ^ 2 + τ →
    R.Ex y (R.kn y Y τ) ≤ 1 / √(‖y - Y‖ ^ 2 + τ) ∧ R.Ex y (fun p => Ww c p * R.kn y Y τ p) ≤ wf c y * (1 / √(‖y - Y‖ ^ 2 + τ)) := by
  obtain ⟨P, rfl, γ, A⟩ | ⟨-, a, -⟩ := at_ex R y; swap
  --> a : ∀ (F : ℕ → ℝ), R.Ex y F = F (nn c - 1)
  · simp only [a, Gr.kn, (f_sp R.H c R.hc).2.2.2.2, zero_div, mul_zero, wf]
    --> ⊢ 0 ≤ gf c y ^ 2 ∧ ∀ (Y : Space) (τ : ℝ), 0 ≤ τ → 0 < ‖y - Y‖ ^ 2 + τ → 0 ≤ 1 / √(‖y - Y‖ ^ 2 + τ) ∧ 0 ≤ gf c y ^ 2 * (1 / √(‖y - Y‖ ^ 2 + τ))
    exact ⟨by positivity, fun _ _ _ _ => ⟨by positivity, by positivity⟩⟩
  --> P : Pt;  R : Gr P.c;  γ : ℝ;  A : At P (⋯ ▸ R) y γ
  --> ⊢ (R.Ex y fun p => Ww P.c p * oo P.c p) ≤ wf P.c y ∧ ∀ (Y : Space) (τ : ℝ), 0 ≤ τ → 0 < ‖y - Y‖ ^ 2 + τ → … ∧ (R.Ex y fun p => Ww P.c p * R.kn y Y τ p) ≤ wf P.c y * (1 / √(‖y - Y‖ ^ 2 + τ))
  change At P R y γ at A
  have N := f_node R.H _ R.hc; have C := fun e h => (f_cor R.H _ R.hc _ A.hI _ A.hJ e h).2.2.2
  --> N : ∀ p < nn P.c, 0 < Mm P.c p ∧ 0 ≤ Vv P.c p ∧ 0 ≤ VT P.c p ∧ 0 < Ww P.c p ∧ 0 ≤ oo P.c p ∧ oo P.c p < 1 ∧ 0 < sg P.c p ∧ 0 ≤ k3 P.c p ∧ k3 P.c p ≤ C3 P.c p ∧ (ac P.c p = 0 ∨ 0 ≤ ep P.c p ∧ 1 - ep P.c p ≤ lo P.c p ∧ 1 ≤ ih P.c p * (1 + ep P.c p))
  --> C : ∀ e < 4, 0 < cH P.c P.I P.J ∧ cB P.c P.I P.J ≤ (1 - oo P.c (cn P.c P.I P.J e) ^ 2) * (sg P.c (cn P.c P.I P.J e) - cH P.c P.I P.J / 2) ∧ ∀ f < 4, (ro P.c (cn P.c P.I P.J e) - ro P.c (cn P.c P.I P.J f)) ^ 2 + (zz P.c (cn P.c P.I P.J e) - zz P.c (cn P.c P.I P.J f)) ^ 2 ≤ cH P.c P.I P.J
  have l (e) : P.nd e < nn P.c := cn_lt R _ _ _
  have w := A.ok.ew; rw [At.exs A.M, A.w] at w
  --> w : (P.bil fun p => Mm P.c p * Ww P.c p) / P.bil (Mm P.c) ≤ wf P.c y
  have m := A.M
  --> m : 0 < P.bil (Mm P.c)
  simp only [A.ex]
  --> ⊢ (P.bil fun p => Mm P.c p * (Ww P.c p * oo P.c p)) / P.bil (Mm P.c) ≤ wf P.c y ∧ ∀ (Y : Space) (τ : ℝ), 0 ≤ τ → 0 < ‖y - Y‖ ^ 2 + τ → (P.bil fun p => Mm P.c p * R.kn y Y τ p) / P.bil (Mm P.c) ≤ 1 / √(‖y - Y‖ ^ 2 + τ) ∧ (P.bil fun p => Mm P.c p * (Ww P.c p * R.kn y Y τ p)) / P.bil (Mm P.c) ≤ wf P.c y * (1 / √(‖y - Y‖ ^ 2 + τ))
  refine ⟨le_trans (div_le_div_of_nonneg_right (A.bm fun e _ => ?_) m.le) w, fun Y τ t0 D0 => ?_⟩
  --> e : ℕ;  x✝ : e < 4
  --> ⊢ Mm P.c (P.nd e) * (Ww P.c (P.nd e) * oo P.c (P.nd e)) ≤ Mm P.c (P.nd e) * Ww P.c (P.nd e)
  · obtain ⟨a, -, -, b, -, d, -⟩ := N _ (l e); /-> a : 0 < Mm P.c (P.nd e);  b : 0 < Ww P.c (P.nd e);  d : oo P.c (P.nd e) < 1 -/ linear_combination Mm P.c (P.nd e) * Ww P.c (P.nd e) * d
  --> Y : Space;  τ : ℝ;  t0 : 0 ≤ τ;  D0 : 0 < ‖y - Y‖ ^ 2 + τ
  have cd (r z r' z' α) : ‖cyl r z α - cyl r' z' α‖ ^ 2 = (r - r') ^ 2 + (z - z') ^ 2 := by rw [cyl_d]; simp; /-> ⊢ r ^ 2 + r' ^ 2 + (z - z') ^ 2 - 2 * r * r' = (r - r') ^ 2 + (z - z') ^ 2 -/ ring
  have K (M : ℕ → ℝ) (M0 : ∀ p < nn P.c, 0 < M p) (b : ((P.bil fun p => M p * ro P.c p) / P.bil M - P.rho) ^ 2 + ((P.bil fun p => M p * zz P.c p) / P.bil M - P.z) ^ 2 ≤ cB P.c P.I P.J) :
      (P.bil fun p => M p * R.kn y Y τ p) / P.bil M ≤ 1 / √(‖y - Y‖ ^ 2 + τ) := by
    have p := A.bp M0
    --> p : 0 < P.bil M
    have E (F : ℕ → ℝ) : (P.bil fun p => M p * F p) / P.bil M = ∑ e ∈ range 4, bw P e * M (P.nd e) / P.bil M * F (P.nd e) := by
      rw [bil_eq, sum_div]; /-> ⊢ ∑ i ∈ range 4, bw P i * (M (P.nd i) * F (P.nd i)) / P.bil M = … -/ exact sum_congr rfl fun _ _ => by ring
    simp only [E] at b ⊢
    --> b : (∑ e ∈ range 4, bw P e * M (P.nd e) / P.bil M * ro P.c (P.nd e) - P.rho) ^ 2 + (∑ e ∈ range 4, bw P e * M (P.nd e) / P.bil M * zz P.c (P.nd e) - P.z) ^ 2 ≤ cB P.c P.I P.J
    --> ⊢ ∑ e ∈ range 4, bw P e * M (P.nd e) / P.bil M * R.kn y Y τ (P.nd e) ≤ 1 / √(‖y - Y‖ ^ 2 + τ)
    refine kerl (fun e => div_nonneg (mul_nonneg (A.bw e) (M0 _ (l e)).le) p.le) (by rw [← sum_div, ← bil_eq, div_self p.ne']) (C 0 (by omega)).1 t0 D0 (fun e h f k => by rw [cd]; /-> e : ℕ;  h : e < 4;  f : ℕ;  k : f < 4  ⊢ (ro P.c (P.nd e) - ro P.c (P.nd f)) ^ 2 + (zz P.c (P.nd e) - zz P.c (P.nd f)) ^ 2 ≤ cH P.c P.I P.J -/ exact (C e h).2.2 f k)
      (fun e => (N _ (l e)).2.2.2.2.imp_right And.left) fun e h => le_trans (le_of_eq_of_le ?_ b) (C e h).2.1
    --> e : ℕ;  h : e < 4
    --> ⊢ ‖∑ e ∈ range 4, (bw P e * M (P.nd e) / P.bil M) • cyl (ro P.c (P.nd e)) (zz P.c (P.nd e)) (R.al y) - y‖ ^ 2 = (∑ e ∈ range 4, bw P e * M (P.nd e) / P.bil M * ro P.c (P.nd e) - P.rho) ^ 2 + (∑ e ∈ range 4, bw P e * M (P.nd e) / P.bil M * zz P.c (P.nd e) - P.z) ^ 2
    rw [← cd _ _ _ _ (R.al y), ← A.ey]; congr 3
    --> ⊢ … = cyl (∑ e ∈ range 4, …) (∑ e ∈ range 4, …) (R.al y)
    ext i; /-> i : Fin 3  ⊢ (∑ e ∈ range 4, …).ofLp i = (cyl … … (R.al y)).ofLp i -/ fin_cases i <;> simp [cyl, sum_mul, mul_assoc]
  have MW (p h) : 0 < Mm P.c p * Ww P.c p := mul_pos (N p h).1 (N p h).2.2.2.1
  have b0 := A.ok.b0; have b1 := A.ok.b1; have p := A.bp MW
  --> b0 : ((P.bil fun p => Mm P.c p * (ro P.c p - ro P.c (P.nd 0))) * (1 / P.bil fun p => Mm P.c p) + ro P.c (P.nd 0) - P.rho) ^ 2 + ((P.bil fun p => Mm P.c p * (zz P.c p - zz P.c (P.nd 0))) * (1 / P.bil fun p => Mm P.c p) + zz P.c (P.nd 0) - P.z) ^ 2 ≤ cB P.c P.I P.J
  --> b1 : ((P.bil fun p => Mm P.c p * Ww P.c p * (ro P.c p - ro P.c (P.nd 0))) * (1 / P.bil fun p => Mm P.c p * Ww P.c p) + ro P.c (P.nd 0) - P.rho) ^ 2 + ((P.bil fun p => Mm P.c p * Ww P.c p * (zz P.c p - zz P.c (P.nd 0))) * (1 / P.bil fun p => Mm P.c p * Ww P.c p) + zz P.c (P.nd 0) - P.z) ^ 2 ≤ cB P.c P.I P.J
  --> p : 0 < P.bil fun p => Mm P.c p * Ww P.c p
  rw [At.exs m, At.exs m] at b0; rw [At.exs p, At.exs p] at b1
  --> b0 : ((P.bil fun p => Mm P.c p * ro P.c p) / P.bil (Mm P.c) - P.rho) ^ 2 + ((P.bil fun p => Mm P.c p * zz P.c p) / P.bil (Mm P.c) - P.z) ^ 2 ≤ cB P.c P.I P.J
  --> b1 : (((P.bil fun p => Mm P.c p * Ww P.c p * ro P.c p) / P.bil fun p => Mm P.c p * Ww P.c p) - P.rho) ^ 2 + (((P.bil fun p => Mm P.c p * Ww P.c p * zz P.c p) / P.bil fun p => Mm P.c p * Ww P.c p) - P.z) ^ 2 ≤ cB P.c P.I P.J
  refine ⟨K _ (fun p h => (N p h).1) b0, ?_⟩
  --> ⊢ (P.bil fun p => Mm P.c p * (Ww P.c p * R.kn y Y τ p)) / P.bil (Mm P.c) ≤ wf P.c y * (1 / √(‖y - Y‖ ^ 2 + τ))
  grw [← w, ← K _ MW b1]; simp only [mul_assoc]; /-> ⊢ … ≤ (P.bil fun p => Mm P.c p * Ww P.c p) / P.bil (Mm P.c) * ((P.bil fun p => Mm P.c p * (Ww P.c p * R.kn y Y τ p)) / P.bil fun p => Mm P.c p * Ww P.c p) -/ rw [mul_comm, div_mul_div_cancel₀ p.ne']
end
end PartE4

section PartT1
variable {N : ℕ} {ψ : Cfg N → ℝ} {Z : ℝ}
section
def sr (y : Space) : ℝ := √(‖y‖ ^ 2 + 1)
lemma sr_sq (y) : sr y ^ 2 = ‖y‖ ^ 2 + 1 := Real.sq_sqrt (by positivity)
lemma sr_1 (y) : 1 ≤ sr y := Real.le_sqrt_of_sq_le (by simp)
lemma sr_0 (y) : 0 < sr y := one_pos.trans_le (sr_1 y)
lemma sr_n (y) : ‖y‖ ≤ sr y := Real.le_sqrt_of_sq_le (by simp)
lemma sr_e : sr = fun y => √(q2 0 y + 1) := by ext; /-> x✝ : Space  ⊢ sr x✝ = √(q2 0 x✝ + 1) -/ simp [sr, q2]
lemma sr_sm : ContDiff ℝ (⊤ : ℕ∞) sr := by
  rw [sr_e]; /-> ⊢ ContDiff ℝ ↑⊤ fun y => √(q2 0 y + 1) -/ exact ((q2_sm 0).add contDiff_const).sqrt fun y => by have := q2_nn 0 y; /-> y : Space;  this : 0 ≤ q2 0 y  ⊢ q2 0 y + 1 ≠ 0 -/ positivity
lemma sr_d (k y) : Dv (ek k) sr y = y k / sr y := by
  have := q2_nn 0 y
  --> this : 0 ≤ q2 0 y
  rw [sr_e, Dv_comp (u := fun t => √(t + 1)) (smd (q2_sm 0) y) (((hasDerivAt_id' _).add_const 1).sqrt (by positivity)), q2_d]
  --> ⊢ 1 / (2 * √(q2 0 y + 1)) * (2 * (y.ofLp k - WithLp.ofLp 0 k)) = y.ofLp k / (fun y => √(q2 0 y + 1)) y
  simp only [PiLp.zero_apply]; /-> ⊢ 1 / (2 * √(q2 0 y + 1)) * (2 * (y.ofLp k - 0)) = y.ofLp k / √(q2 0 y + 1) -/ ring
lemma sr_g (y) : g3 sr y ≤ 1 := by
  simp only [g3, d3, sr_d, div_pow, ← sum_div, ← nsq, sr_sq]
  --> ⊢ ‖y‖ ^ 2 / (‖y‖ ^ 2 + 1) ≤ 1
  exact div_le_one_of_le₀ (by simp) (by positivity)
lemma LB.cut {sp : Fin N → Prop} {E n e} (h : LB Z sp E) (s : ContDiff ℝ (⊤ : ℕ∞) ψ) (a : Anti sp ψ)
    (hn : HI volume (fun x => ψ x ^ 2) n) (hg : Integrable (GG ψ)) (he : HI volume (ed Z ψ) e) : E * n ≤ e := by
  obtain ⟨b, bs, bc, b0⟩ : ∃ b : ℝ → ℝ, ContDiff ℝ (⊤ : ℕ∞) b ∧ HasCompactSupport b ∧ b 0 = 1 :=
    let b : ContDiffBump (0 : ℝ) := ⟨1, 2, one_pos, one_lt_two⟩
    ⟨b, b.contDiff, b.hasCompactSupport, b.one_of_mem_closedBall (by simp [b])⟩
  have Fs := SW_sm (N := N) sr_sm
  --> Fs : ContDiff ℝ (↑⊤) (SW sr)
  have Fg : ∀ x : Cfg N, GG (SW sr) x ≤ N := fun x => by
    --> x : Cfg N  ⊢ GG (SW sr) x ≤ ↑N
    simp only [GG, G, SW_d sr_sm]
    --> ⊢ ∑ i, ∑ x_1, d3 x_1 sr (x i) ^ 2 ≤ ↑N
    exact (sum_le_sum fun i _ => sr_g (x i)).trans (by simp)
  have Fn : ∀ (x : Cfg N) i, ‖x i‖ ≤ SW sr x := fun x i => (sr_n _).trans (single_le_sum (f := fun i => sr (x i)) (fun _ _ => (sr_0 _).le) (mem_univ i))
  have Fy := SW_sy (N := N) sr
  --> Fy : Sy (SW sr)
  generalize SW (N := N) sr = F at *
  --> F : Cfg N → ℝ;  Fs : ContDiff ℝ (↑⊤) F;  Fg : ∀ (x : Cfg N), GG F x ≤ ↑N
  --> Fn : ∀ (x : Cfg N) (i : Fin N), ‖x i‖ ≤ F x;  Fy : Sy F
  have Fc := Fs.continuous
  --> Fc : Continuous F
  have sc := s.continuous
  --> sc : Continuous ψ
  have c0 := bs.continuous
  --> c0 : Continuous b
  have c1 := bs.continuous_deriv (by simp)
  --> c1 : Continuous (deriv b)
  have K : ∀ (k : ℝ → ℝ) {g : Cfg N → ℝ}, Continuous k → HasCompactSupport k → Integrable g →
      ∃ I : ℝ → ℝ, Continuous I ∧ ∀ ε, HI volume (fun x => k (ε * F x) * g x) (I ε) := fun k g k1 k2 g1 => by
    --> k : ℝ → ℝ;  g : Cfg N → ℝ;  k1 : Continuous k;  k2 : HasCompactSupport k;  g1 : Integrable g volume
    --> ⊢ ∃ I, Continuous I ∧ ∀ (ε : ℝ), HI volume (fun x => k (ε * F x) * g x) (I ε)
    obtain ⟨C, hC⟩ := k1.bounded_above_of_compact_support k2
    --> C : ℝ;  hC : ∀ (x : ℝ), ‖k x‖ ≤ C
    have i : ∀ ε : ℝ, Integrable fun x => k (ε * F x) * g x := fun ε => g1.bdd_mul (c := C) (Continuous.aestronglyMeasurable (by fun_prop)) (ae_of_all _ fun _ => hC _)
    refine ⟨_, ?_, fun ε => hi (i ε)⟩
    --> ⊢ Continuous fun ε => ∫ (x : Cfg N), k (ε * F x) * g x
    exact continuous_of_dominated (fun ε => (i ε).1) (fun ε => ae_of_all _ fun x => by rw [norm_mul]; gcongr; exact hC _) (g1.norm.const_mul C) (ae_of_all _ fun x => by fun_prop)
  have i3 : Integrable fun x => GG F x * ψ x ^ 2 := hn.i.bdd_mul (c := N) (GG_cont Fs).aestronglyMeasurable (ae_of_all _ fun x => by rw [Real.norm_of_nonneg (GG_nn _ _)]; /-> x : Cfg N  ⊢ GG F x ≤ ↑N -/ exact Fg x)
  have i2 : Integrable fun x => ψ x * cr F ψ x := (i3.add hg).mono' (Continuous.aestronglyMeasurable (by unfold cr; have := D_cont Fs; have := D_cont s; fun_prop)) (ae_of_all _ fun x => by
    --> x : Cfg N  ⊢ ‖ψ x * cr F ψ x‖ ≤ ((fun x => GG F x * ψ x ^ 2) + GG ψ) x
    simp only [Pi.add_apply, cr, GG, G, mul_sum, sum_mul, ← sum_add_distrib]
    --> ⊢ ‖∑ x_1, ∑ i, ψ x * (D x_1 i F x * D x_1 i ψ x)‖ ≤ ∑ x_1, ∑ x_2, (D x_1 x_2 F x ^ 2 * ψ x ^ 2 + D x_1 x_2 ψ x ^ 2)
    refine norm_sum_le_of_le _ fun i _ => norm_sum_le_of_le _ fun k _ => abs_le.2 ⟨?_, ?_⟩ <;>
    linarith [sq_nonneg (D i k F x * ψ x + D i k ψ x), sq_nonneg (D i k F x * ψ x - D i k ψ x)])
  obtain ⟨I1, d1, h1⟩ := K (b * b) (c0.mul c0) bc.mul_left (he.sub (hn.mul E)).i
  --> I1 : ℝ → ℝ;  d1 : Continuous I1
  --> h1 : ∀ (ε : ℝ), HI volume (fun x => (b * b) (ε * F x) * (ed Z ψ x - E * ψ x ^ 2)) (I1 ε)
  obtain ⟨I2, d2, h2⟩ := K (b * deriv b) (c0.mul c1) bc.mul_right i2
  --> I2 : ℝ → ℝ;  d2 : Continuous I2
  --> h2 : ∀ (ε : ℝ), HI volume (fun x => (b * deriv b) (ε * F x) * (ψ x * cr F ψ x)) (I2 ε)
  obtain ⟨I3, d3, h3⟩ := K (deriv b * deriv b) (c1.mul c1) bc.deriv.mul_right i3
  --> I3 : ℝ → ℝ;  d3 : Continuous I3
  --> h3 : ∀ (ε : ℝ), HI volume (fun x => (deriv b * deriv b) (ε * F x) * (GG F x * ψ x ^ 2)) (I3 ε)
  have : Set.Ioi 0 ⊆ {ε | 0 ≤ I1 ε + ε * I2 ε + ε ^ 2 / 2 * I3 ε} := fun ε (e0 : 0 < ε) => by
    --> ε : ℝ;  e0 : 0 < ε  ⊢ ε ∈ {ε | 0 ≤ I1 ε + ε * I2 ε + ε ^ 2 / 2 * I3 ε}
    obtain ⟨R, R0, hR⟩ := bc.isCompact.isBounded.exists_pos_norm_le
    --> R : ℝ;  R0 : R > 0;  hR : ∀ x ∈ tsupport b, ‖x‖ ≤ R
    have t : Tst fun x => b (ε * F x) * ψ x := ⟨by fun_prop, HasCompactSupport.of_support_subset_isCompact (isCompact_closedBall 0 (R / ε)) fun x hx => by
      --> x : Cfg N;  hx : x ∈ support fun x => b (ε * F x) * ψ x  ⊢ x ∈ Metric.closedBall 0 (R / ε)
      have := (le_abs_self _).trans (hR _ (subset_tsupport _ (left_ne_zero_of_mul hx)))
      --> this : ε * F x ≤ R
      rw [mem_closedBall_zero_iff, pi_norm_le_iff_of_nonneg (by positivity)]
      --> ⊢ ∀ (i : Fin N), ‖x i‖ ≤ R / ε
      exact fun i => (Fn x i).trans ((le_div_iff₀' e0).2 this)⟩
    refine (sub_nonneg.2 (h _ t (a.mul Fy fun t => b (ε * t)))).trans (((t.en Z).sub (t.nm.mul E)).le (((h1 ε).add ((h2 ε).mul ε)).add ((h3 ε).mul _)) fun x => ?_)
    --> x : Cfg N
    --> ⊢ ed Z (fun x => b (ε * F x) * ψ x) x - E * (b (ε * F x) * ψ x) ^ 2 ≤ (b * b) (ε * F x) * (ed Z ψ x - E * ψ x ^ 2) + ε * ((b * deriv b) (ε * F x) * (ψ x * cr F ψ x)) + ε ^ 2 / 2 * ((deriv b * deriv b) (ε * F x) * (GG F x * ψ x ^ 2))
    rw [ed_mul (u := fun t => b (ε * t)) s Fs ((smd bs _).hasDerivAt.comp _ ((hasDerivAt_id' _).const_mul ε))]
    --> ⊢ b (ε * F x) ^ 2 * ed Z ψ x + b (ε * F x) * (deriv b (ε * F x) * (ε * 1)) * ψ x * cr F ψ x + (deriv b (ε * F x) * (ε * 1)) ^ 2 / 2 * GG F x * ψ x ^ 2 - E * (b (ε * F x) * ψ x) ^ 2 ≤ …
    simp only [Pi.mul_apply]; /-> ⊢ … ≤ b (ε * F x) * b (ε * F x) * (ed Z ψ x - E * ψ x ^ 2) + ε * (b (ε * F x) * deriv b (ε * F x) * (ψ x * cr F ψ x)) + ε ^ 2 / 2 * (deriv b (ε * F x) * deriv b (ε * F x) * (GG F x * ψ x ^ 2)) -/ linarith
  have := (isClosed_le continuous_const (by fun_prop)).closure_subset_iff.2 this (show (0 : ℝ) ∈ _ by simp)
  --> this : 0 ∈ {b | 0 ≤ I1 b + b * I2 b + b ^ 2 / 2 * I3 b}
  have e1 := (h1 0).eq (he.sub (hn.mul E)) (by simp [b0])
  --> e1 : I1 0 = e - E * n
  simpa [e1] using this
section
variable {α β : Type*} [MeasurableSpace α] [MeasurableSpace β] {μ : Measure α} {ν : Measure β}
lemma HI.mpr {g : α → β} {f a} (h : HI ν f a) (m : MeasurePreserving g μ ν) : HI μ (fun x => f (g x)) a := …  -- left out, as it's much like another proof
variable [SFinite μ] [SFinite ν]
lemma HI.pm {f g a b} (h : HI μ f a) (k : HI ν g b) : HI (μ.prod ν) (fun p => f p.1 * g p.2) (a * b) :=
  ⟨h.i.mul_prod k.i, by rw [integral_prod_mul, h.e, k.e]⟩
lemma HI.ton {F : α → β → ℝ} {g a} (k : HI μ g a) (h : ∀ x, HI ν (F x) (g x)) (hm : Measurable fun p : α × β => F p.1 p.2) (h0 : ∀ x y, 0 ≤ F x y) :
    HI (μ.prod ν) (fun p => F p.1 p.2) a := by
  have i : Integrable (fun p : α × β => F p.1 p.2) (μ.prod ν) := (integrable_prod_iff hm.aestronglyMeasurable).2
    ⟨ae_of_all _ fun x => (h x).i, by simpa only [Real.norm_of_nonneg (h0 _ _), (h _).e] using k.i⟩
  exact ⟨i, by rw [integral_prod _ i]; /-> ⊢ ∫ (x : α), ∫ (y : β), F (x, y).1 (x, y).2 ∂ν ∂μ = a -/ simpa only [(h _).e] using k.e⟩
lemma HI.outr {F : α × β → ℝ} {a} (h : HI (μ.prod ν) F a) : HI ν (fun y => ∫ x, F (x, y) ∂μ) a :=
  ⟨h.i.integral_prod_right, (integral_prod_symm _ h.i).symm.trans h.e⟩
end
section
variable {α : Type*} [MeasureSpace α] [SigmaFinite (volume : Measure α)]
lemma hi_pr {f : Fin N → α → ℝ} {m : Fin N → ℝ} (h : ∀ k, HI volume (f k) (m k)) : HI volume (fun x : Fin N → α => ∏ k, f k (x k)) (∏ k, m k) :=
  ⟨Integrable.fintype_prod fun k => (h k).i, by rw [integral_fintype_prod_volume_eq_prod]; simp only [(h _).e]⟩
lemma hi_pr1 {f : Fin N → α → ℝ} {m : Fin N → ℝ} (h : ∀ k, HI volume (f k) (m k)) (i) {F : α → ℝ} {a} (hF : HI volume F a) :
    HI volume (fun x : Fin N → α => F (x i) * ∏ k ∈ univ.erase i, f k (x k)) (a * ∏ k ∈ univ.erase i, m k) := by
  refine ((hi_pr (f := fun k => if k = i then F else f k) (m := fun k => if k = i then a else m k) fun k => by split_ifs; exacts [hF, h k]).cg fun x => ?_).cv ?_ <;>
  rw [← mul_prod_erase _ _ (mem_univ i), if_pos rfl] <;> congr 1 <;> exact prod_congr rfl fun k hk => by rw [if_neg (ne_of_mem_erase hk)]
end
lemma hi_pr2 {f : Fin (N + 2) → Space → ℝ} {m : Fin (N + 2) → ℝ} (h : ∀ k, HI volume (f k) (m k)) {i j} (n : j ≠ i) {a}
    (hF : HI (volume.prod volume) (fun p : Space × Space => f i p.1 * (1 / ‖p.2 - p.1‖ * f j p.2)) a) :
    HI volume (fun x : Cfg (N + 2) => 1 / ‖x i - x j‖ * ∏ k, f k (x k)) (a * ∏ k ∈ univ.filter (fun k => k ≠ i ∧ k ≠ j), m k) := by
  obtain ⟨j, rfl⟩ := Fin.exists_succAbove_eq n
  --> j : Fin (N + 1);  n : i.succAbove j ≠ i
  --> hF : HI (volume.prod volume) (fun p => f i p.1 * (1 / ‖p.2 - p.1‖ * f (i.succAbove j) p.2)) a
  --> ⊢ HI volume (fun x => 1 / ‖x i - x (i.succAbove j)‖ * ∏ k, f k (x k)) (a * ∏ k with k ≠ i ∧ k ≠ i.succAbove j, m k)
  have h1 := (hF.pm (hi_pr fun k => h (i.succAbove (j.succAbove k)))).mpr (measurePreserving_prodAssoc _ _ _).symm
  --> h1 : HI (volume.prod (volume.prod volume)) (fun x => f i (MeasurableEquiv.prodAssoc.symm x).1.1 * (1 / ‖(MeasurableEquiv.prodAssoc.symm x).1.2 - (MeasurableEquiv.prodAssoc.symm x).1.1‖ * f (i.succAbove j) (MeasurableEquiv.prodAssoc.symm x).1.2) * ∏ k, f (i.succAbove (j.succAbove k)) ((MeasurableEquiv.prodAssoc.symm x).2 k)) (a * ∏ k, m (i.succAbove (j.succAbove k)))
  have h2 := (h1.mpr ((MeasurePreserving.id volume).prod (volume_preserving_piFinSuccAbove (fun _ => Space) j))).mpr (volume_preserving_piFinSuccAbove (fun _ => Space) i)
  refine (h2.cg fun x => ?_).cv ?_
  --> x : Fin (N + 1 + 1) → Space  ⊢ (long)
  · change f i (x i) * (1 / ‖x (i.succAbove j) - x i‖ * f _ (x (i.succAbove j))) * ∏ k, f _ (x (i.succAbove (j.succAbove k))) = _
    --> ⊢ f i (x i) * (1 / ‖x (i.succAbove j) - x i‖ * f (i.succAbove j) (x (i.succAbove j))) * ∏ k, f (i.succAbove (j.succAbove k)) (x (i.succAbove (j.succAbove k))) = …
    rw [Fin.prod_univ_succAbove _ i, Fin.prod_univ_succAbove _ j, norm_sub_rev]; /-> ⊢ f i (x i) * (1 / ‖x i - x (i.succAbove j)‖ * …) * … = 1 / ‖x i - x (i.succAbove j)‖ * (f i (x i) * (f (i.succAbove j) (x (i.succAbove j)) * ∏ i_1, f (i.succAbove (j.succAbove i_1)) (x (i.succAbove (j.succAbove i_1))))) -/ ring
  --> ⊢ a * ∏ k, m (i.succAbove (j.succAbove k)) = a * ∏ k with k ≠ i ∧ k ≠ i.succAbove j, m k
  · rw [prod_filter, Fin.prod_univ_succAbove _ i, Fin.prod_univ_succAbove _ j]; /-> ⊢ … = a * ((if i ≠ i ∧ i ≠ i.succAbove j then m i else 1) * ((if i.succAbove j ≠ i ∧ i.succAbove j ≠ i.succAbove j then m (i.succAbove j) else 1) * ∏ i_1, if i.succAbove (j.succAbove i_1) ≠ i ∧ i.succAbove (j.succAbove i_1) ≠ i.succAbove j then m (i.succAbove (j.succAbove i_1)) else 1)) -/ simp
section
open Equiv
variable (u : Fin N → ℕ)
def sgs (σ : Perm (Fin N)) : ℝ := if ∀ k, u (σ k) = u k then ((Perm.sign σ : ℤ) : ℝ) else 0
lemma sgs_p {σ} (h : sgs u σ ≠ 0) : ∀ k, u (σ k) = u k := by_contra fun n => h (if_neg n)
lemma sgs_1 : sgs u 1 = 1 := by simp [sgs]
lemma sw_u {i j : Fin N} (h : u i = u j) (k) : u (Equiv.swap i j k) = u k := by
  rw [swap_apply_def]; split_ifs <;> simp_all
lemma sgs_sq (a : Perm (Fin N) → ℝ) : (∑ σ, sgs u σ * a σ) ^ 2 = ∑ σ, sgs u σ ^ 2 * ∑ ρ, sgs u ρ * (a σ * a (σ * ρ)) := by
  rw [sq, sum_mul]
  --> ⊢ ∑ i, sgs u i * a i * ∑ σ, sgs u σ * a σ = ∑ σ, sgs u σ ^ 2 * ∑ ρ, sgs u ρ * (a σ * a (σ * ρ))
  refine sum_congr rfl fun σ _ => ?_
  --> σ : Perm (Fin N);  x✝ : σ ∈ univ
  --> ⊢ sgs u σ * a σ * ∑ σ, sgs u σ * a σ = sgs u σ ^ 2 * ∑ ρ, sgs u ρ * (a σ * a (σ * ρ))
  by_cases z : sgs u σ = 0
  --> z : sgs u σ = 0
  · simp [z]
  --> z : ¬sgs u σ = 0
  rw [← Equiv.sum_comp (Equiv.mulLeft σ), mul_sum, mul_sum]
  --> ⊢ ∑ i, sgs u σ * a σ * (sgs u ((Equiv.mulLeft σ) i) * a ((Equiv.mulLeft σ) i)) = ∑ i, sgs u σ ^ 2 * (sgs u i * (a σ * a (σ * i)))
  refine sum_congr rfl fun ρ _ => ?_
  --> ρ : Perm (Fin N);  x✝ : ρ ∈ univ
  --> ⊢ sgs u σ * a σ * (sgs u ((Equiv.mulLeft σ) ρ) * a ((Equiv.mulLeft σ) ρ)) = sgs u σ ^ 2 * (sgs u ρ * (a σ * a (σ * ρ)))
  have : sgs u (σ * ρ) = sgs u σ * sgs u ρ := by simp [sgs, sgs_p u z]
  simp only [coe_mulLeft, this]; /-> ⊢ sgs u σ * a σ * (sgs u σ * sgs u ρ * a (σ * ρ)) = sgs u σ ^ 2 * (sgs u ρ * (a σ * a (σ * ρ))) -/ ring
def sla (φ : Fin N → Space → ℝ) (x : Cfg N) := ∑ σ, sgs u σ * ∏ k, φ (σ k) (x k)
lemma slater {u : Fin (N + 2) → ℕ} {sp : Fin (N + 2) → Prop} (hu : ∀ i j, (sp i ↔ sp j) → u i = u j) {E} (h : LB Z sp E)
    {φ : Fin (N + 2) → Space → ℝ} (hs : ∀ i, ContDiff ℝ (⊤ : ℕ∞) (φ i)) {m t v : Fin (N + 2) → Fin (N + 2) → ℝ} {e : Fin (N + 2) → Fin (N + 2) → Fin (N + 2) → Fin (N + 2) → ℝ}
    (hm : ∀ i j, HI volume (fun y => φ i y * φ j y) (m i j)) (ho : ∀ i j, u i = u j → m i j = if j = i then 1 else 0)
    (ht : ∀ i j, HI volume (fun y => ∑ k, d3 k (φ i) y * d3 k (φ j) y) (t i j)) (hv : ∀ i j, HI volume (fun y => vn y * (φ i y * φ j y)) (v i j))
    (he : ∀ i j k l, HI (volume.prod volume) (fun p : Space × Space => φ i p.1 * φ j p.1 * (1 / ‖p.2 - p.1‖ * (φ k p.2 * φ l p.2))) (e i j k l)) :
    E ≤ (∑ i, t i i) / 2 + (∑ i, ∑ j, if i = j then 0 else e i i j j - if u i = u j then e i j j i else 0) / 2 - Z * ∑ i, v i i := by
  have K0 : 0 < ∑ σ, sgs u σ ^ 2 := sum_pos' (fun _ _ => sq_nonneg _) ⟨1, mem_univ _, by simp [sgs_1]⟩
  have key : ∀ (s : Finset (Fin (N + 2))) {F : Perm (Fin (N + 2)) → Perm (Fin (N + 2)) → Cfg (N + 2) → ℝ} {a : Perm (Fin (N + 2)) → Perm (Fin (N + 2)) → ℝ},
      (∀ σ ρ, HI volume (F σ ρ) (a σ ρ * ∏ k ∈ s, m (σ k) (σ (ρ k)))) →
      HI volume (fun x => ∑ σ, sgs u σ ^ 2 * ∑ ρ, sgs u ρ * F σ ρ x) (∑ σ, sgs u σ ^ 2 * ∑ ρ with ∀ k ∈ s, ρ k = k, sgs u ρ * a σ ρ) := fun s F a hF => by
    --> s : Finset (Fin (N + 2));  F : Perm (Fin (N + 2)) → Perm (Fin (N + 2)) → Cfg (N + 2) → ℝ
    --> a : Perm (Fin (N + 2)) → Perm (Fin (N + 2)) → ℝ
    --> hF : ∀ (σ ρ : Perm (Fin (N + 2))), HI volume (F σ ρ) (a σ ρ * ∏ k ∈ s, m (σ k) (σ (ρ k)))
    --> ⊢ HI volume (fun x => ∑ σ, sgs u σ ^ 2 * ∑ ρ, sgs u ρ * F σ ρ x) (∑ σ, sgs u σ ^ 2 * ∑ ρ with ∀ k ∈ s, ρ k = k, sgs u ρ * a σ ρ)
    refine HI.sum _ fun σ => ((HI.sum _ fun ρ => (hF σ ρ).mul _).mul _).cv ?_
    --> σ : Perm (Fin (N + 2))  ⊢ sgs u σ ^ 2 * ∑ i, sgs u i * (a σ i * ∏ k ∈ s, m (σ k) (σ (i k))) = …
    by_cases z : sgs u σ = 0
    --> z : sgs u σ = 0
    · simp [z]
    --> z : ¬sgs u σ = 0
    rw [sum_filter]; congr 1
    --> ⊢ … = ∑ a_1, if ∀ k ∈ s, a_1 k = k then sgs u a_1 * a σ a_1 else 0
    refine sum_congr rfl fun ρ _ => ?_
    --> ρ : Perm (Fin (N + 2));  x✝ : ρ ∈ univ
    --> ⊢ sgs u ρ * (a σ ρ * ∏ k ∈ s, m (σ k) (σ (ρ k))) = if ∀ k ∈ s, ρ k = k then sgs u ρ * a σ ρ else 0
    by_cases r : sgs u ρ = 0
    --> r : sgs u ρ = 0
    · simp [r]
    --> r : ¬sgs u ρ = 0
    have : ∀ k, m (σ k) (σ (ρ k)) = if ρ k = k then 1 else 0 := fun k => by rw [ho _ _ (by simp [sgs_p u z, sgs_p u r])]; /-> k : Fin (N + 2)  ⊢ (if σ (ρ k) = σ k then 1 else 0) = if ρ k = k then 1 else 0 -/ simp
    simp only [this, prod_boole]; /-> ⊢ sgs u ρ * (a σ ρ * if ∀ i ∈ s, ρ i = i then 1 else 0) = if ∀ k ∈ s, ρ k = k then sgs u ρ * a σ ρ else 0 -/ split_ifs <;> simp
  have one : ∀ {F : Fin (N + 2) → Fin (N + 2) → Space → ℝ} {a : Fin (N + 2) → Fin (N + 2) → ℝ}, (∀ i j, HI volume (F i j) (a i j)) → ∀ i,
      HI volume (fun x : Cfg (N + 2) => ∑ σ, sgs u σ ^ 2 * ∑ ρ, sgs u ρ * (F (σ i) (σ (ρ i)) (x i) * ∏ k ∈ univ.erase i, φ (σ k) (x k) * φ (σ (ρ k)) (x k))) (∑ σ, sgs u σ ^ 2 * a (σ i) (σ i)) := fun {F a} hF i => by
    --> F : Fin (N + 2) → Fin (N + 2) → Space → ℝ;  a : Fin (N + 2) → Fin (N + 2) → ℝ
    --> hF : ∀ (i j : Fin (N + 2)), HI volume (F i j) (a i j);  i : Fin (N + 2)
    --> ⊢ HI volume (fun x => ∑ σ, sgs u σ ^ 2 * ∑ ρ, sgs u ρ * (F (σ i) (σ (ρ i)) (x i) * ∏ k ∈ univ.erase i, φ (σ k) (x k) * φ (σ (ρ k)) (x k))) (∑ σ, sgs u σ ^ 2 * a (σ i) (σ i))
    refine (key _ fun σ ρ => hi_pr1 (fun k => hm (σ k) (σ (ρ k))) i (hF (σ i) (σ (ρ i)))).cv (sum_congr rfl fun σ _ => ?_)
    --> σ : Perm (Fin (N + 2));  x✝ : σ ∈ univ
    --> ⊢ sgs u σ ^ 2 * ∑ ρ with ∀ k ∈ univ.erase i, ρ k = k, sgs u ρ * a (σ i) (σ (ρ i)) = sgs u σ ^ 2 * a (σ i) (σ i)
    rw [sum_eq_single_of_mem 1 (by simp)]
    --> ⊢ sgs u σ ^ 2 * (sgs u 1 * a (σ i) (σ (1 i))) = sgs u σ ^ 2 * a (σ i) (σ i)
    · simp [sgs_1]
    --> ⊢ ∀ b ∈ {ρ | ∀ k ∈ univ.erase i, ρ k = k}, b ≠ 1 → sgs u b * a (σ i) (σ (b i)) = 0
    intro ρ r n
    --> ρ : Perm (Fin (N + 2));  r : ρ ∈ {ρ | ∀ k ∈ univ.erase i, ρ k = k};  n : ρ ≠ 1
    --> ⊢ sgs u ρ * a (σ i) (σ (ρ i)) = 0
    simp at r
    --> r : ∀ (k : Fin (N + 2)), ¬k = i → ρ k = k
    refine (n (Equiv.ext fun k => ?_)).elim
    --> k : Fin (N + 2)  ⊢ ρ k = 1 k
    clear * - r; have := ρ.injective; have := r k; have := r (ρ k); change ρ k = k; /-> this✝¹ : Injective ⇑ρ;  this✝ : ¬k = i → ρ k = k;  this : ¬ρ k = i → ρ (ρ k) = ρ k -/ grind
  have sm : ∀ a : Fin (N + 2) → ℝ, ∑ i, ∑ σ, sgs u σ ^ 2 * a (σ i) = (∑ σ, sgs u σ ^ 2) * ∑ i, a i := fun a => by
    --> a : Fin (N + 2) → ℝ  ⊢ ∑ i, ∑ σ, sgs u σ ^ 2 * a (σ i) = (∑ σ, sgs u σ ^ 2) * ∑ i, a i
    rw [sum_comm, sum_mul]; /-> ⊢ ∑ y, ∑ x, sgs u y ^ 2 * a (y x) = ∑ i, sgs u i ^ 2 * ∑ i, a i -/ exact sum_congr rfl fun σ _ => by rw [← mul_sum, Equiv.sum_comp]
  have ps : ∀ c x, c * sla u φ x ^ 2 = ∑ σ, sgs u σ ^ 2 * ∑ ρ, sgs u ρ * (c * ∏ k, φ (σ k) (x k) * φ (σ (ρ k)) (x k)) := fun c x => by
    --> c : ℝ;  x : Cfg (N + 2)
    --> ⊢ c * sla u φ x ^ 2 = ∑ σ, sgs u σ ^ 2 * ∑ ρ, sgs u ρ * (c * ∏ k, φ (σ k) (x k) * φ (σ (ρ k)) (x k))
    rw [sla, sgs_sq]; simp only [mul_sum, prod_mul_distrib, Perm.mul_apply]
    --> ⊢ ∑ x_1, ∑ i, c * (sgs u x_1 ^ 2 * (sgs u i * ((∏ k, φ (x_1 k) (x k)) * ∏ k, φ (x_1 (i k)) (x k)))) = ∑ x_1, ∑ i, sgs u x_1 ^ 2 * (sgs u i * (c * ((∏ x_2, φ (x_1 x_2) (x x_2)) * ∏ x_2, φ (x_1 (i x_2)) (x x_2))))
    exact sum_congr rfl fun _ _ => sum_congr rfl fun _ _ => by ring
  have ss : ContDiff ℝ (⊤ : ℕ∞) (sla u φ) := ContDiff.sum fun σ _ => contDiff_const.mul (contDiff_prod fun k _ => by fun_prop)
  have hn : HI volume (fun x => sla u φ x ^ 2) (∑ σ, sgs u σ ^ 2) := ((one hm 0).cg fun x => by
    --> x : Cfg (N + 2)
    --> ⊢ ∑ σ, sgs u σ ^ 2 * ∑ ρ, sgs u ρ * (φ (σ 0) (x 0) * φ (σ (ρ 0)) (x 0) * ∏ k ∈ univ.erase 0, φ (σ k) (x k) * φ (σ (ρ k)) (x k)) = sla u φ x ^ 2
    rw [← one_mul (sla u φ x ^ 2), ps]; simp only [one_mul, ← mul_prod_erase univ _ (mem_univ (0 : Fin (N + 2)))]).cv (by simp [ho])
  have hV : HI volume (fun x => ∑ i, vn (x i) * sla u φ x ^ 2) _ := (HI.sum _ fun i => (one hv i).cg fun x => by
    --> i : Fin (N + 2);  x : Cfg (N + 2)
    --> ⊢ ∑ σ, sgs u σ ^ 2 * ∑ ρ, sgs u ρ * (vn (x i) * (φ (σ i) (x i) * φ (σ (ρ i)) (x i)) * ∏ k ∈ univ.erase i, φ (σ k) (x k) * φ (σ (ρ k)) (x k)) = vn (x i) * sla u φ x ^ 2
    rw [ps]; simp only [mul_assoc, ← mul_prod_erase univ _ (mem_univ i)]).cv (sm fun i => v i i)
  --> hV : HI volume (fun x => ∑ i, vn (x i) * sla u φ x ^ 2) ((∑ σ, sgs u σ ^ 2) * ∑ i, v i i)
  have dd : ∀ i k x, D i k (sla u φ) x = ∑ σ, sgs u σ * ((∏ j ∈ univ.erase i, φ (σ j) (x j)) * d3 k (φ (σ i)) (x i)) := fun i k x => by
    --> i : Fin (N + 2);  k : Fin 3;  x : Cfg (N + 2)
    --> ⊢ D i k (sla u φ) x = ∑ σ, sgs u σ * ((∏ j ∈ univ.erase i, φ (σ j) (x j)) * d3 k (φ (σ i)) (x i))
    refine (Dv_line (smd ss x) _).unique (HasDerivAt.fun_sum fun σ _ => HasDerivAt.const_mul _ ?_)
    --> σ : Perm (Fin (N + 2));  x✝ : σ ∈ univ
    --> ⊢ HasDerivAt (fun t => ∏ k_1, φ (σ k_1) ((x + t • Pi.single i (ek k)) k_1)) … 0
    refine ((Dv_line (smd (hs (σ i)) (x i)) (ek k)).const_mul _).congr_of_eventuallyEq (Eventually.of_forall fun t => ?_)
    --> ht : ∀ (i j : Fin (N + 2)), HI volume (fun y => ∑ k, d3 k (φ i) y * d3 k (φ j) y) (t✝ i j);  t : ℝ
    --> ⊢ … t = (fun y => (∏ j ∈ univ.erase i, φ (σ j) (x j)) * φ (σ i) (x i + y • ek k)) t
    simp only [← prod_erase_mul univ _ (mem_univ i)]
    --> ⊢ (∏ k_1 ∈ univ.erase i, …) * φ (σ i) ((x + t • Pi.single i (ek k)) i) = (∏ j ∈ univ.erase i, φ (σ j) (x j)) * φ (σ i) (x i + t • ek k)
    congr 1
    --> ⊢ ∏ k_1 ∈ univ.erase i, φ (σ k_1) ((x + t • Pi.single i (ek k)) k_1) = ∏ j ∈ univ.erase i, φ (σ j) (x j)
    · exact prod_congr rfl fun j hj => by simp [ne_of_mem_erase hj]
    --> ⊢ φ (σ i) ((x + t • Pi.single i (ek k)) i) = φ (σ i) (x i + t • ek k)
    · simp
  have hT : HI volume (GG (sla u φ)) _ := (HI.sum _ fun i => (one ht i).cg fun x => by
    --> i : Fin (N + 2);  x : Cfg (N + 2)
    --> ⊢ ∑ σ, sgs u σ ^ 2 * ∑ ρ, sgs u ρ * ((∑ k, d3 k (φ (σ i)) (x i) * d3 k (φ (σ (ρ i))) (x i)) * ∏ k ∈ univ.erase i, φ (σ k) (x k) * φ (σ (ρ k)) (x k)) = G i (sla u φ) x
    simp only [G, dd, sgs_sq]; simp only [mul_sum, sum_mul, prod_mul_distrib, Perm.mul_apply]
    --> ⊢ ∑ x_1, ∑ x_2, ∑ i_1, sgs u x_1 ^ 2 * (sgs u x_2 * (d3 i_1 (φ (x_1 i)) (x i) * d3 i_1 (φ (x_1 (x_2 i))) (x i) * ((∏ x_3 ∈ univ.erase i, φ (x_1 x_3) (x x_3)) * ∏ x_3 ∈ univ.erase i, φ (x_1 (x_2 x_3)) (x x_3)))) = ∑ x_1, ∑ σ, ∑ i_1, sgs u σ ^ 2 * (sgs u i_1 * ((∏ j ∈ univ.erase i, φ (σ j) (x j)) * d3 x_1 (φ (σ i)) (x i) * ((∏ j ∈ univ.erase i, φ (σ (i_1 j)) (x j)) * d3 x_1 (φ (σ (i_1 i))) (x i))))
    symm; rw [sum_comm]; refine sum_congr rfl fun _ _ => ?_
    --> x✝¹ : Perm (Fin (N + 2));  x✝ : x✝¹ ∈ univ
    --> ⊢ ∑ x_1, ∑ i_1, sgs u x✝¹ ^ 2 * (sgs u i_1 * ((∏ j ∈ univ.erase i, φ (x✝¹ j) (x j)) * d3 x_1 (φ (x✝¹ i)) (x i) * ((∏ j ∈ univ.erase i, φ (x✝¹ (i_1 j)) (x j)) * d3 x_1 (φ (x✝¹ (i_1 i))) (x i)))) = ∑ x_1, ∑ i_1, sgs u x✝¹ ^ 2 * (sgs u x_1 * (d3 i_1 (φ (x✝¹ i)) (x i) * d3 i_1 (φ (x✝¹ (x_1 i))) (x i) * ((∏ x_2 ∈ univ.erase i, φ (x✝¹ x_2) (x x_2)) * ∏ x_2 ∈ univ.erase i, φ (x✝¹ (x_1 x_2)) (x x_2))))
    rw [sum_comm]; exact sum_congr rfl fun _ _ => sum_congr rfl fun _ _ => by ring).cv (sm fun i => t i i)
  --> hT : HI volume (GG (sla u φ)) ((∑ σ, sgs u σ ^ 2) * ∑ i, t i i)
  let w := fun i j => if i = j then 0 else e i i j j - if u i = u j then e i j j i else 0
  have two : ∀ i j, HI volume (fun x : Cfg (N + 2) => 1 / ‖x i - x j‖ * sla u φ x ^ 2) (∑ σ, sgs u σ ^ 2 * w (σ i) (σ j)) := fun i j => by
    --> i j : Fin (N + 2)
    --> ⊢ HI volume (fun x => 1 / ‖x i - x j‖ * sla u φ x ^ 2) (∑ σ, sgs u σ ^ 2 * w (σ i) (σ j))
    by_cases n : i = j
    --> n : i = j
    · simpa [n, w] using hn.mul 0
    --> n : ¬i = j
    simp only [ps]
    --> ⊢ HI volume (fun x => ∑ σ, sgs u σ ^ 2 * ∑ ρ, sgs u ρ * (1 / ‖x i - x j‖ * ∏ k, φ (σ k) (x k) * φ (σ (ρ k)) (x k))) (∑ σ, sgs u σ ^ 2 * w (σ i) (σ j))
    refine (key _ fun σ ρ => hi_pr2 (fun k => hm (σ k) (σ (ρ k))) (Ne.symm n) (he _ _ _ _)).cv (sum_congr rfl fun σ _ => ?_)
    --> σ : Perm (Fin (N + 2));  x✝ : σ ∈ univ
    --> ⊢ sgs u σ ^ 2 * ∑ ρ with ∀ k ∈ {k | k ≠ i ∧ k ≠ j}, ρ k = k, sgs u ρ * e (σ i) (σ (ρ i)) (σ j) (σ (ρ j)) = sgs u σ ^ 2 * w (σ i) (σ j)
    by_cases z : sgs u σ = 0
    --> z : sgs u σ = 0
    · simp [z]
    --> z : ¬sgs u σ = 0
    have : sgs u (Equiv.swap i j) = if u i = u j then -1 else 0 := by
      split_ifs with c
      --> c : u i = u j  ⊢ sgs u (Equiv.swap i j) = -1
      · simp [sgs, sw_u u c, n]
      --> c : ¬u i = u j  ⊢ sgs u (Equiv.swap i j) = 0
      · exact if_neg fun h => c (by simpa using h j)
    rw [sum_eq_add_of_mem 1 (Equiv.swap i j) (by simp) (by simp +contextual [swap_apply_def]) (fun h => n (swap_eq_one_iff.1 h.symm))]
    --> ⊢ sgs u σ ^ 2 * (sgs u 1 * e (σ i) (σ (1 i)) (σ j) (σ (1 j)) + sgs u (Equiv.swap i j) * e (σ i) (σ ((Equiv.swap i j) i)) (σ j) (σ ((Equiv.swap i j) j))) = sgs u σ ^ 2 * w (σ i) (σ j)
    · congr 1
      --> ⊢ … + … = w (σ i) (σ j)
      simp [sgs_1, this, w, n, sgs_p u z]; /-> ⊢ (e (σ i) (σ i) (σ j) (σ j) + if u i = u j then -e (σ i) (σ j) (σ j) (σ i) else 0) = e (σ i) (σ i) (σ j) (σ j) - if u i = u j then e (σ i) (σ j) (σ j) (σ i) else 0 -/ split_ifs <;> ring
    --> ⊢ ∀ c ∈ {ρ | ∀ k ∈ {k | k ≠ i ∧ k ≠ j}, ρ k = k}, c ≠ 1 ∧ c ≠ Equiv.swap i j → sgs u c * e (σ i) (σ (c i)) (σ j) (σ (c j)) = 0
    rintro ρ r ⟨n1, n2⟩
    --> ρ : Perm (Fin (N + 2));  r : ρ ∈ {ρ | ∀ k ∈ {k | k ≠ i ∧ k ≠ j}, ρ k = k};  n1 : ρ ≠ 1
    --> n2 : ρ ≠ Equiv.swap i j  ⊢ sgs u ρ * e (σ i) (σ (ρ i)) (σ j) (σ (ρ j)) = 0
    simp at r
    --> r : ∀ (k : Fin (N + 2)), ¬k = i → ¬k = j → ρ k = k
    exfalso; clear * - r n n1 n2; have := ρ.injective; have := r (ρ i); have := r (ρ j)
    --> this✝¹ : Injective ⇑ρ;  this✝ : ¬ρ i = i → ¬ρ i = j → ρ (ρ i) = ρ i
    --> this : ¬ρ j = i → ¬ρ j = j → ρ (ρ j) = ρ j  ⊢ False
    by_cases c : ρ i = i
    --> c : ρ i = i
    · refine (n1 (Equiv.ext fun k => ?_)).elim
      --> k : Fin (N + 2)  ⊢ ρ k = 1 k
      have := r k; change ρ k = k; /-> this : ¬k = i → ¬k = j → ρ k = k -/ grind
    --> c : ¬ρ i = i
    · refine (n2 (Equiv.ext fun k => ?_)).elim
      --> k : Fin (N + 2)  ⊢ ρ k = (Equiv.swap i j) k
      have := r k; rw [swap_apply_def]; /-> this : ¬k = i → ¬k = j → ρ k = k  ⊢ ρ k = if k = i then j else if k = j then i else k -/ grind
  have hW := (HI.sum univ fun i => HI.sum univ (two i)).cv (b := (∑ σ, sgs u σ ^ 2) * ∑ i, ∑ j, w i j) (by
    --> ⊢ ∑ i, ∑ i_1, ∑ σ, sgs u σ ^ 2 * w (σ i) (σ i_1) = (∑ σ, sgs u σ ^ 2) * ∑ i, ∑ j, w i j
    rw [← sm]; refine sum_congr rfl fun i _ => ?_
    --> i : Fin (N + 2);  x✝ : i ∈ univ
    --> ⊢ ∑ i_1, ∑ σ, sgs u σ ^ 2 * w (σ i) (σ i_1) = ∑ σ, sgs u σ ^ 2 * ∑ j, w (σ i) j
    rw [sum_comm]; /-> ⊢ ∑ y, ∑ x, sgs u y ^ 2 * w (y i) (y x) = ∑ σ, sgs u σ ^ 2 * ∑ j, w (σ i) j -/ exact sum_congr rfl fun σ _ => by rw [← mul_sum, Equiv.sum_comp σ (w (σ i))])
  --> hW : HI volume (fun x => ∑ i, ∑ i_1, 1 / ‖x i - x i_1‖ * sla u φ x ^ 2) ((∑ σ, sgs u σ ^ 2) * ∑ i, ∑ j, w i j)
  have an : Anti sp (sla u φ) := fun i j n s x => by
    --> i j : Fin (N + 2);  n : i ≠ j;  s : sp i ↔ sp j;  x : Fin (N + 2) → Space
    --> ⊢ sla u φ (x ∘ ⇑(Equiv.swap i j)) = -sla u φ x
    rw [sla, ← Equiv.sum_comp (Equiv.mulRight (Equiv.swap i j)), sla, ← sum_neg_distrib]
    --> ⊢ ∑ i_1, sgs u ((Equiv.mulRight (Equiv.swap i j)) i_1) * ∏ k, φ (((Equiv.mulRight (Equiv.swap i j)) i_1) k) ((x ∘ ⇑(Equiv.swap i j)) k) = ∑ x_1, -(sgs u x_1 * ∏ k, φ (x_1 k) (x k))
    refine sum_congr rfl fun σ _ => ?_
    --> σ : Perm (Fin (N + 2));  x✝ : σ ∈ univ
    --> ⊢ sgs u ((Equiv.mulRight (Equiv.swap i j)) σ) * ∏ k, φ (((Equiv.mulRight (Equiv.swap i j)) σ) k) ((x ∘ ⇑(Equiv.swap i j)) k) = -(sgs u σ * ∏ k, φ (σ k) (x k))
    rw [← neg_mul]; congr 1
    --> ⊢ sgs u ((Equiv.mulRight (Equiv.swap i j)) σ) = -sgs u σ
    · simp [sgs, n]
      --> ⊢ (if ∀ (k : Fin (N + 2)), u (σ ((Equiv.swap i j) k)) = u k then -↑↑(Perm.sign σ) else 0) = -if ∀ (k : Fin (N + 2)), u (σ k) = u k then ↑↑(Perm.sign σ) else 0
      have : (∀ k, u (σ (Equiv.swap i j k)) = u k) ↔ ∀ k, u (σ k) = u k := (Equiv.swap i j).forall_congr (by simp [sw_u u (hu i j s)])
      simp only [this]; /-> ⊢ (if ∀ (k : Fin (N + 2)), u (σ k) = u k then -↑↑(Perm.sign σ) else 0) = … -/ split_ifs <;> simp
    --> ⊢ ∏ k, φ (((Equiv.mulRight (Equiv.swap i j)) σ) k) ((x ∘ ⇑(Equiv.swap i j)) k) = ∏ k, φ (σ k) (x k)
    · exact Equiv.prod_comp (Equiv.swap i j) fun k => φ (σ k) (x k)
  have := h.cut ss an hn hT.i ((((hT.add hW).mul (1 / 2)).sub (hV.mul Z)).cg fun x => by
    --> x : Cfg (N + 2)
    --> ⊢ 1 / 2 * (GG (sla u φ) x + ∑ i, ∑ i_1, 1 / ‖x i - x i_1‖ * sla u φ x ^ 2) - Z * ∑ i, vn (x i) * sla u φ x ^ 2 = ed Z (sla u φ) x
    simp only [ed, pot, rep, sum_sub_distrib, ← mul_sum, ← sum_mul]; /-> ⊢ 1 / 2 * (GG (sla u φ) x + (∑ i, ∑ i_1, 1 / ‖x i - x i_1‖) * sla u φ x ^ 2) - Z * ((∑ i, vn (x i)) * sla u φ x ^ 2) = GG (sla u φ) x / 2 + (1 / 2 * ∑ i, ∑ j, 1 / ‖x i - x j‖ - Z * ∑ i, vn (x i)) * sla u φ x ^ 2 -/ ring)
  --> this : E * ∑ σ, sgs u σ ^ 2 ≤ 1 / 2 * ((∑ σ, sgs u σ ^ 2) * ∑ i, t i i + (∑ σ, sgs u σ ^ 2) * ∑ i, ∑ j, w i j) - Z * ((∑ σ, sgs u σ ^ 2) * ∑ i, v i i)
  exact le_of_mul_le_mul_right (this.trans_eq (by simp only [w]; ring)) K0
end
end
end PartT1

section PartT2
variable {N : ℕ} {ψ : Cfg N → ℝ} {Z : ℝ}
section
open scoped Real
def gs (p : ℝ) (A y : Space) := Real.exp (-p * q2 A y)
lemma gs_mul {q p : ℝ} (h : 0 < q + p) (A B y) : gs q A y * gs p B y = Real.exp (-(q * p / (q + p)) * q2 B A) * gs (q + p) ((q + p)⁻¹ • (q • A + p • B)) y := by
  simp only [gs, ← Real.exp_add, q2_eq, mul_sum, ← sum_add_distrib]
  --> ⊢ rexp (∑ x, (-q * (y.ofLp x - A.ofLp x) ^ 2 + -p * (y.ofLp x - B.ofLp x) ^ 2)) = rexp (∑ x, (-(q * p / (q + p)) * (A.ofLp x - B.ofLp x) ^ 2 + -(q + p) * (y.ofLp x - ((q + p)⁻¹ • (q • A + p • B)).ofLp x) ^ 2))
  congr 1; refine sum_congr rfl fun k _ => ?_
  --> k : Fin 3;  x✝ : k ∈ univ
  --> ⊢ -q * (y.ofLp k - A.ofLp k) ^ 2 + -p * (y.ofLp k - B.ofLp k) ^ 2 = -(q * p / (q + p)) * (A.ofLp k - B.ofLp k) ^ 2 + -(q + p) * (y.ofLp k - ((q + p)⁻¹ • (q • A + p • B)).ofLp k) ^ 2
  simp only [PiLp.smul_apply, PiLp.add_apply, smul_eq_mul]; field_simp; /-> ⊢ (-(q * (y.ofLp k - A.ofLp k) ^ 2) + -(p * (y.ofLp k - B.ofLp k) ^ 2)) * (q + p) = -(q * p * (A.ofLp k - B.ofLp k) ^ 2) + -(y.ofLp k * (q + p) - (q * A.ofLp k + p * B.ofLp k)) ^ 2 -/ ring
lemma g1_0 {p : ℝ} (h : 0 < p) : HI volume (fun t : ℝ => Real.exp (-p * t ^ 2)) √(π / p) := ⟨integrable_exp_neg_mul_sq h, integral_gaussian p⟩
lemma g1_2 {p : ℝ} (h : 0 < p) (a b : ℝ) : HI volume (fun t : ℝ => (t + a) * (t + b) * Real.exp (-p * t ^ 2)) ((1 / (2 * p) + a * b) * √(π / p)) := …  -- left out, as it's proved elsewhere
lemma gs_pr (p A y) : gs p A y = ∏ k, Real.exp (-p * (y k - A k) ^ 2) := by rw [gs, q2_eq, mul_sum, Real.exp_sum]
lemma gs_hi {p : ℝ} (h : 0 < p) (A) : HI volume (gs p A) (gv p) :=
  (((hi_pr fun k => (g1_0 h).mpr (measurePreserving_sub_right volume (A k))).mpr (PiLp.volume_preserving_ofLp (Fin 3))).cg fun y => (gs_pr p A y).symm).cv (by rw [prod_const]; /-> ⊢ √(π / p) ^ #univ = gv p -/ rfl)
lemma gs_m {p : ℝ} (h : 0 < p) (A B C : Space) (k) : HI volume (fun y : Space => (y k - A k) * (y k - B k) * gs p C y) ((1 / (2 * p) + (C k - A k) * (C k - B k)) * gv p) := by
  refine (((hi_pr1 (fun k => (g1_0 h).mpr (measurePreserving_sub_right volume (C k))) k ((g1_2 h (C k - A k) (C k - B k)).mpr (measurePreserving_sub_right volume (C k)))).mpr (PiLp.volume_preserving_ofLp (Fin 3))).cg fun y => ?_).cv ?_
  --> y : WithLp 2 (Fin 3 → ℝ)
  --> ⊢ (y.ofLp k - C.ofLp k + (C.ofLp k - A.ofLp k)) * (y.ofLp k - C.ofLp k + (C.ofLp k - B.ofLp k)) * rexp (-p * (y.ofLp k - C.ofLp k) ^ 2) * ∏ k ∈ univ.erase k, rexp (-p * (y.ofLp k - C.ofLp k) ^ 2) = …
  · rw [gs_pr, ← mul_prod_erase _ _ (mem_univ k)]; /-> ⊢ … = … * (rexp (-p * (y.ofLp k - C.ofLp k) ^ 2) * ∏ x ∈ univ.erase k, rexp (-p * (y.ofLp x - C.ofLp x) ^ 2)) -/ ring
  --> ⊢ … * √(π / p) * ∏ k ∈ univ.erase k, √(π / p) = (1 / (2 * p) + (C.ofLp k - A.ofLp k) * (C.ofLp k - B.ofLp k)) * gv p
  · rw [prod_const, show #(univ.erase k) = 2 by simp, gv]; /-> ⊢ … * √(π / p) ^ 2 = … * √(π / p) ^ 3 -/ ring
def gJ (q p d : ℝ) := Real.exp (-(q * p / (q + p)) * d) * gv (q + p)
lemma gJ_nn (q p d) : 0 ≤ gJ q p d := by unfold gJ gv; positivity
lemma gs_gs {q p : ℝ} (h : 0 < q + p) (A B) : HI volume (fun y => gs q A y * gs p B y) (gJ q p (q2 B A)) :=
  ((gs_hi h _).mul _).cg fun y => (gs_mul h A B y).symm
def gP (x u : ℝ) := ∫ s in 0..u, Real.exp (-x * s ^ 2)
lemma gP_d (x u) : HasDerivAt (gP x) (Real.exp (-x * u ^ 2)) u :=
  (Continuous.integral_hasStrictDerivAt (f := fun s : ℝ => Real.exp (-x * s ^ 2)) (by fun_prop) 0 u).hasDerivAt
lemma gP_e (x u) : gP x u = u * boys 0 (x * u ^ 2) := by
  have := intervalIntegral.smul_integral_comp_mul_left (fun s : ℝ => Real.exp (-x * s ^ 2)) u (a := 0) (b := 1)
  simp only [mul_zero, mul_one] at this
  rw [gP, ← this]; simp [boys, mul_pow, mul_assoc]
lemma gJ_d {q p : ℝ} (hq : 0 < q) (hp : 0 < p) (d t : ℝ) : HasDerivAt (fun t => √π ^ 3 / q * gP (q * p * d) (t / √(q + p * t ^ 2))) (gJ q (p * t ^ 2) d) t := by
  have z : 0 < q + p * t ^ 2 := by positivity
  have s := Real.sqrt_pos.2 z
  --> s : 0 < √(q + p * t ^ 2)
  have e := Real.sq_sqrt z.le
  --> e : √(q + p * t ^ 2) ^ 2 = q + p * t ^ 2
  refine (((gP_d _ _).comp t ((hasDerivAt_id' t).fun_div ((((hasDerivAt_pow 2 t).const_mul p).const_add q).sqrt z.ne') s.ne')).const_mul _).congr_deriv ?_
  --> ⊢ √π ^ 3 / q * (rexp (-(q * p * d) * (t / √(q + p * t ^ 2)) ^ 2) * ((1 * √(q + p * t ^ 2) - t * (p * (↑2 * t ^ (2 - 1)) / (2 * √(q + p * t ^ 2)))) / √(q + p * t ^ 2) ^ 2)) = gJ q (p * t ^ 2) d
  rw [gJ, gv, Real.sqrt_div Real.pi_pos.le, show -(q * p * d) * (t / √(q + p * t ^ 2)) ^ 2 = -(q * (p * t ^ 2) / (q + p * t ^ 2)) * d by rw [div_pow, e]; /-> ⊢ -(q * p * d) * (t ^ 2 / (q + p * t ^ 2)) = -(q * (p * t ^ 2) / (q + p * t ^ 2)) * d -/ ring]
  --> ⊢ √π ^ 3 / q * (rexp (-(q * (p * t ^ 2) / (q + p * t ^ 2)) * d) * …) = rexp (-(q * (p * t ^ 2) / (q + p * t ^ 2)) * d) * (√π / √(q + p * t ^ 2)) ^ 3
  generalize √(q + p * t ^ 2) = r at *
  --> r : ℝ;  s : 0 < r;  e : r ^ 2 = q + p * t ^ 2
  --> ⊢ √π ^ 3 / q * (… * ((1 * r - t * (p * (↑2 * t ^ (2 - 1)) / (2 * r))) / r ^ 2)) = … * (√π / r) ^ 3
  obtain rfl : q = r ^ 2 - p * t ^ 2 := by linarith
  --> ⊢ √π ^ 3 / (r ^ 2 - p * t ^ 2) * (rexp (-((r ^ 2 - p * t ^ 2) * (p * t ^ 2) / (r ^ 2 - p * t ^ 2 + p * t ^ 2)) * d) * …) = rexp (-((r ^ 2 - p * t ^ 2) * (p * t ^ 2) / (r ^ 2 - p * t ^ 2 + p * t ^ 2)) * d) * (√π / r) ^ 3
  generalize Real.exp _ = x
  --> x : ℝ  ⊢ √π ^ 3 / (r ^ 2 - p * t ^ 2) * (x * …) = x * (√π / r) ^ 3
  rw [div_mul_eq_mul_div, div_eq_iff hq.ne']; field_simp; norm_num; /-> ⊢ x * (r ^ 2 * 2 - t * p * 2 * t) = x * 2 * (r ^ 2 - t ^ 2 * p) -/ ring
lemma gs_cont : Continuous fun x : ℝ × Space × Space => gs x.1 x.2.1 x.2.2 := by unfold gs q2; /-> ⊢ Continuous fun x => rexp (-x.1 * ‖x.2.2 - x.2.1‖ ^ 2) -/ fun_prop
lemma gs_nn (p A y) : 0 ≤ gs p A y := (Real.exp_pos _).le
lemma gs_v {q : ℝ} (h : 0 < q) (A B : Space) : HI volume (fun y => 1 / ‖y - B‖ * gs q A y) (2 * π / q * boys 0 (q * q2 B A)) := by
  have l : Tendsto (fun t : ℝ => t / √(q + 1 * t ^ 2)) atTop (𝓝 1) := by
    have := (((tendsto_inv_atTop_zero.pow 2).const_mul q).add_const 1).sqrt.inv₀ (by simp)
    --> this : Tendsto (fun x => (√(q * x⁻¹ ^ 2 + 1))⁻¹) atTop (𝓝 (√(q * 0 ^ 2 + 1))⁻¹)
    rw [show (√(q * 0 ^ 2 + 1))⁻¹ = 1 by simp] at this
    --> this : Tendsto (fun x => (√(q * x⁻¹ ^ 2 + 1))⁻¹) atTop (𝓝 1)
    refine this.congr' ((eventually_gt_atTop 0).mono fun t t0 => ?_)
    --> t : ℝ;  t0 : 0 < t  ⊢ (√(q * t⁻¹ ^ 2 + 1))⁻¹ = (fun t => t / √(q + 1 * t ^ 2)) t
    dsimp only
    --> ⊢ (√(q * t⁻¹ ^ 2 + 1))⁻¹ = t / √(q + 1 * t ^ 2)
    rw [show q * t⁻¹ ^ 2 + 1 = (q + 1 * t ^ 2) / t ^ 2 by field_simp, Real.sqrt_div' _ (sq_nonneg _), Real.sqrt_sq t0.le, inv_div]
  have l := ((gP_d (q * 1 * q2 B A) 1).continuousAt.tendsto.comp l).const_mul (√π ^ 3 / q)
  --> l : Tendsto (fun x => √π ^ 3 / q * (gP (q * 1 * q2 B A) ∘ fun t => t / √(q + 1 * t ^ 2)) x) atTop (𝓝 (√π ^ 3 / q * gP (q * 1 * q2 B A) 1))
  have d := fun t (_ : t ∈ Set.Ici (0 : ℝ)) => gJ_d h one_pos (q2 B A) t
  --> d : ∀ t ∈ Set.Ici 0, HasDerivAt (fun t => √π ^ 3 / q * gP (q * 1 * q2 B A) (t / √(q + 1 * t ^ 2))) (gJ q (1 * t ^ 2) (q2 B A)) t
  have := ((HI.ton ⟨integrableOn_Ioi_deriv_of_nonneg' d (fun _ _ => gJ_nn ..) l, integral_Ioi_of_hasDerivAt_of_nonneg' d (fun _ _ => gJ_nn ..) l⟩
    (fun t => gs_gs (by positivity) A B) (by unfold gs q2; fun_prop) fun _ _ => mul_nonneg (gs_nn ..) (gs_nn ..)).outr).mul (2 / √π)
  --> this : HI volume (fun x => 2 / √π * ∫ (x_1 : ℝ) in Set.Ioi 0, gs q A (x_1, x).2 * gs (1 * (x_1, x).1 ^ 2) B (x_1, x).2) (2 / √π * (√π ^ 3 / q * gP (q * 1 * q2 B A) 1 - √π ^ 3 / q * gP (q * 1 * q2 B A) (0 / √(q + 1 * 0 ^ 2))))
  refine (this.cg fun y => ?_).cv ?_
  --> y : Space
  --> ⊢ 2 / √π * ∫ (x : ℝ) in Set.Ioi 0, gs q A (x, y).2 * gs (1 * (x, y).1 ^ 2) B (x, y).2 = 1 / ‖y - B‖ * gs q A y
  · simp only [integral_const_mul, show ∀ t : ℝ, gs (1 * t ^ 2) B y = Real.exp (-‖y - B‖ ^ 2 * t ^ 2) from fun t => by rw [gs, q2]; congr 1; /-> t : ℝ  ⊢ -(1 * t ^ 2) * ‖y - B‖ ^ 2 = -‖y - B‖ ^ 2 * t ^ 2 -/ ring]
    --> ⊢ 2 / √π * (gs q A y * ∫ (a : ℝ) in Set.Ioi 0, rexp (-‖y - B‖ ^ 2 * a ^ 2)) = 1 / ‖y - B‖ * gs q A y
    rw [integral_gaussian_Ioi, Real.sqrt_div Real.pi_pos.le, Real.sqrt_sq (norm_nonneg _)]; /-> ⊢ 2 / √π * (gs q A y * (√π / ‖y - B‖ / 2)) = 1 / ‖y - B‖ * gs q A y -/ field_simp
  --> ⊢ 2 / √π * (√π ^ 3 / q * gP (q * 1 * q2 B A) 1 - √π ^ 3 / q * gP (q * 1 * q2 B A) (0 / √(q + 1 * 0 ^ 2))) = 2 * π / q * boys 0 (q * q2 B A)
  · simp [gP_e]; field_simp; rw [Real.sq_sqrt Real.pi_pos.le]; /-> ⊢ π * boys 0 (q * q2 B A) = boys 0 (q * q2 B A) * π -/ try ring
lemma gs_e {q p : ℝ} (hq : 0 < q) (hp : 0 < p) (A B : Space) :
    HI (volume.prod volume) (fun x : Space × Space => gs q A x.1 * (1 / ‖x.2 - x.1‖ * gs p B x.2)) (er p q (q2 B A)) := by
  refine HI.ton ?_ (fun x => (gs_v hp B x).mul (gs q A x)) (by unfold gs q2; fun_prop) fun _ _ => by unfold gs; /-> ⊢ 0 ≤ rexp (-q * q2 A x✝¹) * (1 / ‖x✝ - x✝¹‖ * rexp (-p * q2 B x✝)) -/ positivity
  --> ⊢ HI volume (fun x => gs q A x * (2 * π / p * boys 0 (p * q2 x B))) (er p q (q2 B A))
  have d := gJ_d hq hp (q2 B A)
  --> d : ∀ (t : ℝ), HasDerivAt (fun t => √π ^ 3 / q * gP (q * p * q2 B A) (t / √(q + p * t ^ 2))) (gJ q (p * t ^ 2) (q2 B A)) t
  have i := intervalIntegral.intervalIntegrable_deriv_of_nonneg (a := 0) (b := 1) (fun t _ => (d t).continuousAt.continuousWithinAt) (fun t _ => d t) fun _ _ => gJ_nn ..
  --> i : IntervalIntegrable (fun t => gJ q (p * t ^ 2) (q2 B A)) volume 0 1
  have := ((HI.ton ⟨i.1, (intervalIntegral.integral_of_le zero_le_one).symm.trans (intervalIntegral.integral_eq_sub_of_hasDerivAt (fun t _ => d t) i)⟩
    (fun t => gs_gs (by positivity) A B) (by unfold gs q2; fun_prop) fun _ _ => mul_nonneg (gs_nn ..) (gs_nn ..)).outr).mul (2 * π / p)
  --> this : HI volume (fun x => 2 * π / p * ∫ (x_1 : ℝ) in Set.Ioc 0 1, gs q A (x_1, x).2 * gs (p * (x_1, x).1 ^ 2) B (x_1, x).2 ∂volume) (2 * π / p * (√π ^ 3 / q * gP (q * p * q2 B A) (1 / √(q + p * 1 ^ 2)) - √π ^ 3 / q * gP (q * p * q2 B A) (0 / √(q + p * 0 ^ 2))))
  refine (this.cg fun y => ?_).cv ?_
  --> y : Space
  --> ⊢ 2 * π / p * ∫ (x : ℝ) in Set.Ioc 0 1, gs q A (x, y).2 * gs (p * (x, y).1 ^ 2) B (x, y).2 ∂volume = gs q A y * (2 * π / p * boys 0 (p * q2 y B))
  · simp only [integral_const_mul, show ∀ t : ℝ, gs (p * t ^ 2) B y = t ^ (2 * 0) * Real.exp (-(p * q2 y B) * t ^ 2) from fun t => by rw [gs, q2, q2, norm_sub_rev]; simp; /-> t : ℝ  ⊢ p * t ^ 2 * ‖B - y‖ ^ 2 = p * ‖B - y‖ ^ 2 * t ^ 2 -/ ring]
    --> ⊢ 2 * π / p * (gs q A y * ∫ (a : ℝ) in Set.Ioc 0 1, a ^ (2 * 0) * rexp (-(p * q2 y B) * a ^ 2) ∂volume) = …
    rw [boys, intervalIntegral.integral_of_le zero_le_one]; /-> ⊢ … = gs q A y * (2 * π / p * ∫ (x : ℝ) in Set.Ioc 0 1, x ^ (2 * 0) * rexp (-(p * q2 y B) * x ^ 2) ∂volume) -/ ring
  --> ⊢ 2 * π / p * (√π ^ 3 / q * gP (q * p * q2 B A) (1 / √(q + p * 1 ^ 2)) - √π ^ 3 / q * gP (q * p * q2 B A) (0 / √(q + p * 0 ^ 2))) = er p q (q2 B A)
  · simp only [gP_e, er, zero_div, zero_mul, mul_zero, sub_zero, one_pow, mul_one]
    --> ⊢ 2 * π / p * (√π ^ 3 / q * (1 / √(q + p) * boys 0 (q * p * q2 B A * (1 / √(q + p)) ^ 2))) = 2 * π / p * (gv q * √(q / (q + p)) * boys 0 (q * p / (q + p) * q2 B A))
    rw [show q * p * q2 B A * (1 / √(q + p)) ^ 2 = q * p / (q + p) * q2 B A by rw [div_pow, Real.sq_sqrt (by positivity)]; ring, gv, Real.sqrt_div Real.pi_pos.le, Real.sqrt_div hq.le]
    --> ⊢ 2 * π / p * (√π ^ 3 / q * (1 / √(q + p) * boys 0 (q * p / (q + p) * q2 B A))) = 2 * π / p * ((√π / √q) ^ 3 * (√q / √(q + p)) * boys 0 (q * p / (q + p) * q2 B A))
    generalize boys _ _ = b
    --> b : ℝ
    --> ⊢ 2 * π / p * (√π ^ 3 / q * (1 / √(q + p) * b)) = 2 * π / p * ((√π / √q) ^ 3 * (√q / √(q + p)) * b)
    field_simp; rw [Real.sq_sqrt hq.le]; /-> ⊢ b * q = q * b -/ try ring
lemma q2_ax (a b) : q2 (ax b) (ax a) = (a - b) ^ 2 := by simp [q2_eq, ax, Fin.sum_univ_three]
def gb (a : ℕ) := gs (ga a) (ax (gz a))
lemma gb_sm (a) : ContDiff ℝ (⊤ : ℕ∞) (gb a) := (contDiff_const.mul (q2_sm _)).exp
def bf (x y : ℕ → ℝ) (M : ℕ → ℕ → ℝ) := ∑ a ∈ range nG, ∑ b ∈ range nG, x a * y b * M a b
lemma HI.bf {α : Type} [MeasurableSpace α] {μ : Measure α} {F : ℕ → ℕ → α → ℝ} {M : ℕ → ℕ → ℝ} (h : ∀ a < nG, ∀ b < nG, HI μ (F a b) (M a b)) (x y) :
    HI μ (fun t => bf x y fun a b => F a b t) (bf x y M) :=
  HI.sum' _ fun a ha => HI.sum' _ fun b hb => (h a (mem_range.1 ha) b (mem_range.1 hb)).mul _
lemma bf_sy (x y) : bf x y gS = bf y x gS := by
  rw [bf, sum_comm]; refine sum_congr rfl fun a _ => sum_congr rfl fun b _ => ?_
  --> a : ℕ;  x✝¹ : a ∈ range nG;  b : ℕ;  x✝ : b ∈ range nG  ⊢ x b * y a * gS b a = y a * x b * gS a b
  simp only [gS, gK, gp]; /-> ⊢ x b * y a * (rexp (-(ga b * ga a / (ga b + ga a)) * (gz b - gz a) ^ 2) * gv (ga b + ga a)) = y a * x b * (rexp (-(ga a * ga b / (ga a + ga b)) * (gz a - gz b) ^ 2) * gv (ga a + ga b)) -/ ring_nf
lemma gram {x y : ℕ → ℕ → ℝ} {K : ℕ} (p : 0 < bf (x K) (x K) gS) (e : ∀ i a, y i a = if i = K then x K a / √(bf (x K) (x K) gS) else x i a - bf (x i) (x K) gS / bf (x K) (x K) gS * x K a)
    (h : ∀ i < K, ∀ j, bf (x i) (x j) gS = if j = i then 1 else 0) : ∀ i < K + 1, ∀ j, bf (y i) (y j) gS = if j = i then 1 else 0 := by
  have l : ∀ i z, bf (y i) z gS = if i = K then bf (x K) z gS / √(bf (x K) (x K) gS) else bf (x i) z gS - bf (x i) (x K) gS / bf (x K) (x K) gS * bf (x K) z gS := fun i z => by
    --> i : ℕ;  z : ℕ → ℝ
    --> ⊢ bf (y i) z gS = if i = K then bf (x K) z gS / √(bf (x K) (x K) gS) else bf (x i) z gS - bf (x i) (x K) gS / bf (x K) (x K) gS * bf (x K) z gS
    rw [bf]; simp only [e]
    --> ⊢ ∑ x_1 ∈ range nG, ∑ x_2 ∈ range nG, (if i = K then x K x_1 / √(bf (x K) (x K) gS) else x i x_1 - … * x K x_1) * z x_2 * gS x_1 x_2 = if i = K then bf (x K) z gS / √(bf (x K) (x K) gS) else bf (x i) z gS - bf (x i) (x K) gS / bf (x K) (x K) gS * bf (x K) z gS
    generalize bf (x K) (x K) gS = u; generalize bf (x i) (x K) gS = v
    --> u v : ℝ
    --> ⊢ ∑ x_1 ∈ range nG, ∑ x_2 ∈ range nG, (if i = K then x K x_1 / √u else x i x_1 - v / u * x K x_1) * z x_2 * gS x_1 x_2 = if i = K then bf (x K) z gS / √u else bf (x i) z gS - v / u * bf (x K) z gS
    split_ifs <;> simp only [bf, sum_div, mul_sum, ← sum_sub_distrib] <;> exact sum_congr rfl fun a _ => sum_congr rfl fun b _ => by ring
  intro i hi j
  --> i : ℕ;  hi : i < K + 1;  j : ℕ
  rw [l]; simp only [bf_sy (x _) (y j), l]
  rcases Nat.lt_succ_iff_lt_or_eq.1 hi with c | rfl
  --> c : i < K  ⊢ (long)
  · simp +contextual [c.ne, c.ne', h i c, bf_sy (x j) (x i), bf_sy (x K) (x i)]
  --> p : 0 < bf (x i) (x i) gS
  --> e : ∀ (i_1 a : ℕ), y i_1 a = if i_1 = i then x i a / √(bf (x i) (x i) gS) else x i_1 a - bf (x i_1) (x i) gS / bf (x i) (x i) gS * x i a
  --> h : ∀ i_1 < i, ∀ (j : ℕ), bf (x i_1) (x j) gS = if j = i_1 then 1 else 0
  --> l : ∀ (i_1 : ℕ) (z : ℕ → ℝ), bf (y i_1) z gS = if i_1 = i then bf (x i) z gS / √(bf (x i) (x i) gS) else bf (x i_1) z gS - bf (x i_1) (x i) gS / bf (x i) (x i) gS * bf (x i) z gS
  --> hi : i < i + 1  ⊢ (long)
  · simp only [if_true]; split_ifs
    --> h✝ : j = i  ⊢ bf (x i) (x i) gS / √(bf (x i) (x i) gS) / √(bf (x i) (x i) gS) = 1
    · rw [div_div, Real.mul_self_sqrt p.le, div_self p.ne']
    --> h✝ : ¬j = i
    --> ⊢ (bf (x j) (x i) gS - bf (x j) (x i) gS / bf (x i) (x i) gS * bf (x i) (x i) gS) / √(bf (x i) (x i) gS) = 0
    · simp [p.ne']
lemma trial (H : Facts) {E} (h : LB Z (up 8 4) E) : E ≤ TT - Z * TV := by
  have pp : ∀ a < nG, ∀ b < nG, 0 < gp a b := fun a ha b hb => add_pos (f_ga H a ha) (f_ga H b hb)
  have gm : ∀ a < nG, ∀ b < nG, ∀ y, gb a y * gb b y = gK a b * gs (gp a b) (ax (gc a b)) y := fun a ha b hb y => by
    --> a : ℕ;  ha : a < nG;  b : ℕ;  hb : b < nG;  y : Space
    --> ⊢ gb a y * gb b y = gK a b * gs (gp a b) (ax (gc a b)) y
    rw [gb, gb, gs_mul (pp a ha b hb), q2_ax]; congr 2
    --> ⊢ (ga a + ga b)⁻¹ • (ga a • ax (gz a) + ga b • ax (gz b)) = ax (gc a b)
    ext k; fin_cases k <;> simp [ax, gc, gp]; /-> ⊢ (ga a + ga b)⁻¹ * (ga a * gz a) + (ga a + ga b)⁻¹ * (ga b * gz b) = (ga a * gz a + ga b * gz b) / (ga a + ga b) -/ ring
  let φ := fun (i : Fin 8) y => ∑ a ∈ range nG, co i a * gb a y
  have bm : ∀ (x y f g : ℕ → ℝ), (bf x y fun a b => f a * g b) = (∑ a ∈ range nG, x a * f a) * ∑ a ∈ range nG, y a * g a := fun x y f g => by
    --> x y f g : ℕ → ℝ
    --> ⊢ (bf x y fun a b => f a * g b) = (∑ a ∈ range nG, x a * f a) * ∑ a ∈ range nG, y a * g a
    rw [sum_mul_sum]; /-> ⊢ (bf x y fun a b => f a * g b) = ∑ i ∈ range nG, ∑ j ∈ range nG, x i * f i * (y j * g j) -/ exact sum_congr rfl fun a _ => sum_congr rfl fun b _ => by ring
  have bc : ∀ x y (c : ℝ) (M : ℕ → ℕ → ℝ), (bf x y fun a b => c * M a b) = c * bf x y M := fun x y c M => by simp only [bf, mul_sum, mul_left_comm c]
  have dφ : ∀ i k y, d3 k (φ i) y = ∑ a ∈ range nG, co i a * d3 k (gb a) y := fun i k y =>
    (Dv_line (smd (ContDiff.sum fun a _ => contDiff_const.mul (gb_sm a)) y) _).unique (HasDerivAt.fun_sum fun a _ => (Dv_line (smd (gb_sm a) y) _).const_mul _)
  have dg : ∀ a k y, d3 k (gb a) y = gb a y * (-ga a * 1) * (2 * (y k - ax (gz a) k)) := fun a k y => by
    --> a : ℕ;  k : Fin 3;  y : Space
    --> ⊢ d3 k (gb a) y = gb a y * (-ga a * 1) * (2 * (y.ofLp k - (ax (gz a)).ofLp k))
    rw [← q2_d]; /-> ⊢ d3 k (gb a) y = gb a y * (-ga a * 1) * Dv (ek k) (q2 (ax (gz a))) y -/ exact Dv_comp (u := fun t => Real.exp (-ga a * t)) (smd (q2_sm _) y) ((hasDerivAt_id' _).const_mul _).exp _
  refine (slater (u := fun i => i.val / 4) (by decide) h (φ := φ) (fun i => ContDiff.sum fun a _ => contDiff_const.mul (gb_sm a))
    (m := fun i j => bf (co i) (co j) gS) (t := fun i j => bf (co i) (co j) gT) (v := fun i j => bf (co i) (co j) gV) (e := fun i j k l => e4 i j k l)
    (fun i j => ?_) (fun i j e => ?_) (fun i j => ?_) (fun i j => ?_) fun i j k l => ?_).trans_eq ?_
  --> i j : Fin (6 + 2)  ⊢ HI volume (fun y => φ i y * φ j y) (bf (co ↑i) (co ↑j) gS)
  · exact (HI.bf (fun a ha b hb => ((gs_hi (pp a ha b hb) _).mul _).cg fun y => (gm a ha b hb y).symm) _ _).cg fun y => bm ..
  --> i j : Fin (6 + 2);  e : ↑i / 4 = ↑j / 4  ⊢ bf (co ↑i) (co ↑j) gS = if j = i then 1 else 0
  · obtain ⟨p0, p1, p2, p3⟩ := f_ip H (i / 4) (by omega)
    --> p0 : 0 < ip0 (↑i / 4) 0 0;  p1 : 0 < ip1 (↑i / 4) 1 1;  p2 : 0 < ip2 (↑i / 4) 2 2
    --> p3 : 0 < ip3 (↑i / 4) 3 3
    have := gram (x := co3 (i / 4)) (y := co4 (i / 4)) p3 (fun _ _ => rfl) (gram (x := co2 (i / 4)) p2 (fun _ _ => rfl) (gram (x := co1 (i / 4)) p1 (fun _ _ => rfl)
      (gram (x := co0 (i / 4)) p0 (fun _ _ => rfl) (by simp)))) (i % 4) (by omega) (j % 4)
    --> this : bf (co4 (↑i / 4) (↑i % 4)) (co4 (↑i / 4) (↑j % 4)) gS = if ↑j % 4 = ↑i % 4 then 1 else 0
    change bf (co4 _ _) (co4 _ _) gS = _
    --> ⊢ bf (co4 (↑i / 4) (↑i % 4)) (co4 (↑j / 4) (↑j % 4)) gS = if j = i then 1 else 0
    rw [← e, this]; /-> ⊢ (if ↑j % 4 = ↑i % 4 then 1 else 0) = if j = i then 1 else 0 -/ exact if_congr (by omega) rfl rfl
  --> i j : Fin (6 + 2)  ⊢ HI volume (fun y => ∑ k, d3 k (φ i) y * d3 k (φ j) y) (bf (co ↑i) (co ↑j) gT)
  · refine (HI.bf (F := fun a b y => ∑ k, d3 k (gb a) y * d3 k (gb b) y) (fun a ha b hb => ?_) _ _).cg fun y => ?_
    --> a : ℕ;  ha : a < nG;  b : ℕ;  hb : b < nG
    --> ⊢ HI volume (fun y => ∑ k, d3 k (gb a) y * d3 k (gb b) y) (gT a b)
    · refine (HI.sum univ fun k => ((gs_m (pp a ha b hb) (ax (gz a)) (ax (gz b)) (ax (gc a b)) k).mul (4 * ga a * ga b * gK a b)).cg fun y => ?_).cv ?_
      --> k : Fin 3;  y : Space
      --> ⊢ 4 * ga a * ga b * gK a b * ((y.ofLp k - (ax (gz a)).ofLp k) * (y.ofLp k - (ax (gz b)).ofLp k) * gs (gp a b) (ax (gc a b)) y) = d3 k (gb a) y * d3 k (gb b) y
      · rw [dg, dg]; /-> ⊢ … = gb a y * (-ga a * 1) * (2 * (y.ofLp k - (ax (gz a)).ofLp k)) * (gb b y * (-ga b * 1) * (2 * (y.ofLp k - (ax (gz b)).ofLp k))) -/ linear_combination -(4 * ga a * ga b * (y k - ax (gz a) k) * (y k - ax (gz b) k)) * gm a ha b hb y
      --> ⊢ ∑ i, 4 * ga a * ga b * gK a b * ((1 / (2 * gp a b) + ((ax (gc a b)).ofLp i - (ax (gz a)).ofLp i) * ((ax (gc a b)).ofLp i - (ax (gz b)).ofLp i)) * gv (gp a b)) = gT a b
      · simp [Fin.sum_univ_three, ax, gT, gS]; /-> ⊢ 4 * ga a * ga b * gK a b * ((gp a b)⁻¹ * 2⁻¹ * gv (gp a b)) + 4 * ga a * ga b * gK a b * ((gp a b)⁻¹ * 2⁻¹ * gv (gp a b)) + 4 * ga a * ga b * gK a b * (((gp a b)⁻¹ * 2⁻¹ + (gc a b - gz a) * (gc a b - gz b)) * gv (gp a b)) = 4 * ga a * ga b * (3 / (2 * gp a b) + (gc a b - gz a) * (gc a b - gz b)) * (gK a b * gv (gp a b)) -/ ring
    --> y : Space
    --> ⊢ (bf (co ↑i) (co ↑j) fun a b => ∑ k, d3 k (gb a) y * d3 k (gb b) y) = ∑ k, d3 k (φ i) y * d3 k (φ j) y
    · simp only [dφ, ← bm]; /-> ⊢ … = ∑ x, bf (co ↑i) (co ↑j) fun a b => d3 x (gb a) y * d3 x (gb b) y -/ simp only [bf, Fin.sum_univ_three, mul_add, sum_add_distrib]
  --> i j : Fin (6 + 2)  ⊢ HI volume (fun y => vn y * (φ i y * φ j y)) (bf (co ↑i) (co ↑j) gV)
  · refine (HI.bf (F := fun a b y => vn y * (gb a y * gb b y)) (fun a ha b hb => ?_) _ _).cg fun y => by rw [bc, bm]
    --> a : ℕ;  ha : a < nG;  b : ℕ;  hb : b < nG  ⊢ HI volume (fun y => vn y * (gb a y * gb b y)) (gV a b)
    have v := fun z => (gs_v (pp a ha b hb) (ax (gc a b)) (ax z)).mul (gK a b)
    --> v : ∀ (z : ℝ), HI volume (fun x => gK a b * (1 / ‖x - ax z‖ * gs (gp a b) (ax (gc a b)) x)) (gK a b * (2 * π / gp a b * boys 0 (gp a b * q2 (ax z) (ax (gc a b)))))
    simp only [q2_ax] at v
    --> v : ∀ (z : ℝ), HI volume … (gK a b * (2 * π / gp a b * boys 0 (gp a b * (gc a b - z) ^ 2)))
    exact (((((v _).mul _).add ((v _).mul _)).add ((v _).mul _)).add ((v _).mul _)).cg fun y => by rw [gm a ha b hb, vn]; /-> y : Space  ⊢ (long) -/ ring
  --> i j k l : Fin (6 + 2)
  --> ⊢ HI (volume.prod volume) (fun p => φ i p.1 * φ j p.1 * (1 / ‖p.2 - p.1‖ * (φ k p.2 * φ l p.2))) (e4 ↑i ↑j ↑k ↑l)
  · refine (HI.bf (F := fun a b (p : Space × Space) => 1 / ‖p.2 - p.1‖ * (φ k p.2 * φ l p.2) * (gb a p.1 * gb b p.1)) (fun a ha b hb => ?_) _ _).cg fun y => by rw [bc, bm, mul_comm]
    --> a : ℕ;  ha : a < nG;  b : ℕ;  hb : b < nG
    --> ⊢ HI (volume.prod volume) (fun p => 1 / ‖p.2 - p.1‖ * (φ k p.2 * φ l p.2) * (gb a p.1 * gb b p.1)) (∑ u ∈ range nG, ∑ v ∈ range nG, co (↑k) u * co (↑l) v * gE a b u v)
    refine (HI.bf (F := fun u v (p : Space × Space) => 1 / ‖p.2 - p.1‖ * (gb a p.1 * gb b p.1) * (gb u p.2 * gb v p.2)) (fun u hu v hv => ?_) _ _).cg fun y => by rw [bc, bm, mul_right_comm]
    --> u : ℕ;  hu : u < nG;  v : ℕ;  hv : v < nG
    --> ⊢ HI (volume.prod volume) (fun p => 1 / ‖p.2 - p.1‖ * (gb a p.1 * gb b p.1) * (gb u p.2 * gb v p.2)) (gE a b u v)
    have := (gs_e (pp a ha b hb) (pp u hu v hv) (ax (gc a b)) (ax (gc u v))).mul (gK a b * gK u v)
    --> this : HI (volume.prod volume) (fun x => gK a b * gK u v * (gs (gp a b) (ax (gc a b)) x.1 * (1 / ‖x.2 - x.1‖ * gs (gp u v) (ax (gc u v)) x.2))) (gK a b * gK u v * er (gp u v) (gp a b) (q2 (ax (gc u v)) (ax (gc a b))))
    rw [q2_ax] at this
    --> this : HI (volume.prod volume) … (gK a b * gK u v * er (gp u v) (gp a b) ((gc a b - gc u v) ^ 2))
    exact this.cg fun y => by rw [gm a ha b hb, gm u hu v hv]; /-> y : Space × Space  ⊢ gK a b * gK u v * (gs (gp a b) (ax (gc a b)) y.1 * (1 / ‖y.2 - y.1‖ * gs (gp u v) (ax (gc u v)) y.2)) = 1 / ‖y.2 - y.1‖ * (gK a b * gs (gp a b) (ax (gc a b)) y.1) * (gK u v * gs (gp u v) (ax (gc u v)) y.2) -/ ring
  --> ⊢ (∑ i, bf (co ↑i) (co ↑i) gT) / 2 + (∑ i, ∑ j, if i = j then 0 else e4 ↑i ↑i ↑j ↑j - if ↑i / 4 = ↑j / 4 then e4 ↑i ↑j ↑j ↑i else 0) / 2 - Z * ∑ i, bf (co ↑i) (co ↑i) gV = TT - Z * TV
  · simp only [TT, TV, Finset.sum_range (n := 8), Fin.val_inj, bf]
end
end PartT2

section PartP
variable {N : ℕ} {ψ : Cfg N → ℝ} {Z : ℝ}
section
def p8 (a0 a1 a2 a3 a4 a5 a6 a7 a8 t : ℝ) := a0 + a1 * t + a2 * t ^ 2 + a3 * t ^ 3 + a4 * t ^ 4 + a5 * t ^ 5 + a6 * t ^ 6 + a7 * t ^ 7 + a8 * t ^ 8
lemma tst_ok {a0 a1 a2 a3 a4 a5 a6 a7 a8 w D E t : ℝ} (h : 0 ≤ tst a0 a1 a2 a3 a4 a5 a6 a7 a8 w D E) (w0 : 0 ≤ w) (D0 : 0 < D) (D1 : 0 < D - E * t) (t1 : |t| ≤ 1) : p8 a0 a1 a2 a3 a4 a5 a6 a7 a8 t ≤ w / √(D - E * t) := by
  delta tst at h
  extract_lets k b0 b1 b2 b3 b4 b5 b6 b7 d1 d2 d3 d4 d5 d6 d7 e m at h
  --> k b0 b1 b2 b3 b4 b5 b6 b7 d1 d2 d3 d4 d5 d6 d7 e m : ℝ;  h : 0 ≤ b0 - a0 - d1 * d1 / (4 * m) - (m - e)
  have T : b0 * p8 1 0.5 0.375 0.3125 0.2734375 0.24609375 0.2255859375 0.20947265625 0 (k * t) ≤ w / √(D - E * t) := by
    obtain ⟨s, hs⟩ : ∃ s, s = √(D - E * t) / √D := ⟨_, rfl⟩
    have s0 : 0 < s := by rw [hs]; /-> ⊢ 0 < √(D - E * t) / √D -/ positivity
    rw [show w / √(D - E * t) = b0 * (1 / s) by simp only [b0, hs]; /-> ⊢ w / √(D - E * t) = w / √D * (1 / (√(D - E * t) / √D)) -/ field_simp,
      show k * t = 1 - s ^ 2 by rw [hs, div_pow, Real.sq_sqrt D0.le, Real.sq_sqrt D1.le]; simp only [k]; field_simp; /-> ⊢ E * t = D - (D - E * t) -/ ring]
    --> ⊢ b0 * p8 1 0.5 0.375 0.3125 0.2734375 0.24609375 0.2255859375 0.20947265625 0 (1 - s ^ 2) ≤ b0 * (1 / s)
    refine mul_le_mul_of_nonneg_left ((le_div_iff₀ s0).2 ?_) (by positivity)
    --> ⊢ p8 1 0.5 0.375 0.3125 0.2734375 0.24609375 0.2255859375 0.20947265625 0 (1 - s ^ 2) * s ≤ 1
    have : 0 ≤ ((1 - s) ^ 4) ^ 2 * (2048 * s ^ 0 + 9949 * s ^ 1 + 22248 * s ^ 2 + 29115 * s ^ 3 + 23760 * s ^ 4 + 11979 * s ^ 5 + 3432 * s ^ 6 + 429 * s ^ 7) := by positivity
    unfold p8; /-> ⊢ (1 + 0.5 * (1 - s ^ 2) + 0.375 * (1 - s ^ 2) ^ 2 + 0.3125 * (1 - s ^ 2) ^ 3 + 0.2734375 * (1 - s ^ 2) ^ 4 + 0.24609375 * (1 - s ^ 2) ^ 5 + 0.2255859375 * (1 - s ^ 2) ^ 6 + 0.20947265625 * (1 - s ^ 2) ^ 7 + 0 * (1 - s ^ 2) ^ 8) * s ≤ 1 -/ linarith only [this]
  have t2 : t ^ 2 ≤ 1 := (sq_le_one_iff_abs_le_one t).2 t1
  have hz : ∀ {u v : ℝ} (d d' : ℝ), u ≤ v → d - |d'| + min 0 u ≤ d + d' * t + t ^ 2 * v := fun {u v} d d' h => by
    --> u v d d' : ℝ;  h : u ≤ v  ⊢ d - |d'| + min 0 u ≤ d + d' * t + t ^ 2 * v
    have a := neg_abs_le (d' * t); rw [abs_mul] at a
    --> a : -(|d'| * |t|) ≤ d' * t
    linarith only [a, mul_le_of_le_one_right (abs_nonneg d') t1, mul_le_mul_of_nonneg_left ((min_le_right 0 u).trans h) (sq_nonneg t), mul_le_mul_of_nonpos_left t2 (min_le_left 0 u)]
  have z := hz d6 d7 (neg_le_neg (le_abs_self a8))
  --> z : d6 - |d7| + min 0 (-|a8|) ≤ d6 + d7 * t + t ^ 2 * -a8
  rw [min_eq_right (by simp), ← sub_eq_add_neg] at z
  --> z : d6 - |d7| - |a8| ≤ d6 + d7 * t + t ^ 2 * -a8
  have z := hz d2 d3 (hz d4 d5 z)
  --> z : d2 - |d3| + min 0 (d4 - |d5| + min 0 (d6 - |d7| - |a8|)) ≤ d2 + d3 * t + t ^ 2 * (d4 + d5 * t + t ^ 2 * (d6 + d7 * t + t ^ 2 * -a8))
  rw [show (0 : ℝ) = 0.0 by norm_num] at z
  --> z : d2 - |d3| + min 0.0 (d4 - |d5| + min 0.0 (d6 - |d7| - |a8|)) ≤ …
  change e ≤ _ at z
  --> z : e ≤ d2 + d3 * t + t ^ 2 * (d4 + d5 * t + t ^ 2 * (d6 + d7 * t + t ^ 2 * -a8))
  have m1 : e ≤ m := le_max_left _ _
  have m0 : 0 < m := lt_max_of_lt_right (by positivity)
  clear_value m e
  have q : -(d1 * t + m * t ^ 2) ≤ d1 * d1 / (4 * m) := by rw [le_div_iff₀ (by positivity)]; /-> ⊢ -(d1 * t + m * t ^ 2) * (4 * m) ≤ d1 * d1 -/ linarith only [sq_nonneg (d1 + 2 * m * t)]
  generalize d1 * d1 / (4 * m) = r at q h
  --> r : ℝ;  q : -(d1 * t + m * t ^ 2) ≤ r;  h : 0 ≤ b0 - a0 - r - (m - e)
  have z := mul_le_mul_of_nonneg_left z (sq_nonneg t)
  --> z : t ^ 2 * e ≤ t ^ 2 * (d2 + d3 * t + t ^ 2 * (d4 + d5 * t + t ^ 2 * (d6 + d7 * t + t ^ 2 * -a8)))
  clear_value b0 k
  simp only [p8, d1, d2, d3, d4, d5, d6, d7, b1, b2, b3, b4, b5, b6, b7] at T z q ⊢
  --> T : b0 * (1 + 0.5 * (k * t) + 0.375 * (k * t) ^ 2 + 0.3125 * (k * t) ^ 3 + 0.2734375 * (k * t) ^ 4 + 0.24609375 * (k * t) ^ 5 + 0.2255859375 * (k * t) ^ 6 + 0.20947265625 * (k * t) ^ 7 + 0 * (k * t) ^ 8) ≤ w / √(D - E * t)
  --> q : -((0.5 * (b0 * k) - a1) * t + m * t ^ 2) ≤ r
  --> z : t ^ 2 * e ≤ t ^ 2 * (0.375 * (b0 * k * k) - a2 + (0.3125 * (b0 * k * k * k) - a3) * t + t ^ 2 * (0.2734375 * (b0 * k * k * k * k) - a4 + (0.24609375 * (b0 * k * k * k * k * k) - a5) * t + t ^ 2 * (0.2255859375 * (b0 * k * k * k * k * k * k) - a6 + (0.20947265625 * (b0 * k * k * k * k * k * k * k) - a7) * t + t ^ 2 * -a8)))
  --> ⊢ a0 + a1 * t + a2 * t ^ 2 + a3 * t ^ 3 + a4 * t ^ 4 + a5 * t ^ 5 + a6 * t ^ 6 + a7 * t ^ 7 + a8 * t ^ 8 ≤ w / √(D - E * t)
  linarith only [T, z, q, h, mul_le_of_le_one_right (sub_nonneg.2 m1) t2]
lemma bis_ok {n} : ∀ {a0 a1 a2 a3 a4 a5 a6 a7 a8 w D E t : ℝ}, bis n a0 a1 a2 a3 a4 a5 a6 a7 a8 w D E = 1 → 0 ≤ w → E < D → -E < D → |t| ≤ 1 → p8 a0 a1 a2 a3 a4 a5 a6 a7 a8 t ≤ w / √(D - E * t) := by
  induction n with
  --> ⊢ ∀ {a0 a1 a2 a3 a4 a5 a6 a7 a8 w D E t : ℝ}, bis 0 a0 a1 a2 a3 a4 a5 a6 a7 a8 w D E = 1 → …
  | zero => intro a0 a1 a2 a3 a4 a5 a6 a7 a8 w D E t h; rw [bis, if_pos rfl] at h; /-> a0 a1 a2 a3 a4 a5 a6 a7 a8 w D E t : ℝ;  h : 0 = 1 -/ cases h
  | succ n ih =>
    --> ih : ∀ {a0 a1 a2 a3 a4 a5 a6 a7 a8 w D E t : ℝ}, bis n a0 a1 a2 a3 a4 a5 a6 a7 a8 w D E = 1 → 0 ≤ w → E < D → -E < D → |t| ≤ 1 → p8 a0 a1 a2 a3 a4 a5 a6 a7 a8 t ≤ w / √(D - E * t)
    --> ⊢ ∀ {a0 a1 a2 a3 a4 a5 a6 a7 a8 w D E t : ℝ}, bis (n + 1) a0 a1 a2 a3 a4 a5 a6 a7 a8 w D E = 1 → …
    intro a0 a1 a2 a3 a4 a5 a6 a7 a8 w D E t h w0 e1 e2 t1
    --> a0 a1 a2 a3 a4 a5 a6 a7 a8 w D E t : ℝ;  h : bis (n + 1) a0 a1 a2 a3 a4 a5 a6 a7 a8 w D E = 1
    --> w0 : 0 ≤ w;  e1 : E < D;  e2 : -E < D;  t1 : |t| ≤ 1
    rw [bis, if_neg n.succ_ne_zero] at h
    obtain ⟨l, u⟩ := abs_le.1 t1
    --> l : -1 ≤ t;  u : t ≤ 1
    by_cases c : 0 ≤ tst a0 a1 a2 a3 a4 a5 a6 a7 a8 w D E
    --> c : 0 ≤ tst a0 a1 a2 a3 a4 a5 a6 a7 a8 w D E
    · exact tst_ok c w0 (by linarith only [e1, e2]) (by rcases le_total 0 E with z | z <;> nlinarith only [z, e1, e2, l, u]) t1
    --> c : ¬0 ≤ tst a0 a1 a2 a3 a4 a5 a6 a7 a8 w D E
    rw [if_neg c] at h
    obtain ⟨h1, h2⟩ := ite10 h
    rcases le_total 0 t with z | z
    --> z : 0 ≤ t
    · refine le_of_eq_of_le ?_ ((ih (t := 2 * t - 1) h1 w0 (by linarith only [e1, e2]) (by linarith only [e1, e2]) (abs_le.2 ⟨by linarith only [z], by linarith only [u]⟩)).trans_eq ?_)
      · unfold p8; ring
      --> ⊢ w / √(D - E / 2 - E / 2 * (2 * t - 1)) = w / √(D - E * t)
      · congr 2; /-> ⊢ D - E / 2 - E / 2 * (2 * t - 1) = D - E * t -/ ring
    --> z : t ≤ 0
    · refine le_of_eq_of_le ?_ ((ih (t := 2 * t + 1) h2 w0 (by linarith only [e1, e2]) (by linarith only [e1, e2]) (abs_le.2 ⟨by linarith only [l], by linarith only [z]⟩)).trans_eq ?_)
      · unfold p8; ring
      --> ⊢ w / √(D + E / 2 - E / 2 * (2 * t + 1)) = w / √(D - E * t)
      · congr 2; /-> ⊢ D + E / 2 - E / 2 * (2 * t + 1) = D - E * t -/ ring
def chb (a : ℕ → ℝ) (t : ℝ) := a 0 + a 1 * t + a 2 * (2 * t ^ 2 - 1) + a 3 * (4 * t ^ 3 - 3 * t) + a 4 * (8 * t ^ 4 - 8 * t ^ 2 + 1)
def chu (a : ℕ → ℝ) (t : ℝ) := a 1 + a 2 * 4 * t + a 3 * (12 * t ^ 2 - 3) + a 4 * (32 * t ^ 3 - 16 * t)
def tp (a : ℕ → ℝ) (θ : ℝ) := ∑ m ∈ range 5, a m * Real.cos (m * θ)
def tp1 (a : ℕ → ℝ) (θ : ℝ) := ∑ m ∈ range 5, -(m * a m) * Real.sin (m * θ)
lemma tp_eq (a θ) : tp a θ = chb a (Real.cos θ) := by
  simp [tp, chb, sum_range_succ, show 4 * θ = 2 * (2 * θ) by ring, Real.cos_two_mul, Real.cos_three_mul, -mul_eq_mul_left_iff]; /-> ⊢ a 4 * (2 * (2 * Real.cos θ ^ 2 - 1) ^ 2 - 1) = a 4 * (8 * Real.cos θ ^ 4 - 8 * Real.cos θ ^ 2 + 1) -/ ring
lemma tp1_sq (a θ) : tp1 a θ ^ 2 = (1 - Real.cos θ ^ 2) * chu a (Real.cos θ) ^ 2 := by
  rw [← Real.sin_sq]
  --> ⊢ tp1 a θ ^ 2 = Real.sin θ ^ 2 * chu a (Real.cos θ) ^ 2
  simp [tp1, chu, sum_range_succ, show 4 * θ = 2 * (2 * θ) by ring, show 3 * θ = 2 * θ + θ by ring, Real.cos_two_mul, Real.sin_two_mul, Real.sin_add]; /-> ⊢ (-(4 * a 4 * (2 * (2 * Real.sin θ * Real.cos θ) * (2 * Real.cos θ ^ 2 - 1))) + (-(3 * a 3 * (2 * Real.sin θ * Real.cos θ * Real.cos θ + (2 * Real.cos θ ^ 2 - 1) * Real.sin θ)) + (-(2 * a 2 * (2 * Real.sin θ * Real.cos θ)) + -(a 1 * Real.sin θ)))) ^ 2 = Real.sin θ ^ 2 * (a 1 + a 2 * 4 * Real.cos θ + a 3 * (12 * Real.cos θ ^ 2 - 3) + a 4 * (32 * Real.cos θ ^ 3 - 16 * Real.cos θ)) ^ 2 -/ ring
lemma tp_d (a β θ) : HasDerivAt (fun θ => tp a (θ - β)) (tp1 a (θ - β)) θ :=
  HasDerivAt.fun_sum fun m _ => ((((hasDerivAt_id' θ).sub_const β).const_mul _).cos.const_mul _).congr_deriv (by ring)
lemma tp1_d (a β θ) : HasDerivAt (fun θ => tp1 a (θ - β)) (tp (fun m => -(m * m * a m)) (θ - β)) θ :=
  HasDerivAt.fun_sum fun m _ => ((((hasDerivAt_id' θ).sub_const β).const_mul _).sin.const_mul _).congr_deriv (by ring)
def lmx (c p : ℕ) (x : ℕ → ℕ → ℝ) (z : ℕ → ℝ) (m : ℕ) := lm c p m (z m) (x 0 m - z m) (x 1 m - z m) (x 2 m - z m) (x 3 m - z m)
def Flx (c p : ℕ) (x : ℕ → ℕ → ℝ) (z : ℕ → ℝ) (t : ℝ) := chb (lmx c p x z) t + ep c p * ∑ m ∈ range 5, |lmx c p x z m| +
  (∑ e ∈ range 4, kq c p e * (chb (x e) t - chb z t) ^ 2 + 2 * kq c p 4 * ((1 - t ^ 2) * chu z t ^ 2))
def Fl (c p q : ℕ) := Flx c p (fun e => Am c q (nb c p e)) (Am c q p)
@[fun_prop] lemma Fl_c (c p q) : Continuous (Fl c p q) := by unfold Fl Flx chb chu; fun_prop
lemma ac0 {c p} (h : ac c p = 0) : ∀ e < 5, kk c p e = 0 := fun e he => by
  --> ⊢ kk c p e = 0
  unfold ac at h; split_ifs at h with k
  --> k : ke c p 0 = 0 ∧ ke c p 1 = 0 ∧ ke c p 2 = 0 ∧ ke c p 3 = 0 ∧ ke c p 4 = 0;  h : 0 = 0
  obtain ⟨k0, k1, k2, k3, k4⟩ := k
  --> k0 : ke c p 0 = 0;  k1 : ke c p 1 = 0;  k2 : ke c p 2 = 0;  k3 : ke c p 3 = 0;  k4 : ke c p 4 = 0
  have k : ke c p e = 0 := by interval_cases e <;> assumption
  rw [kk, k, zero_div]
lemma Fl_0 {c p q} (h : ac c p = 0 ∨ nC c ≤ q) (t) : Fl c p q t = 0 := by
  rcases h with h | h
  --> h : ac c p = 0
  · simp [Fl, Flx, chb, lmx, lm, kq, sum_range_succ, ac0 h]
  --> h : nC c ≤ q
  · simp [Fl, Flx, chb, chu, lmx, lm, Am, h.not_gt]
def Kpq (c p q : ℕ) (t : ℝ) := oo c p * oo c q / √(ro c p ^ 2 + ro c q ^ 2 + (zz c p - zz c q) ^ 2 + sg c p + sg c q - 2 * ro c p * ro c q * t)
lemma Kpq_sy (c p q t) : Kpq c p q t = Kpq c q p t := by unfold Kpq; /-> ⊢ oo c p * oo c q / √(ro c p ^ 2 + ro c q ^ 2 + (zz c p - zz c q) ^ 2 + sg c p + sg c q - 2 * ro c p * ro c q * t) = oo c q * oo c p / √(ro c q ^ 2 + ro c p ^ 2 + (zz c q - zz c p) ^ 2 + sg c q + sg c p - 2 * ro c q * ro c p * t) -/ ring_nf
def Hpq (c p q : ℕ) (t : ℝ) := kc c * (Ww c p * Kpq c p q t) + ∑ a ∈ range 4, th c a p * uu a q - ff c p - 1 / 2 * chb (fun m => ∑ r ∈ range 26, gg c p m r * gg c q m r) t
section
variable {c p q : ℕ} {t : ℝ} (H : Facts) (hc : c < 2) (hp : p < nn c) (hq : q < nn c) (t1 : |t| ≤ 1)
include H hc hp hq t1
lemma f4_ok {a0 a1 a2 a3 a4 a5 a6 a7 a8 : ℝ} (h : f4 c p q a0 a1 a2 a3 a4 a5 a6 a7 a8 = 1) : p8 a0 a1 a2 a3 a4 a5 a6 a7 a8 t ≤ Hpq c p q t + Hpq c q p t := by
  obtain ⟨-, -, -, p1, p2, -, p3, -⟩ := f_node H c hc p hp
  --> p1 : 0 < Ww c p;  p2 : 0 ≤ oo c p;  p3 : 0 < sg c p
  obtain ⟨-, -, -, q1, q2, -, q3, -⟩ := f_node H c hc q hq
  --> q1 : 0 < Ww c q;  q2 : 0 ≤ oo c q;  q3 : 0 < sg c q
  simp only [f4] at h
  --> h : bis 40 ((ff c p + ff c q - if c = 0 then 0 else ∑ a ∈ range 4, (th1 a p * uu a q + th1 a q * uu a p)) + a0 + gm c p q 0 - gm c p q 2 + gm c p q 4) (a1 + gm c p q 1 + -3 * gm c p q 3) (a2 + 2 * gm c p q 2 + -8 * gm c p q 4) (a3 + 4 * gm c p q 3) (a4 + 8 * gm c p q 4) a5 a6 a7 a8 (kc c * (Ww c p + Ww c q) * (oo c p * oo c q)) (ro c p ^ 2 + ro c q ^ 2 + (zz c p - zz c q) ^ 2 + sg c p + sg c q) (2 * ro c p * ro c q) = 1
  have := bis_ok h (by unfold kc; positivity) (by linarith only [p3, q3, sq_nonneg (ro c p - ro c q), sq_nonneg (zz c p - zz c q)]) (by linarith only [p3, q3, sq_nonneg (ro c p + ro c q), sq_nonneg (zz c p - zz c q)]) t1
  --> this : p8 ((ff c p + ff c q - if c = 0 then 0 else ∑ a ∈ range 4, (th1 a p * uu a q + th1 a q * uu a p)) + a0 + gm c p q 0 - gm c p q 2 + gm c p q 4) (a1 + gm c p q 1 + -3 * gm c p q 3) (a2 + 2 * gm c p q 2 + -8 * gm c p q 4) (a3 + 4 * gm c p q 3) (a4 + 8 * gm c p q 4) a5 a6 a7 a8 t ≤ kc c * (Ww c p + Ww c q) * (oo c p * oo c q) / √(ro c p ^ 2 + ro c q ^ 2 + (zz c p - zz c q) ^ 2 + sg c p + sg c q - 2 * ro c p * ro c q * t)
  have g : ∀ m < 5, ∑ r ∈ range 26, gg c p m r * gg c q m r = gm c p q m := fun m hm => by
    --> m : ℕ;  hm : m < 5  ⊢ ∑ r ∈ range 26, gg c p m r * gg c q m r = gm c p q m
    obtain ⟨a, b⟩ := f_rk H c hc q hq m hm
    --> a : rk c q m ≤ 26;  b : ∀ r < 26, r < rk c q m ∨ gg c q m r = 0
    exact (sum_subset (range_mono a) fun r x y => by rw [(b r (mem_range.1 x)).resolve_left (by simpa using y), mul_zero]).symm
  rw [show (if c = 0 then 0 else ∑ a ∈ range 4, (th1 a p * uu a q + th1 a q * uu a p)) = ∑ a ∈ range 4, th c a p * uu a q + ∑ a ∈ range 4, th c a q * uu a p by
    unfold th; split_ifs <;> simp [sum_add_distrib]] at this
  --> this : p8 (ff c p + ff c q - (∑ a ∈ range 4, th c a p * uu a q + ∑ a ∈ range 4, th c a q * uu a p) + a0 + gm c p q 0 - gm c p q 2 + gm c p q 4) (a1 + gm c p q 1 + -3 * gm c p q 3) … (a3 + 4 * gm c p q 3) (a4 + 8 * gm c p q 4) a5 a6 a7 a8 t ≤ …
  simp (disch := decide) only [Hpq, Kpq_sy c q p, chb, mul_comm (gg c q _ _) (gg c p _ _), g]
  unfold p8 Kpq at *
  --> this : … + gm c p q 4 + (a1 + gm c p q 1 + -3 * gm c p q 3) * t + … * t ^ 2 + (a3 + 4 * gm c p q 3) * t ^ 3 + (a4 + 8 * gm c p q 4) * t ^ 4 + a5 * t ^ 5 + a6 * t ^ 6 + a7 * t ^ 7 + a8 * t ^ 8 ≤ …
  --> ⊢ (long)
  linear_combination this
lemma f3_ok {a0 a1 a2 a3 a4 a5 a6 a7 a8 : ℝ} (x : ℕ → ℕ → ℝ) (z : ℕ → ℝ) (h : f3 c p q a0 a1 a2 a3 a4 a5 a6 a7 a8 (x 0 0) (x 0 1) (x 0 2) (x 0 3) (x 0 4) (x 1 0) (x 1 1) (x 1 2) (x 1 3) (x 1 4) (x 2 0) (x 2 1) (x 2 2) (x 2 3) (x 2 4) (x 3 0) (x 3 1) (x 3 2) (x 3 3) (x 3 4) (z 0) (z 1) (z 2) (z 3) (z 4) = 1) : p8 a0 a1 a2 a3 a4 a5 a6 a7 a8 t + Flx c q x z t ≤ Hpq c p q t + Hpq c q p t := by
  simp only [f3] at h
  refine le_of_eq_of_le ?_ (f4_ok H hc hp hq t1 h)
  simp only [p8, Flx, chb, chu, lmx, sum_range_succ, sum_range_zero]; ring
lemma f2_ok {a0 a1 a2 a3 a4 a5 a6 a7 a8 : ℝ} (h : f2 c p q a0 a1 a2 a3 a4 a5 a6 a7 a8 = 1) : p8 a0 a1 a2 a3 a4 a5 a6 a7 a8 t + Fl c q p t ≤ Hpq c p q t + Hpq c q p t := by
  unfold f2 at h; split_ifs at h with k
  --> k : ac c q = 0 ∨ nC c ≤ p;  h : f4 c p q a0 a1 a2 a3 a4 a5 a6 a7 a8 = 1
  · rw [Fl_0 k, add_zero]; /-> ⊢ p8 a0 a1 a2 a3 a4 a5 a6 a7 a8 t ≤ Hpq c p q t + Hpq c q p t -/ exact f4_ok H hc hp hq t1 h
  --> k : ¬(ac c q = 0 ∨ nC c ≤ p)
  · exact f3_ok H hc hp hq t1 (fun e => Am c p (nb c q e)) (Am c p q) h
lemma f1_ok (x : ℕ → ℕ → ℝ) (z : ℕ → ℝ) (h : f1 c p q (x 0 0) (x 0 1) (x 0 2) (x 0 3) (x 0 4) (x 1 0) (x 1 1) (x 1 2) (x 1 3) (x 1 4) (x 2 0) (x 2 1) (x 2 2) (x 2 3) (x 2 4) (x 3 0) (x 3 1) (x 3 2) (x 3 3) (x 3 4) (z 0) (z 1) (z 2) (z 3) (z 4) = 1) : Flx c p x z t + Fl c q p t ≤ Hpq c p q t + Hpq c q p t := by
  simp only [f1] at h
  refine le_of_eq_of_le ?_ (f2_ok H hc hp hq t1 h)
  simp only [p8, Flx, chb, chu, lmx, sum_range_succ, sum_range_zero]; ring
lemma far_ok (g0 : farQ c q = 1) (h : 0 ≤ farT c p q) : Fl c p q t + Fl c q p t ≤ Hpq c p q t + Hpq c q p t := by
  obtain ⟨-, -, -, p1, p2, -, p3, -⟩ := f_node H c hc p hp
  --> p1 : 0 < Ww c p;  p2 : 0 ≤ oo c p;  p3 : 0 < sg c p
  obtain ⟨-, -, -, q1, q2, -, q3, -⟩ := f_node H c hc q hq
  --> q1 : 0 < Ww c q;  q2 : 0 ≤ oo c q;  q3 : 0 < sg c q
  unfold farQ at g0
  --> g0 : (if ac c q = 0 ∧ nC c ≤ q ∧ rk c q 2 = 0 ∧ rk c q 3 = 0 ∧ rk c q 4 = 0 then 1 else 0) = 1
  obtain ⟨x0, x1, x2, x3, x4⟩ := ite10 g0
  --> x0 : ac c q = 0;  x1 : nC c ≤ q;  x2 : rk c q 2 = 0;  x3 : rk c q 3 = 0;  x4 : rk c q 4 = 0
  rw [Fl_0 (Or.inr x1), Fl_0 (Or.inl x0)]
  --> ⊢ 0 + 0 ≤ Hpq c p q t + Hpq c q p t
  have g : ∀ m < 5, ∑ r ∈ range 26, gg c p m r * gg c q m r = gm c p q m := fun m hm => by
    --> m : ℕ;  hm : m < 5  ⊢ ∑ r ∈ range 26, gg c p m r * gg c q m r = gm c p q m
    obtain ⟨a, b⟩ := f_rk H c hc q hq m hm
    --> a : rk c q m ≤ 26;  b : ∀ r < 26, r < rk c q m ∨ gg c q m r = 0
    exact (sum_subset (range_mono a) fun r x y => by rw [(b r (mem_range.1 x)).resolve_left (by simpa using y), mul_zero]).symm
  have z : ∀ m, rk c q m = 0 → gm c p q m = 0 := fun m e => by rw [gm, e, sum_range_zero]
  delta farT at h
  --> h : 0 ≤ have D := ro c p * ro c p + ro c q * ro c q + (zz c p - zz c q) ^ 2 + sg c p + sg c q; have b := kc c * (Ww c p + Ww c q) * (oo c p * oo c q) / √D; b - (ff c p + ff c q - if c = 0 then 0 else ∑ a ∈ range 4, (th1 a p * uu a q + th1 a q * uu a p)) - gm c p q 0 - |b * ro c p * ro c q / D - gm c p q 1|
  extract_lets D b at h
  --> D b : ℝ
  --> h : 0 ≤ b - (ff c p + ff c q - if c = 0 then 0 else ∑ a ∈ range 4, (th1 a p * uu a q + th1 a q * uu a p)) - gm c p q 0 - |b * ro c p * ro c q / D - gm c p q 1|
  rw [show (if c = 0 then 0 else ∑ a ∈ range 4, (th1 a p * uu a q + th1 a q * uu a p)) = ∑ a ∈ range 4, th c a p * uu a q + ∑ a ∈ range 4, th c a q * uu a p by
    unfold th; split_ifs <;> simp [sum_add_distrib]] at h
  --> h : 0 ≤ b - (ff c p + ff c q - (∑ a ∈ range 4, th c a p * uu a q + ∑ a ∈ range 4, th c a q * uu a p)) - gm c p q 0 - …
  have ab : ∀ x : ℝ, x * t ≤ |x| := fun x => (le_abs_self _).trans (by rw [abs_mul]; /-> x : ℝ  ⊢ |x| * |t| ≤ |x| -/ exact mul_le_of_le_one_right (abs_nonneg x) t1)
  have D2 : |2 * ro c p * ro c q| < D := abs_lt.2 ⟨by simp only [D]; linarith only [p3, q3, sq_nonneg (ro c p + ro c q), sq_nonneg (zz c p - zz c q)], by simp only [D]; /-> ⊢ 2 * ro c p * ro c q < ro c p * ro c p + ro c q * ro c q + (zz c p - zz c q) ^ 2 + sg c p + sg c q -/ linarith only [p3, q3, sq_nonneg (ro c p - ro c q), sq_nonneg (zz c p - zz c q)]⟩
  have D0 : 0 < D := (abs_nonneg _).trans_lt D2
  have D1 : 0 < D - 2 * ro c p * ro c q * t := sub_pos.2 ((ab _).trans_lt D2)
  have K : Kpq c p q t = oo c p * oo c q / √(D - 2 * ro c p * ro c q * t) := by simp only [Kpq, D, sq]
  have T : b * (1 + ro c p * ro c q / D * t) ≤ kc c * (Ww c p + Ww c q) * Kpq c p q t := by
    have b0 : 0 ≤ b := by simp only [b]; unfold kc; /-> ⊢ 0 ≤ (1 + ↑c) / 2 * (Ww c p + Ww c q) * (oo c p * oo c q) / √D -/ positivity
    have eb : b = kc c * (Ww c p + Ww c q) * (oo c p * oo c q) / √D := rfl
    clear h; clear_value b D
    obtain ⟨s, hs⟩ : ∃ s, s = √(D - 2 * ro c p * ro c q * t) / √D := ⟨_, rfl⟩
    have s0 : 0 < s := by rw [hs]; /-> ⊢ 0 < √(D - 2 * ro c p * ro c q * t) / √D -/ positivity
    rw [show kc c * (Ww c p + Ww c q) * Kpq c p q t = b * (1 / s) by rw [K, eb, hs]; /-> ⊢ kc c * (Ww c p + Ww c q) * (oo c p * oo c q / √(D - 2 * ro c p * ro c q * t)) = kc c * (Ww c p + Ww c q) * (oo c p * oo c q) / √D * (1 / (√(D - 2 * ro c p * ro c q * t) / √D)) -/ field_simp,
      show ro c p * ro c q / D * t = (1 - s ^ 2) / 2 by rw [hs, div_pow, Real.sq_sqrt D0.le, Real.sq_sqrt D1.le]; field_simp; /-> ⊢ ro c p * ro c q * t * 2 = D - (D - ro c p * ro c q * t * 2) -/ ring]
    --> ⊢ b * (1 + (1 - s ^ 2) / 2) ≤ b * (1 / s)
    refine mul_le_mul_of_nonneg_left ((le_div_iff₀ s0).2 ?_) b0
    --> ⊢ (1 + (1 - s ^ 2) / 2) * s ≤ 1
    have : 0 ≤ (1 - s) ^ 2 * (2 + s) := by positivity
    linarith only [this]
  clear_value b D
  have A := ab (-(b * ro c p * ro c q / D - gm c p q 1))
  --> A : -(b * ro c p * ro c q / D - gm c p q 1) * t ≤ |(-(b * ro c p * ro c q / D - gm c p q 1))|
  rw [abs_neg] at A
  --> A : -(b * ro c p * ro c q / D - gm c p q 1) * t ≤ |b * ro c p * ro c q / D - gm c p q 1|
  simp (disch := decide) only [Hpq, Kpq_sy c q p, chb, mul_comm (gg c q _ _) (gg c p _ _), g, z 2 x2, z 3 x3, z 4 x4]
  --> ⊢ 0 + 0 ≤ kc c * (Ww c p * Kpq c p q t) + ∑ a ∈ range 4, th c a p * uu a q - ff c p - 1 / 2 * (gm c p q 0 + gm c p q 1 * t + 0 * (2 * t ^ 2 - 1) + 0 * (4 * t ^ 3 - 3 * t) + 0 * (8 * t ^ 4 - 8 * t ^ 2 + 1)) + (kc c * (Ww c q * Kpq c p q t) + ∑ a ∈ range 4, th c a q * uu a p - ff c q - 1 / 2 * (gm c p q 0 + gm c p q 1 * t + 0 * (2 * t ^ 2 - 1) + 0 * (4 * t ^ 3 - 3 * t) + 0 * (8 * t ^ 4 - 8 * t ^ 2 + 1)))
  linear_combination T + A + h
lemma pair_ok : Fl c p q t + Fl c q p t ≤ Hpq c p q t + Hpq c q p t := by
  wlog l : p < q + 1
  --> this : ∀ {c p q : ℕ} {t : ℝ}, Facts → c < 2 → p < nn c → q < nn c → |t| ≤ 1 → p < q + 1 → Fl c p q t + Fl c q p t ≤ Hpq c p q t + Hpq c q p t
  --> l : ¬p < q + 1
  · linarith [this H hc hq hp t1 (by omega)]
  --> l : p < q + 1
  have h := f_pair H c hc q hq
  --> h : row c q = 1
  simp only [row] at h
  obtain h | h := ite10 h p l
  --> h : farQ c q = 1 ∧ 0 ≤ farT c p q
  · exact far_ok H hc hp hq t1 h.1 h.2
  split_ifs at h with k
  --> k : ac c p = 0 ∨ nC c ≤ q;  h : f2 c p q 0.0 0.0 0.0 0.0 0.0 0.0 0.0 0.0 0.0 = 1
  · rw [Fl_0 k]; /-> ⊢ 0 + Fl c q p t ≤ Hpq c p q t + Hpq c q p t -/ exact le_of_eq_of_le (by norm_num [p8]) (f2_ok H hc hp hq t1 h)
  --> k : ¬(ac c p = 0 ∨ nC c ≤ q)
  · exact f1_ok H hc hp hq t1 (fun e => Am c q (nb c p e)) (Am c q p) h
end
lemma flux_ok (H : Facts) {c p : ℕ} (hc : c < 2) (hp : p < nn c) {κ : ℝ} (k0 : 0 ≤ κ) (k1 : lo c p ≤ κ) (k2 : κ * ih c p ≤ 1)
    {ι : Type} (s : Finset ι) (w β : ι → ℝ) (q : ι → ℕ) (w0 : ∀ i ∈ s, 0 ≤ w i) (w1 : ∑ i ∈ s, w i = La c) (α : ℝ) :
    κ * (FL c (fun p α => ∑ i ∈ s, w i * tp (Am c (q i) p) (α - β i)) (fun p α => ∑ i ∈ s, w i * tp1 (Am c (q i) p) (α - β i))
      (fun p α => ∑ i ∈ s, w i * tp (fun m => -(m * m * Am c (q i) p m)) (α - β i)) p α / Mm c p) ≤ ∑ i ∈ s, w i * Fl c p (q i) (Real.cos (α - β i)) := by
  obtain ⟨m0, -, -, -, -, -, -, k30, -, a⟩ := f_node H c hc p hp
  --> m0 : 0 < Mm c p;  k30 : 0 ≤ k3 c p
  --> a : ac c p = 0 ∨ 0 ≤ ep c p ∧ 1 - ep c p ≤ lo c p ∧ 1 ≤ ih c p * (1 + ep c p)
  have K : ∀ e < 5, 0 ≤ kk c p e := fun e he => div_nonneg (by
    --> e : ℕ;  he : e < 5  ⊢ 0 ≤ ke c p e
    unfold ke; split_ifs
    --> h✝ : e = 4  ⊢ 0 ≤ k3 c p
    exacts [k30, (f_edge H c hc _ (by omega) _ (by omega)).2.2.1, (f_edge H c hc _ (by omega) _ (by omega)).2.2.2.1]) m0.le
  have E : ∀ B B1 B2, FL c B B1 B2 p α / Mm c p = ∑ e ∈ range 4, kk c p e * gq (B (nb c p e) α - B p α) + kk c p 4 * (B2 p α + B1 p α ^ 2) := fun B B1 B2 => by
    --> B B1 B2 : ℕ → ℝ → ℝ
    --> ⊢ FL c B B1 B2 p α / Mm c p = ∑ e ∈ range 4, kk c p e * gq (B (nb c p e) α - B p α) + kk c p 4 * (B2 p α + B1 p α ^ 2)
    simp only [FL, kk, show ke c p 4 = k3 c p from rfl, sum_range_succ, sum_range_zero]; ring
  rw [E]
  --> ⊢ κ * (∑ e ∈ range 4, kk c p e * gq (∑ i ∈ s, w i * tp (Am c (q i) (nb c p e)) (α - β i) - …) + kk c p 4 * (… + (∑ i ∈ s, w i * tp1 (Am c (q i) p) (α - β i)) ^ 2)) ≤ …
  rcases a with a | ⟨e0, e1, e2⟩
  --> a : ac c p = 0
  · simp [Fl_0 (Or.inl a), sum_range_succ, ac0 a]
  --> e0 : 0 ≤ ep c p;  e1 : 1 - ep c p ≤ lo c p;  e2 : 1 ≤ ih c p * (1 + ep c p)
  have k3 : κ ≤ 1 + ep c p := by nlinarith only [k0, k2, e0, e2]
  have J : ∀ f : ι → ℝ, κ * (∑ i ∈ s, w i * f i) ^ 2 ≤ (1 + ep c p) * (La c * ∑ i ∈ s, w i * f i ^ 2) := fun f =>
    mul_le_mul k3 (w1 ▸ sum_sq_le_sum_mul_sum_of_sq_le_mul s w0 (fun i h => mul_nonneg (w0 i h) (sq_nonneg _)) fun i _ => le_of_eq (by ring)) (sq_nonneg _) (by positivity)
  have L : ∀ a θ, κ * tp a θ ≤ tp a θ + ep c p * ∑ m ∈ range 5, |a m| := fun a θ => by
    --> a : ℕ → ℝ;  θ : ℝ  ⊢ κ * tp a θ ≤ tp a θ + ep c p * ∑ m ∈ range 5, |a m|
    have : |tp a θ| ≤ ∑ m ∈ range 5, |a m| := (abs_sum_le_sum_abs _ _).trans (sum_le_sum fun m _ => by rw [abs_mul]; /-> m : ℕ;  x✝ : m ∈ range 5  ⊢ |a m| * |Real.cos (↑m * θ)| ≤ |a m| -/ exact mul_le_of_le_one_right (abs_nonneg _) (Real.abs_cos_le_one _))
    have := mul_le_mul (abs_le.2 ⟨by linarith, by linarith⟩ : |κ - 1| ≤ ep c p) this (abs_nonneg _) e0
    --> this : |κ - 1| * |tp a θ| ≤ ep c p * ∑ m ∈ range 5, |a m|
    rw [← abs_mul] at this; /-> this : |(κ - 1) * tp a θ| ≤ ep c p * ∑ m ∈ range 5, |a m| -/ linarith only [(abs_le.1 this).2]
  simp only [← sum_sub_distrib, ← mul_sub, Fl, Flx, ← tp_eq, ← tp1_sq]
  obtain ⟨δ, hδ⟩ : ∃ δ : ℕ → ι → ℝ, ∀ e i, tp (Am c (q i) (nb c p e)) (α - β i) - tp (Am c (q i) p) (α - β i) = δ e i := ⟨_, fun _ _ => rfl⟩
  simp only [hδ]
  --> ⊢ κ * (∑ x ∈ range 4, kk c p x * gq (∑ x_1 ∈ s, w x_1 * δ x x_1) + …) ≤ ∑ x ∈ s, w x * (tp (lmx c p (fun e => Am c (q x) (nb c p e)) (Am c (q x) p)) (α - β x) + ep c p * ∑ m ∈ range 5, |lmx c p (fun e => Am c (q x) (nb c p e)) (Am c (q x) p) m| + (∑ x_1 ∈ range 4, kq c p x_1 * δ x_1 x ^ 2 + 2 * kq c p 4 * tp1 (Am c (q x) p) (α - β x) ^ 2))
  have a := fun e he => mul_le_mul_of_nonneg_left (J (δ e)) (K e he)
  --> a : ∀ e < 5, kk c p e * (κ * (∑ i ∈ s, w i * δ e i) ^ 2) ≤ kk c p e * ((1 + ep c p) * (La c * ∑ i ∈ s, w i * δ e i ^ 2))
  have b := mul_le_mul_of_nonneg_left (J fun i => tp1 (Am c (q i) p) (α - β i)) (K 4 (by omega))
  --> b : kk c p 4 * (κ * (∑ i ∈ s, w i * tp1 (Am c (q i) p) (α - β i)) ^ 2) ≤ kk c p 4 * ((1 + ep c p) * (La c * ∑ i ∈ s, w i * tp1 (Am c (q i) p) (α - β i) ^ 2))
  have a0 := a 0 (by omega); have a1 := a 1 (by omega); have a2 := a 2 (by omega); have a3 := a 3 (by omega)
  --> a0 : kk c p 0 * (κ * (∑ i ∈ s, w i * δ 0 i) ^ 2) ≤ kk c p 0 * ((1 + ep c p) * (La c * ∑ i ∈ s, w i * δ 0 i ^ 2))
  --> a1 : kk c p 1 * (κ * (∑ i ∈ s, w i * δ 1 i) ^ 2) ≤ kk c p 1 * ((1 + ep c p) * (La c * ∑ i ∈ s, w i * δ 1 i ^ 2))
  --> a2 : kk c p 2 * (κ * (∑ i ∈ s, w i * δ 2 i) ^ 2) ≤ kk c p 2 * ((1 + ep c p) * (La c * ∑ i ∈ s, w i * δ 2 i ^ 2))
  --> a3 : kk c p 3 * (κ * (∑ i ∈ s, w i * δ 3 i) ^ 2) ≤ kk c p 3 * ((1 + ep c p) * (La c * ∑ i ∈ s, w i * δ 3 i ^ 2))
  refine le_trans (b := ∑ i ∈ s, (∑ e ∈ range 4, (κ * kk c p e * (w i * δ e i) + kq c p e * (w i * δ e i ^ 2)) + κ * kk c p 4 * (w i * tp (fun m => -(m * m * Am c (q i) p m)) (α - β i)) + 2 * kq c p 4 * (w i * tp1 (Am c (q i) p) (α - β i) ^ 2))) ?_ (sum_le_sum fun i hi => ?_)
  --> ⊢ … ≤ ∑ i ∈ s, (∑ e ∈ range 4, (κ * kk c p e * (w i * δ e i) + kq c p e * (w i * δ e i ^ 2)) + κ * kk c p 4 * (w i * tp (fun m => -(↑m * ↑m * Am c (q i) p m)) (α - β i)) + 2 * kq c p 4 * (w i * tp1 (Am c (q i) p) (α - β i) ^ 2))
  · simp only [sum_range_succ, sum_range_zero, zero_add, sum_add_distrib, ← mul_sum, gq, kq]
    linear_combination (a0 + a1 + a2 + a3) / 2 + b
  --> i : ι;  hi : i ∈ s
  --> ⊢ ∑ e ∈ range 4, (κ * kk c p e * (w i * δ e i) + kq c p e * (w i * δ e i ^ 2)) + κ * kk c p 4 * (w i * …) + 2 * kq c p 4 * (w i * tp1 (Am c (q i) p) (α - β i) ^ 2) ≤ w i * (tp (lmx c p (fun e => Am c (q i) (nb c p e)) (Am c (q i) p)) (α - β i) + ep c p * ∑ m ∈ range 5, |lmx c p (fun e => Am c (q i) (nb c p e)) (Am c (q i) p) m| + (∑ x ∈ range 4, kq c p x * δ x i ^ 2 + 2 * kq c p 4 * tp1 (Am c (q i) p) (α - β i) ^ 2))
  · refine le_of_eq_of_le ?_ (mul_le_mul_of_nonneg_left (add_le_add (L _ _) le_rfl) (w0 i hi))
    --> ⊢ … = w i * (κ * … + …)
    simp only [← hδ, tp_eq, chb, lmx, lm, sum_range_succ, sum_range_zero]; push_cast; ring
end
end PartP

section PartF1
variable {N : ℕ} {ψ : Cfg N → ℝ} {Z : ℝ}
section
section
variable {α : Type*} [MeasurableSpace α] {μ : Measure α} {f g : α → ℝ} {a b c : ℝ}
lemma HI.cs (h : HI μ (fun x => f x ^ 2) a) (k : HI μ (fun x => g x ^ 2) b) (l : HI μ (fun x => f x * g x) c) : c ^ 2 ≤ a * b := …  -- left out, as it's much like another proof
lemma HI.l2 (h : HI μ (fun x => f x ^ 2) a) (k : HI μ (fun x => g x ^ 2) b) (mf : Measurable f) (mg : Measurable g) : Integrable (fun x => f x * g x) μ :=
  (h.add k).i.mono' (mf.mul mg).aestronglyMeasurable (.of_forall fun x => abs_le.2
    ⟨by linarith [sq_nonneg (f x + g x), sq_nonneg (f x - g x)], by linarith [sq_nonneg (f x + g x), sq_nonneg (f x - g x)]⟩)
lemma HI.dom (h : HI μ f a) (m : Measurable g) (l : ∀ x, g x ^ 2 ≤ f x) : ∃ b, HI μ (fun x => g x ^ 2) b :=
  ⟨_, hi (h.i.mono' (m.pow_const 2).aestronglyMeasurable (.of_forall fun x => by simpa using l x))⟩
end
lemma HI.uns {F : Cfg (N + 1) → ℝ} {a} (i) (h : HI (volume.prod volume) (fun p : Space × Cfg N => F (Q.ins i p.1 p.2)) a) : HI volume F a := by
  have m := (volume_preserving_piFinSuccAbove (fun _ : Fin (N + 1) => Space) i).symm
  --> m : MeasurePreserving (⇑(MeasurableEquiv.piFinSuccAbove (fun x => Space) i).symm) volume volume
  exact ⟨(m.integrable_comp_emb (MeasurableEquiv.measurableEmbedding _)).1 h.i, (m.integral_comp' F).symm.trans h.e⟩
lemma anti0 (h : Tst ψ) {sp} (A : Anti sp ψ) {R : Space → ℝ} (m : Measurable R) {n} (hn : HI volume (fun y => R y ^ 2) n)
    {i j} (ne : i ≠ j) (s : sp i ↔ sp j) (X : Cfg N) : ∫ y, R y * ∫ z, R z * ψ (update (update X i y) j z) = 0 := by
  have c0 := h.sm.continuous
  --> c0 : Continuous ψ
  have c : Continuous fun p : Space × Space => ψ (update (update X i p.1) j p.2) :=
    c0.comp (((continuous_const (y := X)).update i continuous_fst).update j continuous_snd)
  obtain ⟨r, -, hr⟩ := h.cs.exists_pos_le_norm
  --> r : ℝ;  hr : ∀ (x : Cfg N), r ≤ ‖x‖ → ψ x = 0
  have I : Integrable (fun p : Space × Space => ψ (update (update X i p.1) j p.2) ^ 2) (volume.prod volume) := by
    refine (c.pow 2).integrable_of_hasCompactSupport (.intro (isCompact_closedBall 0 r) fun p hp => ?_)
    --> p : Space × Space;  hp : p ∉ Metric.closedBall 0 r
    --> ⊢ ((fun p => ψ (update (update X i p.1) j p.2)) ^ 2) p = 0
    have a := norm_le_pi_norm (update (update X i p.1) j p.2) i
    --> a : ‖update (update X i p.1) j p.2 i‖ ≤ ‖update (update X i p.1) j p.2‖
    have b := norm_le_pi_norm (update (update X i p.1) j p.2) j
    --> b : ‖update (update X i p.1) j p.2 j‖ ≤ ‖update (update X i p.1) j p.2‖
    rw [update_of_ne ne, update_self] at a; rw [update_self] at b
    --> a : ‖p.1‖ ≤ ‖update (update X i p.1) j p.2‖;  b : ‖p.2‖ ≤ ‖update (update X i p.1) j p.2‖
    rw [mem_closedBall_zero_iff, not_le] at hp
    --> hp : r < ‖p‖
    simp [hr _ (hp.le.trans (max_le a b))]
  have J := HI.l2 (f := fun p : Space × Space => R p.1 * R p.2) ((hn.pm hn).cg fun p => by ring) (hi I) (by fun_prop) c.measurable
  --> J : Integrable (fun x => R x.1 * R x.2 * ψ (update (update X i x.1) j x.2)) (volume.prod volume)
  have K := integral_integral_swap (f := fun y z => R y * R z * ψ (update (update X i y) j z)) J
  --> K : ∫ (x : Space), ∫ (y : Space), R x * R y * ψ (update (update X i x) j y) ∂volume ∂volume = ∫ (y : Space), ∫ (x : Space), R x * R y * ψ (update (update X i x) j y) ∂volume ∂volume
  have e : ∀ y z, R y * R z * ψ (update (update X i y) j z) = -(R z * R y * ψ (update (update X i z) j y)) := fun y z => by
    --> y z : Space
    --> ⊢ R y * R z * ψ (update (update X i y) j z) = -(R z * R y * ψ (update (update X i z) j y))
    rw [← mul_neg, ← A i j ne s, mul_comm (R y)]; congr 2; funext k
    --> k : Fin N  ⊢ update (update X i y) j z k = (update (update X i z) j y ∘ ⇑(Equiv.swap i j)) k
    simp only [comp, update_apply, Equiv.swap_apply_def]; /-> ⊢ (if k = j then z else if k = i then y else X k) = if (if k = i then j else if k = j then i else k) = j then y else if (if k = i then j else if k = j then i else k) = i then z else X (if k = i then j else if k = j then i else k) -/ grind
  conv at K => rhs; enter [2, z, 2, y]; rw [e]
  --> K : … = ∫ (z : Space), ∫ (y : Space), -(R z * R y * ψ (update (update X i z) j y)) ∂volume ∂volume
  simp only [integral_neg, mul_assoc, integral_const_mul] at K
  --> K : ∫ (x : Space), R x * ∫ (a : Space), R a * ψ (update (update X i x) j a) ∂volume ∂volume = -∫ (x : Space), R x * ∫ (a : Space), R a * ψ (update (update X i x) j a) ∂volume ∂volume
  linarith
lemma bessel {ψ : Cfg (N + 1) → ℝ} (h : Tst ψ) {sp} (A : Anti sp ψ) {R : Space → ℝ} (m : Measurable R) {n} (hn : HI volume (fun y => R y ^ 2) n) :
    ∃ b : Fin (N + 1) → ℝ, (∀ i, HI volume (fun x => (∫ y, R y * ψ (ins i y x)) ^ 2) (b i)) ∧ ∑ i, b i ≤ 2 * Nm ψ * n := by
  classical
  have c0 := h.sm.continuous
  --> c0 : Continuous ψ
  have : ∀ i, ∃ b, HI volume (fun x => (∫ y, R y * ψ (ins i y x)) ^ 2) b := fun i => by
    --> i : Fin (N + 1)  ⊢ ∃ b, HI volume (fun x => (∫ (y : Space), R y * ψ (ins i y x)) ^ 2) b
    have M : Measurable fun p : Space × Cfg N => R p.1 * ψ (ins i p.1 p.2) := (m.comp measurable_fst).mul (c0.comp (ins_sm i).continuous).measurable
    refine ((h.nm.s1 i).mul n).dom (M.stronglyMeasurable.integral_prod_left' (μ := volume)).measurable fun x => ?_
    --> x : Cfg N  ⊢ (∫ (y : Space), R y * ψ (ins i y x)) ^ 2 ≤ n * ∫ (y : Space), ψ (ins i y x) ^ 2
    have t := h.s1 i x
    --> t : Tst fun y => ψ (ins i y x)
    have k : Integrable fun y => ψ (ins i y x) ^ 2 := by simpa using t.sq (μ := volume) (locallyIntegrable_const 1)
    exact hn.cs (hi k) (hi (hn.l2 (hi k) m t.sm.continuous.measurable))
  choose b hb using this
  --> b : Fin (N + 1) → ℝ
  --> hb : ∀ (i : Fin (N + 1)), HI volume (fun x => (∫ (y : Space), R y * ψ (ins i y x)) ^ 2) (b i)
  refine ⟨b, hb, ?_⟩
  --> ⊢ ∑ i, b i ≤ 2 * Nm ψ * n
  obtain ⟨P, eP⟩ : ∃ P : Fin (N + 1) → Cfg (N + 1) → ℝ, P = fun i X => R (X i) * ∫ y, R y * ψ (update X i y) := ⟨_, rfl⟩
  have up : ∀ i y z (x : Cfg N), update (ins i y x) i z = ins i z x := by simp [ins]
  have Pi : ∀ i y x, P i (ins i y x) = R y * ∫ y, R y * ψ (ins i y x) := by simp [eP, up]
  have Pm : ∀ i, Measurable (P i) := fun i => by
    --> i : Fin (N + 1)  ⊢ Measurable (P i)
    have M : Measurable fun p : Space × Cfg (N + 1) => R p.1 * ψ (update p.2 i p.1) :=
      (m.comp measurable_fst).mul (c0.comp (continuous_snd.update i continuous_fst)).measurable
    rw [eP]; /-> ⊢ Measurable ((fun i X => R (X i) * ∫ (y : Space), R y * ψ (update X i y)) i) -/ exact (m.comp (measurable_pi_apply i)).mul (M.stronglyMeasurable.integral_prod_left' (μ := volume)).measurable
  have P2 : ∀ i, HI volume (fun X => P i X ^ 2) (n * b i) := fun i => .uns i ((hn.pm (hb i)).cg fun p => by simp only [Pi, mul_pow])
  have P1 : ∀ i, HI volume (fun X => P i X * ψ X) (b i) := fun i => by
    --> i : Fin (N + 1)  ⊢ HI volume (fun X => P i X * ψ X) (b i)
    have k := hi ((P2 i).l2 h.nm (Pm i) c0.measurable)
    --> k : HI volume (fun x => P i x * ψ x) (∫ (x : Cfg (N + 1)), P i x * ψ x)
    refine k.cv ((k.s1 i).eq (hb i) fun x => ?_)
    --> x : Cfg N
    --> ⊢ ∫ (y : Space), P i (ins i y x) * ψ (ins i y x) = (∫ (y : Space), R y * ψ (ins i y x)) ^ 2
    rw [sq, ← integral_const_mul]; congr 1; ext y; rw [Pi]; /-> y : Space  ⊢ (R y * ∫ (y : Space), R y * ψ (ins i y x)) * ψ (ins i y x) = … * (R y * ψ (ins i y x)) -/ ring
  have P0 : ∀ i j, (sp i ↔ sp j) → HI volume (fun X => P i X * P j X) (if i = j then n * b i else 0) := fun i j s => by
    --> i j : Fin (N + 1);  s : sp i ↔ sp j
    --> ⊢ HI volume (fun X => P i X * P j X) (if i = j then n * b i else 0)
    split_ifs with e; subst e; /-> s : sp i ↔ sp i  ⊢ HI volume (fun X => P i X * P i X) (n * b i) -/ exact (P2 i).cg fun _ => sq _
    --> e : ¬i = j  ⊢ HI volume (fun X => P i X * P j X) 0
    have k := hi ((P2 i).l2 (P2 j) (Pm i) (Pm j))
    --> k : HI volume (fun x => P i x * P j x) (∫ (x : Cfg (N + 1)), P i x * P j x)
    refine k.cv ((k.s1 i).e.symm.trans (integral_eq_zero_of_ae (.of_forall fun x => ?_)))
    --> x : Cfg N  ⊢ (fun x => ∫ (y : Space), P i (ins i y x) * P j (ins i y x)) x = 0 x
    have z := congrArg (((∫ y, R y * ψ (ins i y x)) * R (ins i 0 x j)) * ·) (anti0 h A m hn e s (ins i 0 x))
    --> z : (∫ (y : Space), R y * ψ (ins i y x)) * R (ins i 0 x j) * ∫ (y : Space), R y * ∫ (z : Space), R z * ψ (update (update (ins i 0 x) i y) j z) = (∫ (y : Space), R y * ψ (ins i y x)) * R (ins i 0 x j) * 0
    beta_reduce at z
    rw [mul_zero, ← integral_const_mul] at z
    --> z : ∫ (a : Space), … * (R a * ∫ (z : Space), R z * ψ (update (update (ins i 0 x) i a) j z)) = 0
    refine Eq.trans (integral_congr_ae (.of_forall fun y => ?_)) z
    --> y : Space
    --> ⊢ (fun y => P i (ins i y x) * P j (ins i y x)) y = (∫ (y : Space), R y * ψ (ins i y x)) * R (ins i 0 x j) * (R y * ∫ (z : Space), R z * ψ (update (update (ins i 0 x) i y) j z))
    have w : ins i y x j = ins i 0 x j := by rw [← up i 0 y, update_of_ne (Ne.symm e)]
    simp only [eP, up, w, ins_same]; /-> ⊢ (R y * ∫ (y : Space), R y * ψ (ins i y x)) * (R (ins i 0 x j) * ∫ (y_1 : Space), R y_1 * ψ (update (ins i y x) j y_1)) = … * (R y * ∫ (y_1 : Space), R y_1 * ψ (update (ins i y x) j y_1)) -/ ring
  have S : ∀ s : Finset (Fin (N + 1)), (∀ i ∈ s, ∀ j ∈ s, (sp i ↔ sp j)) → ∑ i ∈ s, b i ≤ Nm ψ * n := fun s hs => by
    --> s : Finset (Fin (N + 1));  hs : ∀ i ∈ s, ∀ j ∈ s, sp i ↔ sp j  ⊢ ∑ i ∈ s, b i ≤ Nm ψ * n
    have a : HI volume (fun X => (∑ i ∈ s, P i X) ^ 2) (n * ∑ i ∈ s, b i) :=
      ((HI.sum' s fun i a => HI.sum' s fun j b => P0 i j (hs i a j b)).cg fun X => by rw [sq, sum_mul_sum]).cv
        (by rw [mul_sum]; /-> ⊢ (∑ i ∈ s, ∑ i_1 ∈ s, if i = i_1 then n * b i else 0) = ∑ i ∈ s, n * b i -/ exact sum_congr rfl fun i a => by simp [a])
    have c := a.cs h.nm ((HI.sum s P1).cg fun X => (sum_mul ..).symm)
    --> c : (∑ i ∈ s, b i) ^ 2 ≤ (n * ∑ i ∈ s, b i) * Nm ψ
    have d := mul_nonneg (Nm_nn ψ) (hn.nn fun _ => sq_nonneg _)
    --> d : 0 ≤ Nm ψ * n
    by_contra! l; /-> l : Nm ψ * n < ∑ i ∈ s, b i  ⊢ False -/ nlinarith
  have a := S (univ.filter sp) (by simp +contextual)
  --> a : ∑ i with sp i, b i ≤ Nm ψ * n
  have c := S (univ.filter fun i => ¬ sp i) (by simp +contextual)
  --> c : ∑ i with ¬sp i, b i ≤ Nm ψ * n
  rw [← sum_filter_add_sum_filter_not univ sp]; /-> ⊢ ∑ x with sp x, b x + ∑ x with ¬sp x, b x ≤ 2 * Nm ψ * n -/ linarith
lemma Anti.s2 {ψ : Cfg (N + 1) → ℝ} {sp} (A : Anti sp ψ) (i y) : Anti (fun j => sp (Fin.succAbove i j)) fun x => ψ (ins i y x) := fun a b ne s x => by
  --> ⊢ (fun x => ψ (ins i y x)) (x ∘ ⇑(Equiv.swap a b)) = -(fun x => ψ (ins i y x)) x
  beta_reduce
  --> ⊢ ψ (ins i y (x ∘ ⇑(Equiv.swap a b))) = -ψ (ins i y x)
  rw [← A _ _ (Fin.succAbove_right_injective.ne ne) s]; congr 1
  --> ⊢ ins i y (x ∘ ⇑(Equiv.swap a b)) = ins i y x ∘ ⇑(Equiv.swap (i.succAbove a) (i.succAbove b))
  refine ins_ext i ?_ fun j => ?_
  --> ⊢ ins i y (x ∘ ⇑(Equiv.swap a b)) i = (ins i y x ∘ ⇑(Equiv.swap (i.succAbove a) (i.succAbove b))) i
  · simp [Equiv.swap_apply_of_ne_of_ne]
  --> j : Fin N  ⊢ ins i y (x ∘ ⇑(Equiv.swap a b)) (i.succAbove j) = (ins i y x ∘ …) (i.succAbove j)
  · simp [Fin.succAbove_right_injective.swap_apply]
lemma ae_ne : ∀ᵐ x : Cfg N, ∀ i j, i ≠ j → x i ≠ x j := by
  simp only [ae_all_iff]; intro i j ne
  have := Measure.addHaar_submodule (volume : Measure (Cfg N)) (LinearMap.eqLocus (LinearMap.proj i : Cfg N →ₗ[ℝ] Space) (LinearMap.proj j)) fun e => by
    have := Submodule.eq_top_iff'.1 e (Pi.single i (ek 0))
    simp [ne.symm, ek] at this
  exact measure_eq_zero_iff_ae_notMem.1 this
lemma ae_y : ∀ᵐ x : Cfg N, ∀ i, x i 1 ≠ 0 := by
  have a : ∀ᵐ y : Space, y 1 ≠ 0 := (PiLp.volume_preserving_ofLp (Fin 3)).quasiMeasurePreserving.ae (Measure.ae_eval_ne (fun _ => volume) 1 (0 : ℝ))
  exact ae_all_iff.2 fun i => (Measure.tendsto_eval_ae_ae (μ := fun _ : Fin N => (volume : Measure Space)) (i := i)).eventually a
lemma off_e (F : Fin (N + 1) → ℝ) (i) : ∑ l, F (Fin.succAbove i l) = ∑ l, F l - F i := by rw [Fin.sum_univ_succAbove _ i]; /-> ⊢ ∑ l, F (i.succAbove l) = F i + ∑ i_1, F (i.succAbove i_1) - F i -/ ring
lemma off_le (F G : Fin (N + 1) → Fin (N + 1) → ℝ) (h : ∀ i j, i ≠ j → F i j + F j i ≤ G i j + G j i) :
    ∑ i, ∑ l, F i (i.succAbove l) ≤ ∑ i, ∑ l, G i (i.succAbove l) := by
  have s : ∀ F : Fin (N + 1) → Fin (N + 1) → ℝ, ∑ i : Fin (N + 1), ∑ l, F (i.succAbove l) i = ∑ i, ∑ l, F i (i.succAbove l) := fun F => by
    --> h : ∀ (i j : Fin (N + 1)), i ≠ j → F✝ i j + F✝ j i ≤ G i j + G j i
    --> ⊢ ∑ i, ∑ l, F (i.succAbove l) i = ∑ i, ∑ l, F i (i.succAbove l)
    simp only [fun i => off_e (F i) i, fun i => off_e (F · i) i, sum_sub_distrib]; /-> ⊢ ∑ x, ∑ l, F l x - ∑ x, F x x = ∑ x, ∑ l, F x l - ∑ x, F x x -/ rw [sum_comm]
  have := sum_le_sum (s := univ) fun i _ => sum_le_sum (s := univ) fun l _ => h i _ (Fin.ne_succAbove i l)
  --> this : ∑ i, ∑ i_1, (F i (i.succAbove i_1) + F (i.succAbove i_1) i) ≤ ∑ i, ∑ i_1, (G i (i.succAbove i_1) + G (i.succAbove i_1) i)
  simp only [sum_add_distrib, s] at this; /-> this : ∑ x, ∑ x_1, F x (x.succAbove x_1) + ∑ x, ∑ x_1, F x (x.succAbove x_1) ≤ ∑ x, ∑ x_1, G x (x.succAbove x_1) + ∑ x, ∑ x_1, G x (x.succAbove x_1) -/ linarith
end
end PartF1

section PartF2
variable {N : ℕ} {ψ : Cfg N → ℝ} {Z : ℝ}
section
open scoped Real
variable {c j : ℕ}
namespace Gr
variable (R : Gr c)
def E2 (F : ℕ → ℕ → ℝ → ℝ) (y z : Space) := R.Ex y fun p => R.Ex z fun q => F p q (Real.cos (R.al y - R.al z))
lemma e2_sw (F y z) : R.E2 F z y = R.E2 (fun p q => F q p) y z := by
  simp only [E2, Ex, mul_sum]; rw [sum_comm, ← Real.cos_neg, neg_sub]; /-> ⊢ ∑ y_1 ∈ range (nn c), ∑ x ∈ range (nn c), R.lam x z * (R.lam y_1 y * F x y_1 (Real.cos (R.al y - R.al z))) = ∑ x ∈ range (nn c), ∑ i ∈ range (nn c), R.lam x y * (R.lam i z * F i x (Real.cos (R.al y - R.al z))) -/ simp only [mul_left_comm]
@[fun_prop] lemma al_m : Measurable R.al := by unfold al; /-> ⊢ Measurable fun y => R.inv y 2 -/ fun_prop
lemma ks_m (F) : Measurable fun y => R.KS y F := by unfold KS; /-> ⊢ Measurable fun y => ∑ p ∈ range (nn c), R.kap p y * F p -/ fun_prop
lemma ex_int (i : Fin N) {F : ℕ → Cfg N → ℝ} {g : Cfg N → ℝ} (h : ∀ p, Integrable fun x => F p x * g x) :
    Integrable fun x : Cfg N => R.Ex (x i) (fun p => F p x) * g x := by
  simp only [Ex, sum_mul, mul_assoc]
  --> ⊢ Integrable (fun x => ∑ x_1 ∈ range (nn c), R.lam x_1 (x i) * (F x_1 x * g x)) volume
  refine integrable_finsetSum _ fun p m => (h p).bdd_mul (c := 1) ?_ (.of_forall fun x => ?_)
  --> p : ℕ;  m : p ∈ range (nn c)  ⊢ AEStronglyMeasurable (fun x => R.lam p (x i)) volume
  · have : Measurable (R.lam p) := Measurable.ite (measurableSet_eq_fun (R.ks_m _) measurable_const) measurable_const (((R.kap_m p).mul_const _).div (R.ks_m _))
    exact (this.comp (measurable_pi_apply i)).aestronglyMeasurable
  --> p : ℕ;  m : p ∈ range (nn c);  x : Cfg N  ⊢ ‖R.lam p (x i)‖ ≤ 1
  · rw [Real.norm_of_nonneg (R.lam_nn (mem_range.1 m) _)]
    --> ⊢ R.lam p (x i) ≤ 1
    exact (single_le_sum (fun p m => R.lam_nn (mem_range.1 m) (x i)) m).trans (by simpa [Ex] using (R.ex_k (x i) 1).le)
lemma one2 (e : j / 8 = c) (hj : j < 9) {f} (h : Tst f) (hN : La c = N) (x : Cfg N) :
    IG volume (fun y => k1 c f y + (lv c y - ZZ j * vn y * wf c y + (R.Ex y (P1 j) + ∑ l, R.E2 (Fl c) y (x l))) * f y ^ 2)
      (-((∑ k ∈ range (nr c), (∫ y, R.Rk j k y * f y) ^ 2) / (2 * π))) := by
  have w1 : ∑ i ∈ (univ : Finset (Fin N)) ×ˢ range (nn c), R.lam i.2 (x i.1) = La c := by
    have := fun y => R.ex_k y 1
    --> this : ∀ (y : Space), (R.Ex y fun x => 1) = 1
    simp only [Ex, mul_one] at this; /-> this : ∀ (y : Space), ∑ x ∈ range (nn c), R.lam x y = 1 -/ simp [sum_product, this, hN]
  have := fun α p hp κ k0 k1 k2 => flux_ok R.H R.hc (p := p) hp (κ := κ) k0 k1 k2 (univ ×ˢ range (nn c)) (fun i => R.lam i.2 (x i.1)) (fun i => R.al (x i.1)) (·.2)
    (fun i m => R.lam_nn (by simpa using m) _) w1 α
  refine (R.one e hj h (fun p => ?_) (fun p => ⟨fun α => ?_, ?_⟩) (fun p => ?_) _ this).mo le_rfl fun y => le_of_eq ?_
  --> p : ℕ
  --> ⊢ Continuous fun α => ∑ i ∈ univ ×ˢ range (nn c), R.lam i.2 (x i.1) * tp (Am c i.2 p) (α - R.al (x i.1))
  · unfold tp; /-> ⊢ Continuous fun α => ∑ i ∈ univ ×ˢ range (nn c), R.lam i.2 (x i.1) * ∑ m ∈ range 5, Am c i.2 p m * Real.cos (↑m * (α - R.al (x i.1))) -/ fun_prop
  --> p : ℕ;  α : ℝ
  --> ⊢ HasDerivAt (fun α => ∑ i ∈ univ ×ˢ range (nn c), R.lam i.2 (x i.1) * tp1 (Am c i.2 p) (α - R.al (x i.1))) (∑ i ∈ univ ×ˢ range (nn c), R.lam i.2 (x i.1) * tp (fun m => -(↑m * ↑m * Am c i.2 p m)) (α - R.al (x i.1))) α
  · exact HasDerivAt.fun_sum fun i _ => (tp1_d _ _ _).const_mul _
  --> p : ℕ
  --> ⊢ Continuous fun α => ∑ i ∈ univ ×ˢ range (nn c), R.lam i.2 (x i.1) * tp (fun m => -(↑m * ↑m * Am c i.2 p m)) (α - R.al (x i.1))
  · unfold tp; /-> ⊢ Continuous fun α => ∑ i ∈ univ ×ˢ range (nn c), R.lam i.2 (x i.1) * ∑ m ∈ range 5, … m * Real.cos (↑m * (α - R.al (x i.1))) -/ fun_prop
  --> p : ℕ
  --> ⊢ ∑ i ∈ univ ×ˢ range (nn c), R.lam i.2 (x i.1) * tp1 (Am c i.2 p) (π - R.al (x i.1)) = ∑ i ∈ univ ×ˢ range (nn c), R.lam i.2 (x i.1) * tp1 (Am c i.2 p) (-π - R.al (x i.1))
  · refine sum_congr rfl fun i _ => congrArg _ (sum_congr rfl fun m _ => congrArg _ ?_)
    --> i : Fin N × ℕ;  x✝¹ : i ∈ univ ×ˢ range (nn c);  m : ℕ;  x✝ : m ∈ range 5
    --> ⊢ Real.sin (↑m * (π - R.al (x i.1))) = Real.sin (↑m * (-π - R.al (x i.1)))
    rw [← Real.sin_sub_nat_mul_two_pi _ m]; congr 1; /-> ⊢ ↑m * (π - R.al (x i.1)) - ↑m * (2 * π) = ↑m * (-π - R.al (x i.1)) -/ ring
  --> y : Space
  --> ⊢ k1 c f y + (lv c y - ZZ j * vn y * wf c y + R.Ex y fun p => P1 j p + ∑ i ∈ univ ×ˢ range (nn c), R.lam i.2 (x i.1) * Fl c p i.2 (Real.cos (R.al y - R.al (x i.1)))) * f y ^ 2 = …
  · simp only [sum_product, ex_add]
    --> ⊢ k1 c f y + (lv c y - ZZ j * vn y * wf c y + (R.Ex y (P1 j) + R.Ex y fun p => ∑ x_1, ∑ x_2 ∈ range (nn c), R.lam x_2 (x x_1) * Fl c p x_2 (Real.cos (R.al y - R.al (x x_1))))) * f y ^ 2 = …
    rw [ex_s]; /-> ⊢ k1 c f y + (lv c y - ZZ j * vn y * wf c y + (R.Ex y (P1 j) + ∑ i, R.Ex y fun p => ∑ x_1 ∈ range (nn c), R.lam x_1 (x i) * Fl c p x_1 (Real.cos (R.al y - R.al (x i))))) * f y ^ 2 = … -/ rfl
def K1 (c : ℕ) (i : Fin N) (ψ : Cfg N → ℝ) (x : Cfg N) := wf c (x i) * (G i ψ x / 2 + ψ x * ∑ k, Lg c k (x i) * D i k ψ x)
lemma many0 (e : j / 8 = c) (hj : j < 9) (hN : La c = N) {ψ : Cfg (N + 1) → ℝ} (h : Tst ψ) {sp} (A : Anti sp ψ) :
    IG volume (fun x => ∑ i, (K1 c i ψ x + (lv c (x i) - ZZ j * vn (x i) * wf c (x i) + (R.Ex (x i) (P1 j) + ∑ l, R.E2 (Fl c) (x i) (x (i.succAbove l)))) * ψ x ^ 2))
      (-(2 * Nm ψ * ∑ p ∈ range (nn c), Nn j p)) := by
  have s := h.sm; have c0 := s.continuous; have c1 := R.gf_s.continuous; have c2 := R.Lg_c
  --> s : ContDiff ℝ (↑⊤) ψ;  c0 : Continuous ψ;  c1 : Continuous (gf c)
  --> c2 : ∀ (i : Fin 3), Continuous (Lg c i)
  have rm : ∀ k, Measurable (R.Rk j k) := fun k => (R.ks_m _).mul c1.measurable
  have : ∀ k ∈ range (nr c), ∃ n, HI volume (fun y => R.Rk j k y ^ 2) n := fun k m =>
    (R.ks_hi (Nn j)).dom (rm k) fun y => (single_le_sum (fun k _ => sq_nonneg (R.Rk j k y)) m).trans (R.rk_b hj e y)
  choose! n hn using this
  --> n : ℕ → ℝ;  hn : ∀ k ∈ range (nr c), HI volume (fun y => R.Rk j k y ^ 2) (n k)
  choose! b hb lb using fun k m => bessel h A (rm k) (hn k m)
  --> b : ℕ → Fin (N + 1) → ℝ
  --> hb : ∀ k ∈ range (nr c), ∀ (i : Fin (N + 1)), HI volume (fun x => (∫ (y : Space), R.Rk j k y * ψ (ins i y x)) ^ 2) (b k i)
  --> lb : ∀ k ∈ range (nr c), ∑ i, b k i ≤ 2 * Nm ψ * n k
  refine (IG.sum univ (a := fun i => -(1 / (2 * π)) * ∑ k ∈ range (nr c), b k i) fun i _ => ?_).mo ?_ fun _ => le_rfl
  --> i : Fin (N + 1);  x✝ : i ∈ univ
  --> ⊢ IG volume (fun x => K1 c i ψ x + …) (-(1 / (2 * π)) * ∑ k ∈ range (nr c), b k i)
  · have I1 : Integrable fun x => K1 c i ψ x + lv c (x i) * ψ x ^ 2 := h.intc (by unfold K1 wf lv; fun_prop) (by simp +contextual [K1, G, D])
    have I2 := h.sq (li_mul (li_ev li_vn i) (f := fun x => ZZ j * wf c (x i)) (by unfold wf; /-> ⊢ Continuous fun x => ZZ j * gf c (x i) ^ 2 -/ fun_prop))
    --> I2 : Integrable (fun x => ZZ j * wf c (x i) * vn (x i) * ψ x ^ 2) volume
    have I3 := R.ex_int i fun p => (h.nm.mul (P1 j p)).i
    --> I3 : Integrable (fun x => (R.Ex (x i) fun p => P1 j p) * ψ x ^ 2) volume
    have I4 : ∀ l, Integrable fun x : Cfg (N + 1) => R.E2 (Fl c) (x i) (x l) * ψ x ^ 2 := fun l => R.ex_int i fun p => R.ex_int l fun q => by
      --> l : Fin (N + 1);  p q : ℕ
      --> ⊢ Integrable (fun x => Fl c p q (Real.cos (R.al (x i) - R.al (x l))) * ψ x ^ 2) volume
      obtain ⟨C, hC⟩ := (isCompact_Icc (a := -1) (b := 1)).exists_bound_of_continuousOn (Fl_c c p q).continuousOn
      --> C : ℝ;  hC : ∀ x ∈ Set.Icc (-1) 1, ‖Fl c p q x‖ ≤ C
      exact h.nm.i.bdd_mul (c := C) ((Fl_c c p q).measurable.comp (by fun_prop)).aestronglyMeasurable (.of_forall fun x => hC _ (Real.cos_mem_Icc _))
    have k : ∀ F : Cfg (N + 1) → ℝ, Integrable F → ∀ g a, HI volume g a → (∀ x, IG volume (fun y => F (ins i y x)) (g x)) → IG volume F a := fun F I g a k l =>
      (hi I).ge.mo (k.e ▸ ((hi I).s1 i).e ▸ integral_mono_ae k.i ((hi I).s1 i).i (((hi I).ins i).i.prod_left_ae.mono fun x u => (l x).le (hi u))) fun _ => le_rfl
    refine k _ (((((hi I1).sub (hi I2)).add (hi I3)).add (HI.sum univ fun l => hi (I4 (i.succAbove l)))).cg fun x => ?_).i _ _
      ((HI.sum' _ fun k m => hb k m i).mul _) fun x => (R.one2 e hj (h.s1 i x) hN x).mo (le_of_eq (by ring)) fun y => le_of_eq ?_
    --> x : Cfg (N + 1)
    --> ⊢ K1 c i ψ x + lv c (x i) * ψ x ^ 2 - ZZ j * wf c (x i) * vn (x i) * ψ x ^ 2 + (R.Ex (x i) fun p => P1 j p) * ψ x ^ 2 + ∑ i_1, R.E2 (Fl c) (x i) (x (i.succAbove i_1)) * ψ x ^ 2 = …
    · rw [← sum_mul]; /-> ⊢ … + (∑ i_1, …) * ψ x ^ 2 = … -/ ring
    --> x : Cfg N;  y : Space
    --> ⊢ k1 c (fun y => ψ (ins i y x)) y + (lv c y - ZZ j * vn y * wf c y + (R.Ex y (P1 j) + ∑ l, R.E2 (Fl c) y (x l))) * ψ (ins i y x) ^ 2 = K1 c i ψ (ins i y x) + (lv c (ins i y x i) - ZZ j * vn (ins i y x i) * wf c (ins i y x i) + (R.Ex (ins i y x i) (P1 j) + ∑ l, R.E2 (Fl c) (ins i y x i) (ins i y x (i.succAbove l)))) * ψ (ins i y x) ^ 2
    · simp only [k1, K1, G_s1 h, D_s1 h, ins_same, ins_ab]
  --> ⊢ -(2 * Nm ψ * ∑ p ∈ range (nn c), Nn j p) ≤ ∑ i, -(1 / (2 * π)) * ∑ k ∈ range (nr c), b k i
  · have u := (HI.sum' _ hn).le (R.ks_hi (Nn j)) (R.rk_b hj e)
    --> u : ∑ i ∈ range (nr c), n i ≤ 2 * π * ∑ p ∈ range (nn c), Nn j p
    have v := sum_le_sum lb
    --> v : ∑ i ∈ range (nr c), ∑ i_1, b i i_1 ≤ ∑ i ∈ range (nr c), 2 * Nm ψ * n i
    rw [← mul_sum, sum_comm] at v
    --> v : ∑ y, ∑ x ∈ range (nr c), b x y ≤ 2 * Nm ψ * ∑ i ∈ range (nr c), n i
    rw [← mul_sum, neg_mul, neg_le_neg_iff, one_div, inv_mul_le_iff₀ (by positivity)]
    --> ⊢ ∑ i, ∑ k ∈ range (nr c), b k i ≤ 2 * π * (2 * Nm ψ * ∑ p ∈ range (nn c), Nn j p)
    linarith [mul_le_mul_of_nonneg_left u (Nm_nn ψ)]
def Ga (y z : Space) := ∑ m ∈ range 5, ∑ r ∈ range 26, R.Ex y (gg c · m r) * R.Ex z (gg c · m r) * Real.cos (m * (R.al y - R.al z))
def Hf (y z : Space) := kc c * wf c y * (1 / ‖y - z‖) + ∑ a ∈ range 4, R.Ex y (th c a) * R.Ex z (uu a) - R.Ex y (ff c) - 1 / 2 * R.Ga y z
lemma hf_b {y z} (ne : y ≠ z) : R.E2 (Hpq c) y z ≤ R.Hf y z := by
  have a : (R.Ex y fun p => Ww c p * R.Ex z fun q => Kpq c p q (Real.cos (R.al y - R.al z))) ≤ wf c y * (1 / ‖y - z‖) := by
    have d := norm_pos_iff.2 (sub_ne_zero.2 ne)
    --> d : 0 < ‖y - z‖
    have := ((R.ker y).2 z 0 le_rfl (by positivity)).2
    --> this : (R.Ex y fun p => Ww c p * R.kn y z 0 p) ≤ wf c y * (1 / √(‖y - z‖ ^ 2 + 0))
    rw [add_zero, Real.sqrt_sq d.le] at this
    --> this : (R.Ex y fun p => Ww c p * R.kn y z 0 p) ≤ wf c y * (1 / ‖y - z‖)
    refine (R.ex_m fun p hp => ?_).trans this
    --> p : ℕ;  hp : p < nn c
    --> ⊢ (Ww c p * R.Ex z fun q => Kpq c p q (Real.cos (R.al y - R.al z))) ≤ Ww c p * R.kn y z 0 p
    obtain ⟨-, -, -, w, o, -, s, -⟩ := f_node R.H c R.hc p hp
    --> w : 0 < Ww c p;  o : 0 ≤ oo c p;  s : 0 < sg c p
    refine mul_le_mul_of_nonneg_left ?_ w.le
    --> ⊢ (R.Ex z fun q => Kpq c p q (Real.cos (R.al y - R.al z))) ≤ R.kn y z 0 p
    have := mul_le_mul_of_nonneg_left ((R.ker z).2 (cyl (ro c p) (zz c p) (R.al y)) _ s.le (by positivity)).1 o
    --> this : oo c p * R.Ex z (R.kn z (cyl (ro c p) (zz c p) (R.al y)) (sg c p)) ≤ oo c p * (1 / √(‖z - cyl (ro c p) (zz c p) (R.al y)‖ ^ 2 + sg c p))
    rw [← ex_l] at this
    --> this : (R.Ex z fun p_1 => oo c p * R.kn z (cyl (ro c p) (zz c p) (R.al y)) (sg c p) p_1) ≤ …
    refine (R.ex_m fun q _ => le_of_eq ?_).trans (this.trans (le_of_eq ?_))
    --> q : ℕ;  x✝ : q < nn c
    --> ⊢ Kpq c p q (Real.cos (R.al y - R.al z)) = oo c p * R.kn z (cyl (ro c p) (zz c p) (R.al y)) (sg c p) q
    · rw [kn, norm_sub_rev, cyl_d, Kpq, mul_div_assoc]; congr 3; /-> ⊢ ro c p ^ 2 + ro c q ^ 2 + (zz c p - zz c q) ^ 2 + sg c p + sg c q - 2 * ro c p * ro c q * Real.cos (R.al y - R.al z) = ro c p ^ 2 + ro c q ^ 2 + (zz c p - zz c q) ^ 2 - 2 * ro c p * ro c q * Real.cos (R.al y - R.al z) + sg c q + sg c p -/ ring
    --> ⊢ oo c p * (1 / √(‖z - cyl (ro c p) (zz c p) (R.al y)‖ ^ 2 + sg c p)) = R.kn y z 0 p
    · rw [kn, norm_sub_rev, add_zero, mul_one_div]
  have k : 0 ≤ kc c := by unfold kc; /-> ⊢ 0 ≤ (1 + ↑c) / 2 -/ positivity
  simp only [E2, Hf, Ga, Hpq, ← tp_eq, tp, sum_mul]
  simp only [ex_add, ex_sub, ex_l, ex_r, ex_s, ex_k]
  linarith [mul_le_mul_of_nonneg_left a k]
lemma ga_d (y) : R.Ga y y ≤ R.Ex y fun p => ∑ m ∈ range 5, ∑ r ∈ range 26, gg c p m r ^ 2 := by
  simp only [ex_s]
  --> ⊢ R.Ga y y ≤ ∑ x ∈ range 5, ∑ i ∈ range 26, R.Ex y fun p => gg c p x i ^ 2
  refine sum_le_sum fun m _ => sum_le_sum fun r _ => ?_
  --> m : ℕ;  x✝¹ : m ∈ range 5;  r : ℕ;  x✝ : r ∈ range 26
  --> ⊢ ((R.Ex y fun x => gg c x m r) * R.Ex y fun x => gg c x m r) * Real.cos (↑m * (R.al y - R.al y)) ≤ R.Ex y fun p => gg c p m r ^ 2
  have := fun a : ℝ => R.ex_m (y := y) (F := fun p => 2 * a * gg c p m r - a ^ 2) (G := fun p => gg c p m r ^ 2) fun p _ => by linarith [sq_nonneg (a - gg c p m r)]
  --> this : ∀ (a : ℝ), (R.Ex y fun p => 2 * a * gg c p m r - a ^ 2) ≤ R.Ex y fun p => gg c p m r ^ 2
  simp only [ex_sub, ex_l, ex_k] at this
  --> this : ∀ (a : ℝ), (2 * a * R.Ex y fun p => gg c p m r) - a ^ 2 ≤ R.Ex y fun p => gg c p m r ^ 2
  rw [sub_self, mul_zero, Real.cos_zero]; /-> ⊢ ((R.Ex y fun x => gg c x m r) * R.Ex y fun x => gg c x m r) * 1 ≤ R.Ex y fun p => gg c p m r ^ 2 -/ linarith [this (R.Ex y (gg c · m r))]
lemma ga_s (x : Cfg N) (b : ℕ → ℝ) : 2 * (∑ i, R.Ex (x i) fun p => ∑ r ∈ range 26, b r * gg c p 0 r) - ∑ r ∈ range 26, b r ^ 2 ≤ ∑ i, ∑ l, R.Ga (x i) (x l) := by
  have e : ∑ i, ∑ l, R.Ga (x i) (x l) = ∑ m ∈ range 5, ∑ r ∈ range 26, ((∑ i, R.Ex (x i) (gg c · m r) * Real.cos (m * R.al (x i))) ^ 2 + (∑ i, R.Ex (x i) (gg c · m r) * Real.sin (m * R.al (x i))) ^ 2) := by
    simp only [Ga, sum_comm (s := (univ : Finset (Fin N))) (t := range _), sq, sum_mul_sum, ← sum_add_distrib]
    congr! 4; rw [mul_sub, Real.cos_sub]; /-> a✝³ : x✝³ ∈ range 5;  a✝² : x✝² ∈ range 26;  x✝¹ : Fin N;  a✝¹ : x✝¹ ∈ univ;  x✝ : Fin N;  a✝ : x✝ ∈ univ  ⊢ (long) -/ ring
  rw [e]
  --> ⊢ … ≤ ∑ m ∈ range 5, ∑ r ∈ range 26, ((∑ i, (R.Ex (x i) fun x => gg c x m r) * Real.cos (↑m * R.al (x i))) ^ 2 + (∑ i, (R.Ex (x i) fun x => gg c x m r) * Real.sin (↑m * R.al (x i))) ^ 2)
  refine le_trans ?_ (single_le_sum (a := 0) (fun _ _ => by positivity) (by simp))
  --> ⊢ … ≤ ∑ r ∈ range 26, ((∑ i, (R.Ex (x i) fun x => gg c x 0 r) * Real.cos (↑0 * R.al (x i))) ^ 2 + (∑ i, (R.Ex (x i) fun x => gg c x 0 r) * Real.sin (↑0 * R.al (x i))) ^ 2)
  simp only [ex_s, ex_l]
  --> ⊢ (2 * ∑ x_1, ∑ x_2 ∈ range 26, b x_2 * R.Ex (x x_1) fun p => gg c p 0 x_2) - ∑ r ∈ range 26, b r ^ 2 ≤ …
  rw [sum_comm, mul_sum, ← sum_sub_distrib]
  --> ⊢ ∑ x_1 ∈ range 26, ((2 * ∑ x_2, b x_1 * R.Ex (x x_2) fun p => gg c p 0 x_1) - b x_1 ^ 2) ≤ …
  refine sum_le_sum fun r _ => ?_
  --> r : ℕ;  x✝ : r ∈ range 26  ⊢ (2 * ∑ x_1, b r * R.Ex (x x_1) fun p => gg c p 0 r) - b r ^ 2 ≤ … + …
  simp only [← mul_sum, Nat.cast_zero, zero_mul, Real.cos_zero, Real.sin_zero, mul_one, mul_zero, sum_const_zero]
  --> ⊢ 2 * (b r * ∑ i, R.Ex (x i) fun p => gg c p 0 r) - b r ^ 2 ≤ (∑ i, R.Ex (x i) fun p => gg c p 0 r) ^ 2 + 0 ^ 2
  linarith [sq_nonneg (b r - ∑ i, R.Ex (x i) (gg c · 0 r))]
def Vm (j : ℕ) (x : Cfg (N + 1)) (i : Fin (N + 1)) := lv c (x i) - ZZ j * vn (x i) * wf c (x i) + kc c * wf c (x i) * rep i x +
  R.Ex (x i) (Fp (8 * c + j % 4)) + ∑ a ∈ range 4, R.Ex (x i) (th c a) * ∑ l, R.Ex (x (i.succAbove l)) (uu a)
lemma many (e : j / 8 = c) (hj : j < 9) (hN : La c = N) {ψ : Cfg (N + 1) → ℝ} (h : Tst ψ) {sp} (A : Anti sp ψ) :
    IG volume (fun x => ∑ i, (K1 c i ψ x + R.Vm j x i * ψ x ^ 2)) (cst j * Nm ψ) := by
  refine ((R.many0 e hj hN h A).add (h.nm.mul ((N + 1) * mu j - (∑ r ∈ range 26, bb j r ^ 2) / 2)).ge).ae (by rw [cst, e, hN]; linarith) (ae_ne.mono fun x ne => ?_)
  --> x : Cfg (N + 1);  ne : ∀ (i j : Fin (N + 1)), i ≠ j → x i ≠ x j
  --> ⊢ ∑ i, (K1 c i ψ x + (lv c (x i) - ZZ j * vn (x i) * wf c (x i) + (R.Ex (x i) (P1 j) + ∑ l, R.E2 (Fl c) (x i) (x (i.succAbove l)))) * ψ x ^ 2) + ((↑N + 1) * mu j - (∑ r ∈ range 26, bb j r ^ 2) / 2) * ψ x ^ 2 ≤ …
  rw [sum_add_distrib, sum_add_distrib, ← sum_mul, ← sum_mul, add_assoc, ← add_mul]
  --> ⊢ ∑ x_1, K1 c x_1 ψ x + (∑ i, … + …) * ψ x ^ 2 ≤ ∑ x_1, K1 c x_1 ψ x + (∑ i, R.Vm j x i) * ψ x ^ 2
  refine add_le_add le_rfl (mul_le_mul_of_nonneg_right ?_ (sq_nonneg _))
  --> ⊢ … + … ≤ ∑ i, R.Vm j x i
  have a := off_le (fun i l => R.E2 (Fl c) (x i) (x l)) (fun i l => R.Hf (x i) (x l)) fun i l n => by
    --> i l : Fin (N + 1);  n : i ≠ l
    --> ⊢ R.E2 (Fl c) (x i) (x l) + R.E2 (Fl c) (x l) (x i) ≤ R.Hf (x i) (x l) + R.Hf (x l) (x i)
    refine le_trans ?_ (add_le_add (R.hf_b (ne i l n)) (R.hf_b (ne i l n).symm))
    --> ⊢ R.E2 (Fl c) (x i) (x l) + R.E2 (Fl c) (x l) (x i) ≤ R.E2 (Hpq c) (x i) (x l) + R.E2 (Hpq c) (x l) (x i)
    rw [R.e2_sw _ (x i) (x l), R.e2_sw _ (x i) (x l)]
    --> ⊢ R.E2 (Fl c) (x i) (x l) + R.E2 (fun p q => Fl c q p) (x i) (x l) ≤ R.E2 (Hpq c) (x i) (x l) + R.E2 (fun p q => Hpq c q p) (x i) (x l)
    simp only [E2, ← ex_add]
    --> ⊢ (R.Ex (x i) fun p => R.Ex (x l) fun p_1 => Fl c p p_1 (Real.cos (R.al (x i) - R.al (x l))) + Fl c p_1 p (Real.cos (R.al (x i) - R.al (x l)))) ≤ R.Ex (x i) fun p => R.Ex (x l) fun p_1 => Hpq c p p_1 (Real.cos (R.al (x i) - R.al (x l))) + Hpq c p_1 p (Real.cos (R.al (x i) - R.al (x l)))
    exact R.ex_m fun p hp => R.ex_m fun q hq => pair_ok R.H R.hc hp hq (Real.abs_cos_le_one _)
  --> a : ∑ i, ∑ l, R.E2 (Fl c) (x i) (x (i.succAbove l)) ≤ ∑ i, ∑ l, R.Hf (x i) (x (i.succAbove l))
  have b : ∀ i, lv c (x i) - ZZ j * vn (x i) * wf c (x i) + R.Ex (x i) (P1 j) + ∑ l, R.Hf (x i) (x (i.succAbove l)) + mu j + 1 / 2 * ∑ l, R.Ga (x i) (x l) ≤
      R.Vm j x i + R.Ex (x i) fun p => ∑ r ∈ range 26, bb j r * gg c p 0 r := fun i => by
    --> i : Fin (N + 1)
    --> ⊢ … + R.Ex (x i) (P1 j) + ∑ l, R.Hf (x i) (x (i.succAbove l)) + mu j + 1 / 2 * ∑ l, R.Ga (x i) (x l) ≤ R.Vm j x i + R.Ex (x i) fun p => ∑ r ∈ range 26, bb j r * gg c p 0 r
    have d := R.ga_d (x i)
    --> d : R.Ga (x i) (x i) ≤ R.Ex (x i) fun p => ∑ m ∈ range 5, ∑ r ∈ range 26, gg c p m r ^ 2
    have r : rep i x = ∑ l, 1 / ‖x i - x (i.succAbove l)‖ := by rw [rep, Fin.sum_univ_succAbove _ i]; /-> ⊢ 1 / ‖x i - x i‖ + ∑ i_1, 1 / ‖x i - x (i.succAbove i_1)‖ = ∑ l, 1 / ‖x i - x (i.succAbove l)‖ -/ simp
    unfold P1
    --> ⊢ (… + R.Ex (x i) fun p => La (j / 8) * ff (j / 8) p + ∑ r ∈ range 26, bb j r * gg (j / 8) p 0 r - (∑ m ∈ range 5, ∑ r ∈ range 26, gg (j / 8) p m r ^ 2) / 2 + Fp (8 * (j / 8) + j % 4) p - mu j) + ∑ l, R.Hf (x i) (x (i.succAbove l)) + mu j + 1 / 2 * ∑ l, R.Ga (x i) (x l) ≤ …
    simp only [Hf, Vm, e, hN, sum_add_distrib, sum_sub_distrib, ← mul_sum, ← r, sum_comm (s := (univ : Finset (Fin N))) (t := range _), ex_add, ex_sub, ex_l, ex_k,
      div_eq_mul_inv _ (2 : ℝ), ex_r, off_e (fun l => R.Ga (x i) (x l)) i, sum_const, card_univ, Fintype.card_fin, nsmul_eq_mul]
    linarith
  have b := sum_le_sum (s := univ) fun i _ => b i
  --> b : ∑ i, (… + 1 / 2 * ∑ l, R.Ga (x i) (x l)) ≤ ∑ i, (R.Vm j x i + …)
  have g := R.ga_s x (bb j)
  --> g : (2 * ∑ i, R.Ex (x i) fun p => ∑ r ∈ range 26, bb j r * gg c p 0 r) - ∑ r ∈ range 26, bb j r ^ 2 ≤ ∑ i, ∑ l, R.Ga (x i) (x l)
  simp only [sum_add_distrib, ← mul_sum, sum_const, card_univ, Fintype.card_fin, nsmul_eq_mul] at b ⊢
  --> b : ∑ x_1, (lv c (x x_1) - ZZ j * vn (x x_1) * wf c (x x_1)) + ∑ x_1, R.Ex (x x_1) (P1 j) + ∑ x_1, ∑ l, R.Hf (x x_1) (x (x_1.succAbove l)) + ↑(N + 1) * mu j + 1 / 2 * ∑ i, ∑ l, R.Ga (x i) (x l) ≤ ∑ x_1, R.Vm j x x_1 + ∑ x_1, R.Ex (x x_1) …
  --> ⊢ ∑ x_1, (lv c (x x_1) - ZZ j * vn (x x_1) * wf c (x x_1)) + (∑ x_1, R.Ex (x x_1) (P1 j) + ∑ x_1, ∑ l, R.E2 (Fl c) (x x_1) (x (x_1.succAbove l))) + … ≤ ∑ i, R.Vm j x i
  push_cast at b; /-> b : … + (↑N + 1) * mu j + 1 / 2 * ∑ i, ∑ l, R.Ga (x i) (x l) ≤ … -/ linarith
end Gr
end
end PartF2

section PartZ1
variable {N : ℕ} {ψ : Cfg N → ℝ} {Z : ℝ}
section
lemma hyd0 (hZ : 0 ≤ Z) : ∀ f, Tst f → 0 ≤ ∫ y, g3 f y / 2 + (Z ^ 2 + 2 * Z - Z * vn y) * f y ^ 2 := …  -- left out, as it's much like another proof
lemma hyd {ψ : Cfg (N + 1) → ℝ} (h : Tst ψ) (i) : IG volume (fun x => G i ψ x / 2 + (288 - 16 * vn (x i)) * ψ x ^ 2) 0 := by
  have s := h.sm
  --> s : ContDiff ℝ (↑⊤) ψ
  have k : HI volume (fun x => G i ψ x / 2 + (288 - 16 * vn (x i)) * ψ x ^ 2) _ :=
    ((((hi (h.intc (G_cont s i) (by simp +contextual [G, D]))).mul (1 / 2)).add (h.nm.mul 288)).sub ((hi (h.sq (li_ev li_vn i))).mul 16)).cg fun x => by ring
  --> k : HI volume (fun x => G i ψ x / 2 + (288 - 16 * vn (x i)) * ψ x ^ 2) (1 / 2 * ∫ (x : Cfg (N + 1)), G i ψ x ∂volume + 288 * Nm ψ - 16 * ∫ (x : Cfg (N + 1)), vn (x i) * ψ x ^ 2 ∂volume)
  refine k.ge.mo ((k.s1 i).nn fun x => (hyd0 (Z := 16) (by norm_num) _ (h.s1 i x)).trans (le_of_eq ?_)) fun _ => le_rfl
  --> x : Cfg N
  --> ⊢ ∫ (y : Space), g3 (fun y => ψ (ins i y x)) y / 2 + (16 ^ 2 + 2 * 16 - 16 * vn y) * ψ (ins i y x) ^ 2 = ∫ (y : Space), G i ψ (ins i y x) / 2 + (288 - 16 * vn (ins i y x i)) * ψ (ins i y x) ^ 2
  norm_num [G_s1 h]
def es (Z : ℝ) (i : Fin N) (ψ : Cfg N → ℝ) (x : Cfg N) := ed Z ψ x - (G i ψ x / 2 + (rep i x - Z * vn (x i)) * ψ x ^ 2)
lemma slice {ψ : Cfg (N + 1) → ℝ} (h : Tst ψ) {sp} (A : Anti sp ψ) (i : Fin (N + 1)) {Θ w V : Space → ℝ} (m : Measurable Θ) (cw : Continuous w) (t0 : ∀ y, 0 ≤ Θ y) (t1 : ∀ y, Θ y ≤ w y)
    (cV : Continuous V) {C : ℝ} (l : ∀ φ, Tst φ → Anti (fun j => sp (i.succAbove j)) φ → 0 ≤ ∫ x, ed Z φ x + (∑ l, V (x l) - C) * φ x ^ 2) :
    IG volume (fun x => Θ (x i) * (es Z i ψ x + (∑ l, V (x (i.succAbove l)) - C) * ψ x ^ 2)) 0 := by
  have s := h.sm; have c0 := s.continuous
  --> s : ContDiff ℝ (↑⊤) ψ;  c0 : Continuous ψ
  have k : HI volume (fun x => w (x i) * (es Z i ψ x + (∑ l, V (x (i.succAbove l)) - C) * ψ x ^ 2)) _ :=
    ((((hi (h.wed Z (F := fun x => w (x i)) (by fun_prop))).add (hi (h.intc (g := fun x => w (x i) * ((∑ l, V (x (i.succAbove l)) - C) * ψ x ^ 2 - G i ψ x / 2)) (by fun_prop) (by simp +contextual [G, D])))).sub
      (hi (h.sq (li_mul (li_rep i) (f := fun x => w (x i)) (by fun_prop))))).add (hi (h.sq (li_mul (li_ev li_vn i) (f := fun x => Z * w (x i)) (by fun_prop))))).cg fun x => by unfold es; /-> x : Cfg (N + 1)  ⊢ w (x i) * ed Z ψ x + w (x i) * (… - G i ψ x / 2) - w (x i) * rep i x * ψ x ^ 2 + Z * w (x i) * vn (x i) * ψ x ^ 2 = w (x i) * (ed Z ψ x - (G i ψ x / 2 + (rep i x - Z * vn (x i)) * ψ x ^ 2) + (∑ l, V (x (i.succAbove l)) - C) * ψ x ^ 2) -/ ring
  --> k : HI volume (fun x => w (x i) * (es Z i ψ x + (∑ l, V (x (i.succAbove l)) - C) * ψ x ^ 2)) ((((∫ (x : Cfg (N + 1)), w (x i) * ed Z ψ x) + ∫ (x : Cfg (N + 1)), w (x i) * ((∑ l, V (x (i.succAbove l)) - C) * ψ x ^ 2 - G i ψ x / 2)) - ∫ (x : Cfg (N + 1)), w (x i) * rep i x * ψ x ^ 2) + ∫ (x : Cfg (N + 1)), Z * w (x i) * vn (x i) * ψ x ^ 2)
  have I : Integrable fun x => Θ (x i) * (es Z i ψ x + (∑ l, V (x (i.succAbove l)) - C) * ψ x ^ 2) := by
    have cm := cw.measurable
    --> cm : Measurable w
    refine (k.i.bdd_mul (f := fun x => Θ (x i) / w (x i)) (c := 1) (Measurable.aestronglyMeasurable (by fun_prop)) (.of_forall fun x => ?_)).congr (.of_forall fun x => ?_)
    --> x : Cfg (N + 1)  ⊢ ‖Θ (x i) / w (x i)‖ ≤ 1
    · rw [Real.norm_of_nonneg (div_nonneg (t0 _) ((t0 _).trans (t1 _)))]; /-> ⊢ Θ (x i) / w (x i) ≤ 1 -/ exact div_le_one_of_le₀ (t1 _) ((t0 _).trans (t1 _))
    --> x : Cfg (N + 1)
    --> ⊢ (fun x => Θ (x i) / w (x i) * (w (x i) * …)) x = (fun x => Θ (x i) * (es Z i ψ x + (∑ l, V (x (i.succAbove l)) - C) * ψ x ^ 2)) x
    · beta_reduce; /-> ⊢ Θ (x i) / w (x i) * (w (x i) * (es Z i ψ x + (∑ l, V (x (i.succAbove l)) - C) * ψ x ^ 2)) = Θ (x i) * (es Z i ψ x + (∑ l, V (x (i.succAbove l)) - C) * ψ x ^ 2) -/ rw [← mul_assoc, div_mul_cancel_of_imp fun e => le_antisymm (e ▸ t1 _) (t0 _)]
  refine (hi I).ge.mo (((hi I).s2 i).nn fun y => ?_) fun _ => le_rfl
  --> y : Space
  --> ⊢ 0 ≤ ∫ (x : Cfg N), Θ (ins i y x i) * (es Z i ψ (ins i y x) + (∑ l, V (ins i y x (i.succAbove l)) - C) * ψ (ins i y x) ^ 2)
  simp only [es, ed_ins h, ins_same, ins_ab, add_sub_cancel_right, integral_const_mul]
  --> ⊢ 0 ≤ Θ y * ∫ (a : Cfg N), ed Z (fun x => ψ (ins i y x)) a + (∑ x, V (a x) - C) * ψ (ins i y a) ^ 2
  exact mul_nonneg (t0 y) (l _ (h.s2 i y) (A.s2 i y))
lemma pairQ {s t d u v A : ℝ} (s0 : 0 < s) (t0 : 0 < t) (d0 : 0 < d) (l : d ≤ s + t) (u1 : u ≤ 0.311) (v1 : v ≤ 0.311) (A0 : 0 ≤ A) (uA : u * s ≤ 0.311 * A) (vA : v * t ≤ 0.311 * A) :
    0.9183 * (s ^ 2 + t ^ 2) + s ^ 2 * v + t ^ 2 * u ≤ s ^ 3 / d + t ^ 3 / d + 0.2295 * d ^ 2 + 1.46 * A * (s + t) := by
  wlog o : t ≤ s
  --> this : ∀ {s t d u v A : ℝ}, 0 < s → 0 < t → 0 < d → d ≤ s + t → u ≤ 0.311 → v ≤ 0.311 → 0 ≤ A → u * s ≤ 0.311 * A → v * t ≤ 0.311 * A → t ≤ s → 0.9183 * (s ^ 2 + t ^ 2) + s ^ 2 * v + t ^ 2 * u ≤ s ^ 3 / d + t ^ 3 / d + 0.2295 * d ^ 2 + 1.46 * A * (s + t)
  --> o : ¬t ≤ s
  · linarith [this t0 s0 d0 (by linarith) v1 u1 A0 vA uA (by linarith)]
  --> o : t ≤ s
  have a : ∀ s : ℝ, 0 < s → 0.9183 * s ^ 2 - 0.11475 * d ^ 2 ≤ s ^ 3 / d := fun s s0 => by
    --> s0✝ : 0 < s✝;  l : d ≤ s✝ + t;  uA : u * s✝ ≤ 0.311 * A;  o : t ≤ s✝
    --> ⊢ 0.9183 * s ^ 2 - 0.11475 * d ^ 2 ≤ s ^ 3 / d
    rw [le_div_iff₀ d0]; /-> ⊢ (0.9183 * s ^ 2 - 0.11475 * d ^ 2) * d ≤ s ^ 3 -/ linarith [show 0 ≤ (s - 0.6122 * d) ^ 2 * (s + 0.3061 * d) by positivity, pow_pos d0 3]
  have b : 2 * s ^ 2 - s * d ≤ s ^ 3 / d := by rw [le_div_iff₀ d0]; /-> ⊢ (2 * s ^ 2 - s * d) * d ≤ s ^ 3 -/ linarith [show 0 ≤ (s - d) ^ 2 * s by positivity]
  have c : t * u ≤ 1.46 * A := by rcases le_total u 0 with k | k <;> nlinarith
  obtain ⟨Q, e⟩ : ∃ Q, Q = s ^ 3 / d + t ^ 3 / d + 0.2295 * d ^ 2 - 0.9183 * (s ^ 2 + t ^ 2) := ⟨_, rfl⟩
  have q0 : 0 ≤ Q := by linarith [a s s0, a t t0]
  have q1 : 0.311 * s ^ 2 - 1.46 * s * t ≤ Q := by
    linarith [show 0 ≤ t ^ 3 / d by positivity, sq_nonneg (s - d), mul_le_mul_of_nonneg_left l s0.le, mul_le_mul_of_nonneg_left o t0.le, sq_nonneg s, mul_pos s0 t0]
  have q2 : s ^ 2 * v ≤ Q + 1.46 * A * s := by
    rcases le_total v 0 with k | k
    --> k : v ≤ 0
    · linarith [mul_nonneg A0 s0.le, mul_le_mul_of_nonneg_left k (sq_nonneg s)]
    --> k : 0 ≤ v
    · linarith [mul_le_mul_of_nonneg_left q1 k, mul_le_mul_of_nonneg_left v1 q0, mul_le_mul_of_nonneg_left vA s0.le]
  linarith [mul_le_mul_of_nonneg_left c t0.le]
lemma ax_p {y : Space} (h : y 1 ≠ 0) (a) : 0 < ‖y - ax a‖ := norm_pos_iff.2 (sub_ne_zero.2 fun e => h (by simp [e, ax]))
lemma vn_b {y : Space} (h : y 1 ≠ 0) : sr y ^ 3 * vn y ≤ sr y ^ 2 + 7 * sr y + 49 + 343 * vn y ∧ 0.86 * sr y ^ 2 ≤ (sr y ^ 3 + 343) * vn y := by
  have s0 := sr_0 y
  --> s0 : 0 < sr y
  have s1 : sr y ≤ ‖y‖ + 1 := Real.sqrt_le_iff.2 ⟨by positivity, by linarith [norm_nonneg y]⟩
  have a : ∀ a : ℝ, |a| ≤ 6 → (sr y ^ 3 - 343) * (1 / ‖y - ax a‖) ≤ sr y ^ 2 + 7 * sr y + 49 := fun a l => by
    --> a : ℝ;  l : |a| ≤ 6  ⊢ (sr y ^ 3 - 343) * (1 / ‖y - ax a‖) ≤ sr y ^ 2 + 7 * sr y + 49
    rw [mul_one_div, div_le_iff₀ (ax_p h a)]
    --> ⊢ sr y ^ 3 - 343 ≤ (sr y ^ 2 + 7 * sr y + 49) * ‖y - ax a‖
    linarith [mul_le_mul_of_nonneg_left (show sr y - 7 ≤ ‖y - ax a‖ by linarith [norm_sub_norm_le y (ax a), ax_n a]) (show 0 ≤ sr y ^ 2 + 7 * sr y + 49 by positivity)]
  have b : ∀ a r : ℝ, |a| ≤ r → sr y ^ 2 * ‖y - ax a‖ ≤ sr y ^ 2 * (sr y + r) := fun a r l => by gcongr; /-> a r : ℝ;  l : |a| ≤ r  ⊢ ‖y - ax a‖ ≤ sr y + r -/ linarith [norm_sub_le y (ax a), ax_n a, sr_n y]
  have c : ∀ a : ℝ, |a| ≤ 3 → 0.9 * sr y ^ 2 ≤ (sr y ^ 3 + 343) * (1 / ‖y - ax a‖) := fun a l => by
    --> a : ℝ;  l : |a| ≤ 3  ⊢ 0.9 * sr y ^ 2 ≤ (sr y ^ 3 + 343) * (1 / ‖y - ax a‖)
    rw [mul_one_div, le_div_iff₀ (ax_p h a)]; /-> ⊢ 0.9 * sr y ^ 2 * ‖y - ax a‖ ≤ sr y ^ 3 + 343 -/ linarith [b a _ l, show 0 ≤ (sr y - 18) ^ 2 * (sr y + 9) by positivity]
  have d : ∀ a : ℝ, |a| ≤ 7 → 0.75 * sr y ^ 2 ≤ (sr y ^ 3 + 343) * (1 / ‖y - ax a‖) := fun a l => by
    --> a : ℝ;  l : |a| ≤ 7  ⊢ 0.75 * sr y ^ 2 ≤ (sr y ^ 3 + 343) * (1 / ‖y - ax a‖)
    rw [mul_one_div, le_div_iff₀ (ax_p h a)]; /-> ⊢ 0.75 * sr y ^ 2 * ‖y - ax a‖ ≤ sr y ^ 3 + 343 -/ linarith [b a _ l, show 0 ≤ (sr y - 14) ^ 2 * (sr y + 7) by positivity]
  simp only [abs_le] at a c d
  --> a : ∀ (a : ℝ), -6 ≤ a ∧ a ≤ 6 → (sr y ^ 3 - 343) * (1 / ‖y - ax a‖) ≤ sr y ^ 2 + 7 * sr y + 49
  --> c : ∀ (a : ℝ), -3 ≤ a ∧ a ≤ 3 → 0.9 * sr y ^ 2 ≤ (sr y ^ 3 + 343) * (1 / ‖y - ax a‖)
  --> d : ∀ (a : ℝ), -7 ≤ a ∧ a ≤ 7 → 0.75 * sr y ^ 2 ≤ (sr y ^ 3 + 343) * (1 / ‖y - ax a‖)
  unfold vn; constructor
  --> ⊢ sr y ^ 3 * (4 / 9 * (1 / ‖y - ax 2.266‖) + 3 / 9 * (1 / ‖y - ax (-2.683)‖) + 1 / 9 * (1 / ‖y - ax (-5.932)‖) + 1 / 9 * (1 / ‖y - ax 4.916‖)) ≤ sr y ^ 2 + 7 * sr y + 49 + 343 * (4 / 9 * (1 / ‖y - ax 2.266‖) + 3 / 9 * (1 / ‖y - ax (-2.683)‖) + 1 / 9 * (1 / ‖y - ax (-5.932)‖) + 1 / 9 * (1 / ‖y - ax 4.916‖))
  · linarith [a 2.266 (by norm_num), a (-2.683) (by norm_num), a (-5.932) (by norm_num), a 4.916 (by norm_num)]
  --> ⊢ 0.86 * sr y ^ 2 ≤ (sr y ^ 3 + 343) * (4 / 9 * (1 / ‖y - ax 2.266‖) + 3 / 9 * (1 / ‖y - ax (-2.683)‖) + 1 / 9 * (1 / ‖y - ax (-5.932)‖) + 1 / 9 * (1 / ‖y - ax 4.916‖))
  · linarith [c 2.266 (by norm_num), c (-2.683) (by norm_num), d (-5.932) (by norm_num), d 4.916 (by norm_num), sq_nonneg (sr y)]
lemma FF_9 {a} (h : a < 4) (y) : FF (9 + a) y = -FF a y := by
  simp [FF, Fc, F2, F3, h, show ¬ 9 + a < 4 by omega, show 8 < 9 + a by omega, show 9 + a ≠ 8 by omega, show a ≠ 8 by omega]
lemma ex_9 (R : Gr 1) {a} (h : a < 4) {y : Space} (k : y 1 ≠ 0) : R.Ex y (Fp (9 + a)) ≤ -FF a y := by
  rw [← FF_9 h, show 9 + a = 8 * 1 + (a + 1) by omega]; /-> ⊢ R.Ex y (Fp (8 * 1 + (a + 1))) ≤ FF (8 * 1 + (a + 1)) y -/ exact R.ex_F (by omega) k
lemma cs_p (H : Facts) {k} (m : k ∈ range 20) : 0 < cs 2 k := (f_cs H 2 (by simp) k (mem_range.1 m)).1
lemma FF_c (H : Facts) (a) : Continuous (FF a) :=
  ((continuous_finset_sum _ fun k m => (ur_sm (cs_p H m) _).continuous.mul_const _).add (by fun_prop)).add (by fun_prop)
lemma FF_b (H : Facts) {y : Space} (k : y 1 ≠ 0) : tk * FF 0 y ≤ 0.311 ∧ 0 ≤ tA ∧ tk * FF 0 y * sr y ≤ 0.311 * tA := by
  obtain ⟨-, k0, -, kD, -, kA, -⟩ := f_fin H
  --> k0 : 0 ≤ tk;  kD : tk * tD ≤ 0.311
  --> kA : tk * ∑ k ∈ range 20, |Fu 0 k| * (1 + (|ca 2 k| + 1) / cs 2 k) ≤ 0.311 * tA
  have R := mkG H one_lt_two
  --> R : Gr 1
  have a := (R.ex_m (F := fun _ => -tD) fun p hp => (f_th H p hp).2.2.2).trans (ex_9 R (a := 0) (by simp) k)
  --> a : (R.Ex y fun x => -tD) ≤ -FF 0 y
  rw [R.ex_k] at a
  --> a : -tD ≤ -FF 0 y
  have b : |FF 0 y * sr y| ≤ ∑ k ∈ range 20, |Fu 0 k| * (1 + (|ca 2 k| + 1) / cs 2 k) := by
    rw [show FF 0 y = ∑ f ∈ range 20, uf 2 f y * Fu 0 f by simp [FF, Fc, F2, F3], sum_mul]
    --> ⊢ |∑ i ∈ range 20, uf 2 i y * Fu 0 i * sr y| ≤ ∑ k ∈ range 20, |Fu 0 k| * (1 + (|ca 2 k| + 1) / cs 2 k)
    refine (abs_sum_le_sum_abs _ _).trans (sum_le_sum fun k m => ?_)
    --> k : ℕ;  m : k ∈ range 20  ⊢ |uf 2 k y * Fu 0 k * sr y| ≤ |Fu 0 k| * (1 + (|ca 2 k| + 1) / cs 2 k)
    have c := cs_p H m
    --> c : 0 < cs 2 k
    obtain ⟨u, v, -⟩ := uf_b H (f := 2) (by simp) (mem_range.1 m) y
    --> u : 0 < uf 2 k y;  v : cs 2 k ^ 2 * uf 2 k y ^ 2 ≤ 1
    rw [mul_comm (uf _ _ _), mul_assoc, abs_mul, abs_of_pos (mul_pos u (sr_0 y))]; gcongr
    --> ⊢ uf 2 k y * sr y ≤ 1 + (|ca 2 k| + 1) / cs 2 k
    have s1 : sr y ≤ ‖y‖ + 1 := Real.sqrt_le_iff.2 ⟨by positivity, by linarith [norm_nonneg y]⟩
    have w : uf 2 k y * ‖y - ax (ca 2 k)‖ ≤ 1 := ur_le c _ _
    have z : uf 2 k y ≤ 1 / cs 2 k := by rw [le_div_iff₀ c]; /-> ⊢ uf 2 k y * cs 2 k ≤ 1 -/ nlinarith
    rw [← mul_one_div]
    --> ⊢ uf 2 k y * sr y ≤ 1 + (|ca 2 k| + 1) * (1 / cs 2 k)
    linarith [mul_le_mul_of_nonneg_left z (show 0 ≤ |ca 2 k| + 1 by positivity),
      mul_le_mul_of_nonneg_left (show sr y ≤ ‖y - ax (ca 2 k)‖ + (|ca 2 k| + 1) by linarith [norm_sub_norm_le y (ax (ca 2 k)), ax_n (ca 2 k)]) u.le]
  have b := (mul_le_mul_of_nonneg_left b k0).trans kA
  --> b : tk * |FF 0 y * sr y| ≤ 0.311 * tA
  exact ⟨by linarith [mul_le_mul_of_nonneg_left a k0], by linarith [mul_nonneg k0 (abs_nonneg (FF 0 y * sr y))], by linarith [mul_le_mul_of_nonneg_left (le_abs_self (FF 0 y * sr y)) k0]⟩
lemma tailp (H : Facts) (x : Cfg 10) (ne : ∀ i j, i ≠ j → x i ≠ x j) (k : ∀ i, x i 1 ≠ 0) :
    0 ≤ ∑ i, (sr (x i) ^ 3 * rep i x - sr (x i) ^ 2 * (tk * ∑ l, FF 0 (x (i.succAbove l))) + 13.14 * tA * sr (x i) - 5.9697 * sr (x i) ^ 2) := by
  have a := off_le (fun i l => 0.9183 * sr (x i) ^ 2 - 0.11475 * ‖x i - x l‖ ^ 2) (fun i l => sr (x i) ^ 3 * (1 / ‖x i - x l‖) - sr (x i) ^ 2 * (tk * FF 0 (x l)) + 1.46 * tA * sr (x i)) fun i l n => by
    --> i l : Fin (9 + 1);  n : i ≠ l
    --> ⊢ 0.9183 * sr (x i) ^ 2 - 0.11475 * ‖x i - x l‖ ^ 2 + (0.9183 * sr (x l) ^ 2 - 0.11475 * ‖x l - x i‖ ^ 2) ≤ sr (x i) ^ 3 * (1 / ‖x i - x l‖) - sr (x i) ^ 2 * (tk * FF 0 (x l)) + 1.46 * tA * sr (x i) + (sr (x l) ^ 3 * (1 / ‖x l - x i‖) - sr (x l) ^ 2 * (tk * FF 0 (x i)) + 1.46 * tA * sr (x l))
    obtain ⟨a, b, c⟩ := FF_b H (k i); obtain ⟨d, -, e⟩ := FF_b H (k l)
    --> a : tk * FF 0 (x i) ≤ 0.311;  b : 0 ≤ tA;  c : tk * FF 0 (x i) * sr (x i) ≤ 0.311 * tA
    --> d : tk * FF 0 (x l) ≤ 0.311;  e : tk * FF 0 (x l) * sr (x l) ≤ 0.311 * tA
    have := pairQ (sr_0 _) (sr_0 _) (norm_pos_iff.2 (sub_ne_zero.2 (ne i l n))) ((norm_sub_le _ _).trans (add_le_add (sr_n _) (sr_n _))) a d b c e
    --> this : 0.9183 * (sr (x i) ^ 2 + sr (x l) ^ 2) + sr (x i) ^ 2 * (tk * FF 0 (x l)) + sr (x l) ^ 2 * (tk * FF 0 (x i)) ≤ sr (x i) ^ 3 / ‖x i - x l‖ + sr (x l) ^ 3 / ‖x i - x l‖ + 0.2295 * ‖x i - x l‖ ^ 2 + 1.46 * tA * (sr (x i) + sr (x l))
    simp only [norm_sub_rev (x l), mul_one_div]; /-> ⊢ … + (0.9183 * sr (x l) ^ 2 - 0.11475 * ‖x i - x l‖ ^ 2) ≤ sr (x i) ^ 3 / ‖x i - x l‖ - sr (x i) ^ 2 * (tk * FF 0 (x l)) + 1.46 * tA * sr (x i) + (sr (x l) ^ 3 / ‖x i - x l‖ - sr (x l) ^ 2 * (tk * FF 0 (x i)) + 1.46 * tA * sr (x l)) -/ linarith
  --> a : ∑ i, ∑ l, (0.9183 * sr (x i) ^ 2 - 0.11475 * ‖x i - x (i.succAbove l)‖ ^ 2) ≤ ∑ i, ∑ l, (sr (x i) ^ 3 * (1 / ‖x i - x (i.succAbove l)‖) - sr (x i) ^ 2 * (tk * FF 0 (x (i.succAbove l))) + 1.46 * tA * sr (x i))
  have r : ∀ i, ∑ l, 1 / ‖x i - x (i.succAbove l)‖ = rep i x := fun i => by rw [off_e fun l => 1 / ‖x i - x l‖, rep]; /-> i : Fin 10  ⊢ ∑ l, 1 / ‖x i - x l‖ - 1 / ‖x i - x i‖ = ∑ j, 1 / ‖x i - x j‖ -/ simp
  have b : ∑ i, ∑ l, ‖x i - x (i.succAbove l)‖ ^ 2 ≤ 20 * ∑ i, sr (x i) ^ 2 := by
    simp only [fun i => off_e (fun l => ‖x i - x l‖ ^ 2) i, sub_self, norm_zero]
    --> ⊢ ∑ x_1, (∑ l, ‖x x_1 - x l‖ ^ 2 - 0 ^ 2) ≤ 20 * ∑ i, sr (x i) ^ 2
    have := real_inner_self_nonneg (x := ∑ i, x i)
    --> this : 0 ≤ inner ℝ (∑ i, x i) (∑ i, x i)
    rw [sum_inner] at this; simp only [inner_sum] at this
    --> this : 0 ≤ ∑ x_1, ∑ i, inner ℝ (x x_1) (x i)
    simp only [norm_sub_sq_real, sr_sq, sum_add_distrib, sum_sub_distrib, ← mul_sum, sum_const, card_univ, Fintype.card_fin, nsmul_eq_mul]
    --> ⊢ ↑(9 + 1) * ∑ i, ‖x i‖ ^ 2 - 2 * ∑ i, ∑ i_1, inner ℝ (x i) (x i_1) + ↑10 * ∑ x_1, ‖x x_1‖ ^ 2 - ↑10 * 0 ^ 2 ≤ 20 * (∑ x_1, ‖x x_1‖ ^ 2 + ↑10 * 1)
    push_cast; /-> ⊢ 10 * ∑ i, ‖x i‖ ^ 2 - 2 * ∑ x_1, ∑ i, inner ℝ (x x_1) (x i) + 10 * ∑ i, ‖x i‖ ^ 2 - 10 * 0 ^ 2 ≤ 20 * (∑ x_1, ‖x x_1‖ ^ 2 + 10 * 1) -/ linarith
  simp only [sum_add_distrib, sum_sub_distrib, ← mul_sum, sum_const, card_univ, Fintype.card_fin, nsmul_eq_mul, r] at a ⊢
  --> a : 0.9183 * (↑9 * ∑ i, sr (x i) ^ 2) - 0.11475 * ∑ i, ∑ i_1, ‖x i - x (i.succAbove i_1)‖ ^ 2 ≤ ∑ x_1, sr (x x_1) ^ 3 * rep x_1 x - ∑ x_1, sr (x x_1) ^ 2 * (tk * ∑ i, FF 0 (x (x_1.succAbove i))) + 1.46 * tA * (↑9 * ∑ i, sr (x i))
  --> ⊢ 0 ≤ ∑ x_1, sr (x x_1) ^ 3 * rep x_1 x - ∑ x_1, sr (x x_1) ^ 2 * (tk * ∑ l, FF 0 (x (x_1.succAbove l))) + 13.14 * tA * ∑ i, sr (x i) - 5.9697 * ∑ i, sr (x i) ^ 2
  push_cast at a; /-> a : 0.9183 * (9 * ∑ i, sr (x i) ^ 2) - … ≤ … + 1.46 * tA * (9 * ∑ i, sr (x i)) -/ linarith
end
end PartZ1

section PartZ2
variable {N : ℕ} {ψ : Cfg N → ℝ} {Z : ℝ}
section
lemma nine (H : Facts) {E} (z : Z ≤ ZL) (hE : E ≤ TT - Z * TV) {sp} (L : LB Z sp E) {a} (ha : a < 4) (ψ : Cfg 9 → ℝ) (h : Tst ψ) (A : Anti sp ψ) :
    0 ≤ ∫ x, ed Z ψ x + (∑ l, FF a (x l) - (E + na a - sl a * (ZL - Z))) * ψ x ^ 2 := by
  have R := mkG H zero_lt_two
  --> R : Gr 0
  have cF := FF_c H a
  --> cF : Continuous (FF a)
  obtain ⟨U, hU⟩ : ∃ U, HI volume (fun x : Cfg 9 => (∑ l, FF a (x l)) * ψ x ^ 2) U := ⟨_, hi (h.sq (Continuous.locallyIntegrable (by fun_prop)))⟩
  obtain ⟨s0, c1, n1, z2, c2, n2⟩ := f_na H a ha
  --> s0 : 0 ≤ sl a;  c1 : na a + (TT - ZL * TV) + 9 * lc 0 ≤ cst a;  n1 : na a - sl a * (ZL - Z2 a) ≤ n4 a
  --> z2 : Z2 a < ZL;  c2 : n4 a + (TT - Z2 a * TV) + 9 * lc 0 ≤ cst (a + 4)
  --> n2 : ∀ p < nn 0, n4 a ≤ 9 * Fp a p
  have eF : ∀ y : Space, y 1 ≠ 0 → R.Ex y (Fp a) ≤ FF a y := fun y k => by simpa using R.ex_F (a := a) ha k
  have m : ∀ j < 8, j % 4 = a → cst j * Nm ψ ≤ En (ZZ j) ψ + U + 9 * lc 0 * Nm ψ := fun j l e => by
    --> j : ℕ;  l : j < 8;  e : j % 4 = a  ⊢ cst j * Nm ψ ≤ En (ZZ j) ψ + U + 9 * lc 0 * Nm ψ
    refine ((R.many (j := j) (N := 8) (by omega) (by omega) (by simp [La]) h A).ae le_rfl (ae_y.mono fun x k => ?_)).le (((h.en _).add hU).add (h.nm.mul _))
    --> x : Cfg (8 + 1);  k : ∀ (i : Fin (8 + 1)), (x i).ofLp 1 ≠ 0
    --> ⊢ ∑ i, (Gr.K1 0 i ψ x + R.Vm j x i * ψ x ^ 2) ≤ ed (ZZ j) ψ x + (∑ l, FF a (x l)) * ψ x ^ 2 + 9 * lc 0 * ψ x ^ 2
    have : ∀ i, Gr.K1 0 i ψ x + R.Vm j x i * ψ x ^ 2 ≤ 1 / 2 * G i ψ x + ((1 / 2 * rep i x - ZZ j * vn (x i)) + FF a (x i) + lc 0) * ψ x ^ 2 := fun i => by
      --> i : Fin 9
      --> ⊢ Gr.K1 0 i ψ x + R.Vm j x i * ψ x ^ 2 ≤ 1 / 2 * G i ψ x + (1 / 2 * rep i x - ZZ j * vn (x i) + FF a (x i) + lc 0) * ψ x ^ 2
      have t : ∀ a, th 0 a = fun _ => 0 := fun a => by ext; /-> ha : a✝ < 4;  cF : Continuous (FF a✝);  hU : HI volume (fun x => (∑ l, FF a✝ (x l)) * ψ x ^ 2) U;  s0 : 0 ≤ sl a✝;  c1 : na a✝ + (TT - ZL * TV) + 9 * lc 0 ≤ cst a✝;  n1 : na a✝ - sl a✝ * (ZL - Z2 a✝) ≤ n4 a✝;  z2 : Z2 a✝ < ZL;  c2 : n4 a✝ + (TT - Z2 a✝ * TV) + 9 * lc 0 ≤ cst (a✝ + 4);  n2 : ∀ p < nn 0, n4 a✝ ≤ 9 * Fp a✝ p;  eF : ∀ (y : Space), y.ofLp 1 ≠ 0 → R.Ex y (Fp a✝) ≤ FF a✝ y;  e : j % 4 = a✝  ⊢ th 0 a x✝ = 0 -/ simp [th]
      --> t : ∀ (a : ℕ), th 0 a = fun x => 0
      simp [Gr.K1, Gr.Vm, wf, gf, Lg, nw, w0, lv, kc, t, R.ex_k, e]
      --> ⊢ G i ψ x / 2 + (lc 0 - ZZ j * vn (x i) + 2⁻¹ * rep i x + R.Ex (x i) (Fp a)) * ψ x ^ 2 ≤ 2⁻¹ * G i ψ x + (2⁻¹ * rep i x - ZZ j * vn (x i) + FF a (x i) + lc 0) * ψ x ^ 2
      linarith [mul_le_mul_of_nonneg_right (eF _ (k i)) (sq_nonneg (ψ x))]
    refine (sum_le_sum fun i _ => this i).trans (le_of_eq ?_)
    --> ⊢ ∑ i, (1 / 2 * G i ψ x + (1 / 2 * rep i x - ZZ j * vn (x i) + FF a (x i) + lc 0) * ψ x ^ 2) = …
    simp only [ed, GG, pot, sum_add_distrib, ← sum_mul, ← mul_sum, sum_const, card_univ, Fintype.card_fin, nsmul_eq_mul]; push_cast; /-> ⊢ 1 / 2 * ∑ i, G i ψ x + (∑ x_1, (1 / 2 * rep x_1 x - ZZ j * vn (x x_1)) + ∑ x_1, FF a (x x_1) + 9 * lc 0) * ψ x ^ 2 = (∑ i, G i ψ x) / 2 + (∑ i, (1 / 2 * rep i x - ZZ j * vn (x i))) * ψ x ^ 2 + (∑ x_1, FF a (x x_1)) * ψ x ^ 2 + 9 * lc 0 * ψ x ^ 2 -/ ring
  rw [((((h.en Z).add hU).sub (h.nm.mul (E + na a - sl a * (ZL - Z)))).cg fun x => by ring).e]
  --> ⊢ 0 ≤ En Z ψ + U - (E + na a - sl a * (ZL - Z)) * Nm ψ
  have N0 := Nm_nn ψ
  --> N0 : 0 ≤ Nm ψ
  have n1 := mul_le_mul_of_nonneg_right n1 N0
  --> n1 : (na a - sl a * (ZL - Z2 a)) * Nm ψ ≤ n4 a * Nm ψ
  rcases le_total Z (Z2 a) with l | l
  --> l : Z ≤ Z2 a
  · have : n4 a * Nm ψ ≤ U := ((h.nm.mul _).ge.ae le_rfl (ae_y.mono fun x k => mul_le_mul_of_nonneg_right (by
      --> x : Cfg 9;  k : ∀ (i : Fin 9), (x i).ofLp 1 ≠ 0  ⊢ n4 a ≤ ∑ l, FF a (x l)
      have := sum_le_sum (s := univ) fun i _ => (R.ex_m (F := fun _ => n4 a / 9) fun p hp => by linarith [n2 p hp]).trans (eF _ (k i))
      --> this : (∑ i, R.Ex (x i) fun x => n4 a / 9) ≤ ∑ i, FF a (x i)
      simp [R.ex_k] at this; linarith) (sq_nonneg _))).le hU
    linarith [L ψ h A, mul_le_mul_of_nonneg_right l (mul_nonneg s0 N0)]
  --> l : Z2 a ≤ Z
  have m1 := m a (by omega) (by omega); have m2 := m (a + 4) (by omega) (by omega)
  --> m1 : cst a * Nm ψ ≤ En (ZZ a) ψ + U + 9 * lc 0 * Nm ψ
  --> m2 : cst (a + 4) * Nm ψ ≤ En (ZZ (a + 4)) ψ + U + 9 * lc 0 * Nm ψ
  rw [ZZ, if_neg (by omega)] at m1; rw [ZZ, if_pos (by omega), Nat.add_sub_cancel] at m2
  --> m1 : cst a * Nm ψ ≤ En ZL ψ + U + 9 * lc 0 * Nm ψ
  --> m2 : cst (a + 4) * Nm ψ ≤ En (Z2 a) ψ + U + 9 * lc 0 * Nm ψ
  have e := ((h.en Z).mul (ZL - Z2 a)).eq (((h.en ZL).mul (Z - Z2 a)).add ((h.en (Z2 a)).mul (ZL - Z))) fun x => by
    --> x : Cfg 9  ⊢ (ZL - Z2 a) * ed Z ψ x = (Z - Z2 a) * ed ZL ψ x + (ZL - Z) * ed (Z2 a) ψ x
    simp only [ed, pot, sum_sub_distrib, ← mul_sum]; /-> ⊢ (ZL - Z2 a) * (GG ψ x / 2 + (1 / 2 * ∑ i, rep i x - Z * ∑ i, vn (x i)) * ψ x ^ 2) = (Z - Z2 a) * (GG ψ x / 2 + (1 / 2 * ∑ i, rep i x - ZL * ∑ i, vn (x i)) * ψ x ^ 2) + (ZL - Z) * (GG ψ x / 2 + (1 / 2 * ∑ i, rep i x - Z2 a * ∑ i, vn (x i)) * ψ x ^ 2) -/ ring
  --> e : (ZL - Z2 a) * En Z ψ = (Z - Z2 a) * En ZL ψ + (ZL - Z) * En (Z2 a) ψ
  have u : (na a + (TT - ZL * TV)) * Nm ψ ≤ En ZL ψ + U := by linarith [mul_le_mul_of_nonneg_right c1 N0]
  have v : (na a - sl a * (ZL - Z2 a) + (TT - Z2 a * TV)) * Nm ψ ≤ En (Z2 a) ψ + U := by linarith [mul_le_mul_of_nonneg_right c2 N0]
  refine le_of_mul_le_mul_left ?_ (sub_pos.2 z2)
  --> ⊢ (ZL - Z2 a) * 0 ≤ (ZL - Z2 a) * (En Z ψ + U - (E + na a - sl a * (ZL - Z)) * Nm ψ)
  linarith [mul_le_mul_of_nonneg_left u (sub_nonneg.2 l), mul_le_mul_of_nonneg_left v (sub_nonneg.2 z), mul_le_mul_of_nonneg_left hE (mul_nonneg (sub_pos.2 z2).le N0)]
lemma th_b (R : Gr 1) (y : Space) : (∀ a < 4, 0 ≤ R.Ex y (th1 a)) ∧ ∑ a ∈ range 4, R.Ex y (th1 a) ≤ wf 1 y ∧ (y 1 ≠ 0 → ∑ a ∈ range 4, sl a * R.Ex y (th1 a) ≤ wf 1 y * vn y) := by
  have f := f_th R.H
  --> f : ∀ p < nn 1, (∀ a < 4, 0 ≤ th1 a p) ∧ ∑ a ∈ range 4, th1 a p ≤ Ww 1 p * oo 1 p ∧ ∑ a ∈ range 4, sl a * th1 a p ≤ 4 / 9 * vz p 2.266 + 3 / 9 * vz p (-2.683) + 1 / 9 * vz p (-5.932) + 1 / 9 * vz p 4.916 ∧ -tD ≤ Fp 9 p
  refine ⟨fun a l => (R.ex_k y 0).ge.trans (R.ex_m fun p hp => (f p hp).1 a l), ?_, fun k => ?_⟩
  --> ⊢ ∑ a ∈ range 4, R.Ex y (th1 a) ≤ wf 1 y
  · rw [← R.ex_s]; /-> ⊢ (R.Ex y fun p => ∑ i ∈ range 4, th1 i p) ≤ wf 1 y -/ exact (R.ex_m fun p hp => (f p hp).2.1).trans (R.ker y).1
  --> k : y.ofLp 1 ≠ 0  ⊢ ∑ a ∈ range 4, sl a * R.Ex y (th1 a) ≤ wf 1 y * vn y
  have a := R.ex_m (y := y) fun p hp => (f p hp).2.2.1
  --> a : (R.Ex y fun p => ∑ a ∈ range 4, sl a * th1 a p) ≤ R.Ex y fun p => 4 / 9 * vz p 2.266 + 3 / 9 * vz p (-2.683) + 1 / 9 * vz p (-5.932) + 1 / 9 * vz p 4.916
  have b : ∀ z, R.Ex y (vz · z) ≤ wf 1 y * (1 / ‖y - ax z‖) := fun z => by
    --> z : ℝ  ⊢ (R.Ex y fun x => vz x z) ≤ wf 1 y * (1 / ‖y - ax z‖)
    have d := ax_p k z
    --> d : 0 < ‖y - ax z‖
    have := ((R.ker y).2 (ax z) 0 le_rfl (by positivity)).2
    --> this : (R.Ex y fun p => Ww 1 p * R.kn y (ax z) 0 p) ≤ wf 1 y * (1 / √(‖y - ax z‖ ^ 2 + 0))
    simp only [Gr.kn, cyl_ax, add_zero, Real.sqrt_sq d.le] at this; /-> this : (R.Ex y fun p => Ww 1 p * (oo 1 p / √(ro 1 p ^ 2 + (zz 1 p - z) ^ 2 + sg 1 p))) ≤ wf 1 y * (1 / ‖y - ax z‖) -/ exact this
  simp only [R.ex_add, R.ex_l, R.ex_s] at a
  --> a : ∑ x ∈ range 4, sl x * R.Ex y (th1 x) ≤ (((4 / 9 * R.Ex y fun p => vz p 2.266) + 3 / 9 * R.Ex y fun p => vz p (-2.683)) + 1 / 9 * R.Ex y fun p => vz p (-5.932)) + 1 / 9 * R.Ex y fun p => vz p 4.916
  unfold vn; /-> ⊢ … ≤ wf 1 y * (4 / 9 * (1 / ‖y - ax 2.266‖) + 3 / 9 * (1 / ‖y - ax (-2.683)‖) + 1 / 9 * (1 / ‖y - ax (-5.932)‖) + 1 / 9 * (1 / ‖y - ax 4.916‖)) -/ linarith [b 2.266, b (-2.683), b (-5.932), b 4.916]
lemma ten (H : Facts) {E} (z0 : 0 ≤ Z) (z : Z ≤ ZL) (L : LB Z (up 9 5) E) : LB Z (up 10 5) E := by
  have R := mkG H one_lt_two
  --> R : Gr 1
  obtain ⟨c0, k0, k1, -, ks, -, f2, f3, f4⟩ := f_fin H
  --> c0 : 0 < tc;  k0 : 0 ≤ tk;  k1 : tk ≤ 1;  ks : sl 0 * tk ≤ 0.86
  --> f2 : F2v + lc 1 ≤ tc * (5.9697 + tk * na 0 - ZL);  f3 : F3v + tc * (13.14 * tA + 60) ≤ 0
  --> f4 : 1000000 * tc ≤ cst 8
  have gs := R.gf_s; have ss := sr_sm
  --> gs : Sm (gf 1);  ss : ContDiff ℝ (↑⊤) sr
  obtain ⟨w, ew⟩ : ∃ w, w = fun y => wf 1 y + tc * (sr y ^ 3 + 343) := ⟨_, rfl⟩
  have ws : ContDiff ℝ (⊤ : ℕ∞) w := ew ▸ (gs.pow 2).add (by fun_prop)
  have wd : ∀ k y, d3 k w y = 2 * wf 1 y * Lg 1 k y + tc * (3 * sr y * y k) := fun k y => by
    --> k : Fin 3;  y : Space  ⊢ d3 k w y = 2 * wf 1 y * Lg 1 k y + tc * (3 * sr y * y.ofLp k)
    have := (sr_0 y).ne'
    --> this : sr y ≠ 0
    rw [ew]; unfold d3 wf
    --> ⊢ Dv (ek k) (fun y => gf 1 y ^ 2 + tc * (sr y ^ 3 + 343)) y = 2 * gf 1 y ^ 2 * Lg 1 k y + tc * (3 * sr y * y.ofLp k)
    rw [Dv_add (smd (gs.pow 2) y) (smd (by unfold Sm; fun_prop) y), Dv_comp (smd gs y) (hasDerivAt_pow 2 _), Dv_comp (smd ss y) (((hasDerivAt_pow 3 _).add_const 343).const_mul tc), R.gf_d, sr_d]
    --> ⊢ ↑2 * gf 1 y ^ (2 - 1) * (gf 1 y * Lg 1 k y) + tc * (↑3 * sr y ^ (3 - 1)) * (y.ofLp k / sr y) = …
    norm_num; /-> ⊢ 2 * gf 1 y * (gf 1 y * Lg 1 k y) + tc * (3 * sr y ^ 2) * (y.ofLp k / sr y) = … -/ field_simp
  refine lieb z0 (SW_sm ws) (SW_sy w) (fun x => sum_pos (fun i _ => by have := wf_p 1 (x i); have := sr_0 (x i); rw [ew]; positivity) univ_nonempty) fun ψ h A => ?_
  --> ψ : Cfg (9 + 1) → ℝ;  h : Tst ψ;  A : Anti (up 10 5) ψ
  --> ⊢ ∃ I, 0 ≤ I ∧ HI volume (fun x => SW w x * (ed Z ψ x - E * ψ x ^ 2) + ψ x * cr (SW w) ψ x / 2) I
  have s := h.sm; have c1 := s.continuous; have Ws := SW_sm (N := 10) ws; have Wc := Ws.continuous
  --> s : ContDiff ℝ (↑⊤) ψ;  c1 : Continuous ψ;  Ws : ContDiff ℝ (↑⊤) (SW w);  Wc : Continuous (SW w)
  have I : HI volume (fun x => SW w x * (ed Z ψ x - E * ψ x ^ 2) + ψ x * cr (SW w) ψ x / 2) _ :=
    ((hi (h.wed Z Wc)).add (hi (h.intc (g := fun x => ψ x * (cr (SW w) ψ x / 2 - SW w x * E * ψ x)) (by unfold cr; fun_prop) (by simp +contextual)))).cg fun x => by ring
  --> I : HI volume (fun x => SW w x * (ed Z ψ x - E * ψ x ^ 2) + ψ x * cr (SW w) ψ x / 2) ((∫ (x : Cfg (9 + 1)), SW w x * ed Z ψ x) + ∫ (x : Cfg (9 + 1)), ψ x * (cr (SW w) ψ x / 2 - SW w x * E * ψ x))
  refine ⟨_, IG.le ?_ I, I⟩
  --> ⊢ IG volume (fun x => SW w x * (ed Z ψ x - E * ψ x ^ 2) + ψ x * cr (SW w) ψ x / 2) 0
  have n9 := fun i a ha => nine H z (trial H (z98 z0 L)) (LB9 L i) (a := a) ha
  --> n9 : ∀ (i : Fin 10), ∀ a < 4, ∀ (ψ : Cfg 9 → ℝ), Tst ψ → Anti (fun j => up 10 5 (i.succAbove j)) ψ → 0 ≤ ∫ (x : Cfg 9), ed Z ψ x + (∑ l, FF a (x l) - (E + na a - sl a * (ZL - Z))) * ψ x ^ 2
  have tm : ∀ a, Measurable fun y => R.Ex y (th1 a) := fun a => Finset.measurable_sum _ fun p _ =>
    (Measurable.ite (measurableSet_eq_fun (R.ks_m _) measurable_const) measurable_const (((R.kap_m p).mul_const _).div (R.ks_m _))).mul_const _
  have t0 := fun y a (m : a ∈ range 4) => (th_b R y).1 a (mem_range.1 m)
  --> t0 : ∀ (y : Space), ∀ a ∈ range 4, 0 ≤ R.Ex y (th1 a)
  have t1 := fun y => sum_nonneg (t0 y)
  --> t1 : ∀ (y : Space), 0 ≤ ∑ i ∈ range 4, R.Ex y (th1 i)
  have t2 : ∀ y, 0 ≤ tc * (tk * sr y ^ 2) := fun y => by positivity
  have t3 : ∀ y, 0 ≤ w y - ∑ a ∈ range 4, R.Ex y (th1 a) - tc * (tk * sr y ^ 2) := fun y => by
    --> y : Space  ⊢ 0 ≤ w y - ∑ a ∈ range 4, R.Ex y (th1 a) - tc * (tk * sr y ^ 2)
    simp only [ew]; /-> ⊢ 0 ≤ wf 1 y + tc * (sr y ^ 3 + 343) - ∑ a ∈ range 4, R.Ex y (th1 a) - tc * (tk * sr y ^ 2) -/ linarith [(th_b R y).2.1, mul_le_mul_of_nonneg_left (k1.trans (sr_1 y)) (mul_nonneg c0.le (sq_nonneg (sr y)))]
  have m2 : Measurable fun y => tc * (tk * sr y ^ 2) := ((ss.continuous.measurable.pow_const 2).const_mul _).const_mul _
  have B1 := fun i => IG.sum (range 4) fun a m => slice h A i (tm a) ws.continuous (fun y => t0 y a m) (fun y => by linarith [single_le_sum (t0 y) m, t2 y, t3 y]) (FF_c H a) (n9 i a (mem_range.1 m))
  --> B1 : ∀ (i : Fin (9 + 1)), IG volume (fun x => ∑ i_1 ∈ range 4, R.Ex (x i) (th1 i_1) * (es Z i ψ x + (∑ l, FF i_1 (x (i.succAbove l)) - (E + na i_1 - sl i_1 * (ZL - Z))) * ψ x ^ 2)) (∑ i ∈ range 4, 0)
  have B2 := fun i => slice h A i m2 ws.continuous t2 (fun y => by linarith [t1 y, t3 y]) (FF_c H 0) (n9 i 0 (by simp))
  --> B2 : ∀ (i : Fin (9 + 1)), IG volume (fun x => tc * (tk * sr (x i) ^ 2) * (es Z i ψ x + (∑ l, FF 0 (x (i.succAbove l)) - (E + na 0 - sl 0 * (ZL - Z))) * ψ x ^ 2)) 0
  have B3 := fun i => slice (Z := Z) (Θ := fun y => w y - ∑ a ∈ range 4, R.Ex y (th1 a) - tc * (tk * sr y ^ 2)) h A i ((ws.continuous.measurable.sub (Finset.measurable_sum _ fun a _ => tm a)).sub m2) ws.continuous t3
    (fun y => by linarith [t1 y, t2 y]) (continuous_const (y := 0)) (C := E) fun φ t a => by
      --> i : Fin (9 + 1);  φ : Cfg 9 → ℝ;  t : Tst φ;  a : Anti (fun j => up 10 5 (i.succAbove j)) φ
      --> ⊢ 0 ≤ ∫ (x : Cfg 9), ed Z φ x + (∑ l, 0 - E) * φ x ^ 2
      rw [(((t.en Z).sub (t.nm.mul E)).cg fun x => by simp; ring).e]; /-> ⊢ 0 ≤ En Z φ - E * Nm φ -/ linarith [LB9 L i φ t a]
  --> B3 : ∀ (i : Fin (9 + 1)), IG volume (fun x => (w (x i) - ∑ a ∈ range 4, R.Ex (x i) (th1 a) - tc * (tk * sr (x i) ^ 2)) * (es Z i ψ x + (∑ l, 0 - E) * ψ x ^ 2)) 0
  refine (((R.many (j := 8) (N := 9) rfl (by simp) (by simp [La]) h A).add (IG.sum univ fun i _ =>
    ((((B1 i).add (B2 i)).add (B3 i)).add ((hyd h i).mul (c := 343 * tc) (by positivity))).add (h.nm.mul (-100000 * tc)).ge))).ae ?_ ((ae_y.and ae_ne).mono fun x ⟨k, ne⟩ => ?_)
  --> ⊢ 0 ≤ cst 8 * Nm ψ + ∑ i, (∑ i ∈ range 4, 0 + 0 + 0 + 343 * tc * 0 + -100000 * tc * Nm ψ)
  · simp; /-> ⊢ 10 * (100000 * tc * Nm ψ) ≤ cst 8 * Nm ψ -/ linarith [mul_le_mul_of_nonneg_right f4 (Nm_nn ψ)]
  --> x : Cfg (9 + 1)
  --> x✝ : (∀ (i : Fin (9 + 1)), (x i).ofLp 1 ≠ 0) ∧ ∀ (i j : Fin (9 + 1)), i ≠ j → x i ≠ x j
  --> k : ∀ (i : Fin (9 + 1)), (x i).ofLp 1 ≠ 0;  ne : ∀ (i j : Fin (9 + 1)), i ≠ j → x i ≠ x j  ⊢ (long)
  clear B1 B2 B3 n9 I
  refine (le_add_of_nonneg_right (mul_nonneg (mul_nonneg c0.le (sq_nonneg (ψ x))) (tailp H x ne k))).trans ?_
  rw [cr, SW, mul_sum, mul_sum, sum_mul, sum_div, ← sum_add_distrib, ← sum_add_distrib, ← sum_add_distrib]
  refine sum_le_sum fun i _ => ?_
  --> i : Fin (9 + 1);  x✝ : i ∈ univ  ⊢ (long)
  have s0 := sr_0 (x i)
  --> s0 : 0 < sr (x i)  ⊢ (long)
  have a1 : ∑ k, D i k (SW w) x * D i k ψ x = 2 * wf 1 (x i) * ∑ k, Lg 1 k (x i) * D i k ψ x + 3 * tc * sr (x i) * ∑ k, x i k * D i k ψ x := by
    simp only [SW_d ws, wd, Fin.sum_univ_three]; ring
  have a2 : 0 ≤ sr (x i) ^ 3 * G i ψ x + 3 * sr (x i) * ψ x * ∑ k, x i k * D i k ψ x + 9 / 4 * sr (x i) * ψ x ^ 2 := by
    refine le_of_mul_le_mul_left ?_ s0
    --> ⊢ sr (x i) * 0 ≤ sr (x i) * (… + 9 / 4 * sr (x i) * ψ x ^ 2)
    have p : 0 ≤ ∑ k, (sr (x i) ^ 2 * D i k ψ x + 3 / 2 * x i k * ψ x) ^ 2 + 9 / 4 * ψ x ^ 2 := by positivity
    have q := congrArg (· * ψ x ^ 2) (sr_sq (x i))
    --> q : sr (x i) ^ 2 * ψ x ^ 2 = (‖x i‖ ^ 2 + 1) * ψ x ^ 2
    simp only [G, nsq, Fin.sum_univ_three] at p q ⊢; linarith only [p, q]
  have a3 : ∀ a ∈ range 4, R.Ex (x i) (th1 a) * (∑ l, R.Ex (x (i.succAbove l)) (uu a)) ≤ R.Ex (x i) (th1 a) * (na a - ∑ l, FF a (x (i.succAbove l))) := fun a m => by
    --> a : ℕ;  m : a ∈ range 4
    --> ⊢ R.Ex (x i) (th1 a) * ∑ l, R.Ex (x (i.succAbove l)) (uu a) ≤ R.Ex (x i) (th1 a) * (na a - ∑ l, FF a (x (i.succAbove l)))
    refine mul_le_mul_of_nonneg_left ?_ (t0 _ a m)
    --> ⊢ ∑ l, R.Ex (x (i.succAbove l)) (uu a) ≤ na a - ∑ l, FF a (x (i.succAbove l))
    have := sum_le_sum (s := univ) fun l _ => ex_9 R (mem_range.1 m) (k (i.succAbove l))
    --> this : ∑ i_1, R.Ex (x (i.succAbove i_1)) (Fp (9 + a)) ≤ ∑ i_1, -FF a (x (i.succAbove i_1))
    unfold uu; simp [R.ex_add, R.ex_k, sum_add_distrib] at this ⊢; /-> this : ∑ i_1, R.Ex (x (i.succAbove i_1)) (Fp (9 + a)) ≤ -∑ x_1, FF a (x (i.succAbove x_1))  ⊢ 9 * (na a / 9) + ∑ x_1, R.Ex (x (i.succAbove x_1)) (Fp (9 + a)) ≤ na a - ∑ l, FF a (x (i.succAbove l)) -/ linarith only [this]
  have a3 := sum_le_sum a3
  --> a3 : ∑ i_1 ∈ range 4, R.Ex (x i) (th1 i_1) * ∑ l, R.Ex (x (i.succAbove l)) (uu i_1) ≤ ∑ i_1 ∈ range 4, R.Ex (x i) (th1 i_1) * (na i_1 - ∑ l, FF i_1 (x (i.succAbove l)))
  --> ⊢ (long)
  have a4 := mul_le_mul_of_nonneg_left ((th_b R (x i)).2.2 (k i)) (sub_nonneg.2 z)
  --> a4 : (ZL - Z) * ∑ a ∈ range 4, sl a * R.Ex (x i) (th1 a) ≤ (ZL - Z) * (wf 1 (x i) * vn (x i))
  --> ⊢ (long)
  obtain ⟨v1, v2⟩ := vn_b (k i)
  --> v1 : sr (x i) ^ 3 * vn (x i) ≤ sr (x i) ^ 2 + 7 * sr (x i) + 49 + 343 * vn (x i)
  --> v2 : 0.86 * sr (x i) ^ 2 ≤ (sr (x i) ^ 3 + 343) * vn (x i)  ⊢ (long)
  have z8 : ZL ≤ 8 := by simpa [ZZ] using (f_inst H 0 (by simp)).2.1
  have v0 := vn_nn (x i)
  --> v0 : 0 ≤ vn (x i)  ⊢ (long)
  have a5 : tk * sr (x i) ^ 2 * sl 0 * (ZL - Z) + Z * (sr (x i) ^ 3 + 343) * vn (x i) ≤ ZL * sr (x i) ^ 2 + 58.875 * sr (x i) + 1216 + 5488 * vn (x i) := by
    linarith only [mul_le_mul_of_nonneg_left ((mul_le_mul_of_nonneg_right ks (sq_nonneg _)).trans v2) (sub_nonneg.2 z), mul_le_mul_of_nonneg_left v1 (z0.trans z), s0,
      mul_le_mul_of_nonneg_left z8 (show 0 ≤ 7 * sr (x i) + 49 + 686 * vn (x i) by positivity)]
  have a6 : R.Ex (x i) (Fp 8) ≤ sr (x i) ^ 2 * F2v + sr (x i) * F3v := by rw [sr_sq]; /-> ⊢ R.Ex (x i) (Fp 8) ≤ (‖x i‖ ^ 2 + 1) * F2v + sr (x i) * F3v -/ simpa [FF, Fc, F2, F3, sr] using R.ex_F (a := 0) (by simp) (k i)
  have a7 := add_le_add (add_le_add (add_le_add a3 a4) (add_le_add (mul_le_mul_of_nonneg_left a5 c0.le) a6)) (add_le_add (mul_le_mul_of_nonneg_left f2 (sq_nonneg (sr (x i)))) (mul_le_mul_of_nonneg_left f3 s0.le))
  have a8 := add_le_add (mul_le_mul_of_nonneg_left a7 (sq_nonneg (ψ x))) (mul_le_mul_of_nonneg_left a2 (half_pos c0).le)
  have t : th 1 = th1 := by ext; /-> x✝¹ x✝ : ℕ  ⊢ th 1 x✝¹ x✝ = th1 x✝¹ x✝ -/ simp [th]
  rw [a1, Gr.Vm, t, lv, ← sr_sq, show kc 1 = 1 by simp [kc], show 8 * 1 + 8 % 4 = 8 from rfl]
  simp only [Gr.K1, es, ew, sum_range_succ, sum_range_zero, sum_const_zero] at a8 ⊢
  rw [show ZZ 8 = ZL by simp [ZZ]]
  clear * - a8 c0
  linarith only [a8, mul_nonneg (mul_nonneg c0.le (sq_nonneg (ψ x))) (show 0 ≤ rep i x by unfold rep; positivity)]
theorem result (H : Facts) {L U : ℝ} (l : L ≤ ZL) (u : 9 < U) : Claim L ∧ ¬ Claim U := final u fun _ _ a b => ten H a.le (b.le.trans l)
end
end PartZ2
end Q
end

theorem main : Facts → Claim (6.751000000) ∧ ¬Claim (9.0000000000000000000000000000000000000001) :=
  fun H => Q.result H (le_trans (by norm_num) (Q.f_Z H)) (by norm_num)
```
